# BeBNH₃ with bosons: bounds proved in Lean

## Problem

I want rigorous lower and upper bounds on the lowest energy, in hartree, that the following system would have if its 19 electrons were spinless bosons of the same mass and charge: the radical BeBNH₃ (SMILES [BH2][Be][NH]). The lowest energy is the infimum of the spectrum, whether or not the particles stay together. The nuclei are fixed. The Hamiltonian is the nonrelativistic Coulomb one for point charges, with no other interaction. Energies include the repulsion of the fixed nuclei. The Lean file below gives their positions in bohr, and the masses in electron masses.

## Result

The exact value is between -157.47656 and -155.49706. The bounds differ by 1.3% of the size of the lower one.

## The claim in Lean 4

```lean
import Mathlib

open MeasureTheory

abbrev Space := EuclideanSpace ℝ (Fin 3)

/-- `N` quantum particles: their masses, their potential energy, and a condition on their wave function. -/
structure Particles (N : ℕ) where
  mass : Fin N → ℝ
  potential : (Fin N → Space) → ℝ
  Allowed : ((Fin N → Space) → ℝ) → Prop

def Particles.IsState {N : ℕ} (S : Particles N) (ψ : (Fin N → Space) → ℝ) : Prop :=
  ContDiff ℝ (⊤ : ℕ∞) ψ ∧ HasCompactSupport ψ ∧ S.Allowed ψ ∧ ∫ x, ψ x ^ 2 = 1

noncomputable def kinetic {N : ℕ} (mass : Fin N → ℝ) (ψ : (Fin N → Space) → ℝ)
    (x : Fin N → Space) : ℝ :=
  ∑ i, ∑ k, fderiv ℝ ψ x (Pi.single i (EuclideanSpace.single k 1)) ^ 2 / (2 * mass i)

noncomputable def Particles.energy {N : ℕ} (S : Particles N) (ψ : (Fin N → Space) → ℝ) : ℝ :=
  ∫ x, (kinetic S.mass ψ x + S.potential x * ψ x ^ 2)

noncomputable def Particles.groundEnergy {N : ℕ} (S : Particles N) : ℝ :=
  sInf (S.energy '' {ψ | S.IsState ψ})

/-- The Pauli principle for electrons, of which the first `up` have spin up and the rest spin down. -/
def Pauli {N : ℕ} (up : ℕ) (ψ : (Fin N → Space) → ℝ) : Prop :=
  ∀ i j : Fin N, i ≠ j → (i.val < up ↔ j.val < up) → ∀ x, ψ (x ∘ Equiv.swap i j) = -ψ x

/-- The Coulomb energy of electrons at `x`, among nuclei given as (charge, position). -/
noncomputable def coulomb {N : ℕ} (nuclei : List (ℝ × Space)) (x : Fin N → Space) : ℝ :=
  ∑ i, ((∑ j ∈ Finset.Iio i, 1 / ‖x i - x j‖) - (nuclei.map fun n => n.1 / ‖x i - n.2‖).sum)

/-- The Coulomb repulsion of the nuclei, with each pair counted once. -/
noncomputable def nuclearRepulsion : List (ℝ × Space) → ℝ
  | [] => 0
  | n :: rest => (rest.map fun m => n.1 * m.1 / ‖n.2 - m.2‖).sum + nuclearRepulsion rest

/-- `N` electrons, `up` of them with spin up, among fixed nuclei. -/
noncomputable def molecule (N up : ℕ) (nuclei : List (ℝ × Space)) : Particles N where
  mass _ := 1
  potential x := coulomb nuclei x + nuclearRepulsion nuclei
  Allowed := Pauli up

/-- The same particles, with a further condition on their wave function. -/
def Particles.restrict {N : ℕ} (S : Particles N) (P : ((Fin N → Space) → ℝ) → Prop) : Particles N :=
  { S with Allowed := fun ψ => S.Allowed ψ ∧ P ψ }

/-- The same particles, with `V` added to their potential energy. -/
def Particles.perturb {N : ℕ} (S : Particles N) (V : (Fin N → Space) → ℝ) : Particles N :=
  { S with potential := fun x => S.potential x + V x }

/-- The energy levels, by the min-max principle. They are counted from 0, with multiplicity. -/
noncomputable def Particles.level {N : ℕ} (S : Particles N) (k : ℕ) : ℝ :=
  sInf {E | ∃ ψ : Fin (k + 1) → (Fin N → Space) → ℝ, ∀ c : Fin (k + 1) → ℝ, ∑ a, c a ^ 2 = 1 →
    S.IsState (∑ a, c a • ψ a) ∧ S.energy (∑ a, c a • ψ a) ≤ E}

noncomputable def mean {N : ℕ} (f ψ : (Fin N → Space) → ℝ) : ℝ :=
  ∫ x, f x * ψ x ^ 2

/-- The value of `A` in the ground state, or its least value if there are several: the lower limit of
`A ψ` as the energy of `ψ` tends to the lowest. -/
noncomputable def Particles.groundValue {N : ℕ} (S : Particles N) (A : ((Fin N → Space) → ℝ) → ℝ) : ℝ :=
  sSup {a | ∃ ε > 0, ∀ ψ, S.IsState ψ → S.energy ψ ≤ S.groundEnergy + ε → a ≤ A ψ}

/-- Moving point charges, among any fixed nuclei. Particles with the same label are identical and have
the same spin projection. They are bosons if that label is in `bosons`, and otherwise fermions. -/
noncomputable def moving (N : ℕ) (mass charge : Fin N → ℝ) (label : Fin N → ℕ) (bosons : List ℕ)
    (fixed : List (ℝ × Space)) : Particles N where
  mass := mass
  potential x := (∑ i, ((∑ j ∈ Finset.Iio i, charge i * charge j / ‖x i - x j‖) +
    (fixed.map fun n => charge i * n.1 / ‖x i - n.2‖).sum)) + nuclearRepulsion fixed
  Allowed ψ := ∀ i j, i ≠ j → label i = label j →
    ∀ x, ψ (x ∘ Equiv.swap i j) = if label i ∈ bosons then ψ x else -ψ x

noncomputable def nuclei : List (ℝ × Space) :=
  [(5, !₂[0, 0, -3.365]), (4, !₂[0, 0, 0.131]), (7, !₂[0, 0, 2.955]),
   (1, !₂[0, -1.903, -4.623]), (1, !₂[0, 1.903, -4.623]), (1, !₂[0, 0, 4.863])]

noncomputable def particles : Particles 19 :=
  moving 19
    (mass := ![1, 1, 1, 1, 1, 1, 1, 1, 1, 1, 1, 1, 1, 1, 1, 1, 1, 1, 1])
    (charge := ![-1, -1, -1, -1, -1, -1, -1, -1, -1, -1, -1, -1, -1, -1, -1, -1, -1, -1, -1])
    (label := ![0, 0, 0, 0, 0, 0, 0, 0, 0, 0, 0, 0, 0, 0, 0, 0, 0, 0, 0])
    (bosons := [0]) (fixed := nuclei)

noncomputable def quantity : ℝ :=
  particles.groundEnergy

def Claim (bound : ℝ) : Prop :=
  bound ≤ quantity
```

## Numerical facts

These assertions were checked in ball arithmetic. The proof assumes them, as the proposition `Facts` about exact real numbers, with their definitions in the namespace `Numerics`. A body of `...` stands for an array in the certificate.

```python
# Left out here: 98 repetitive lines, which define qm_gauss_derivative, qm_gauss_coefficient, qm_boys_down, qm_hermite_coulomb, qm_expansion, qm_product, qm_overlap, qm_slopes, qm_triple, qm_cell, qm_below_gaussian, qm_below_shell and more.

def Fe(r: Real) -> Real:
    return sqrt(pi) * erf(r) / (2 * r)

def F0(t: Real) -> Real:
    return boys(0, t) if t < 0.00000000123 else Fe(sqrt(t))

def dd(x: Real, y: Real, z: Real, u: Real, v: Real, w: Real) -> Real:
    return (x - u) ** 2 + (y - v) ** 2 + (z - w) ** 2

def sp(a: Real) -> Real:
    return sqrt(pi / a) ** 3

def rm(a: Real, b: Real) -> Real:
    return a * b / (a + b)

def ce(a: Real, x: Real, b: Real, u: Real) -> Real:
    return (a * x + b * u) / (a + b)

def gE(a: Real, b: Real, d: Real) -> Real:
    return exp(-rm(a, b) * d)

def gS(a: Real, b: Real, d: Real) -> Real:
    return gE(a, b, d) * sp(a + b)

def gT(a: Real, b: Real, d: Real) -> Real:
    return rm(a, b) * (3 - 2 * rm(a, b) * d) * gS(a, b, d)

def gV(a: Real, d: Real) -> Real:
    return 2 * pi / a * F0(a * d)

def gR0(a: Real, d: Real, v: Real) -> Real:
    return (d + 1 / (2 * a)) * v + pi / a ** 2 * exp(-(a * d))

def gR(a: Real, d: Real) -> Real:
    return gR0(a, d, gV(a, d))

def gJ(a: Real, b: Real, d: Real) -> Real:
    return sp(a + b) / rm(a, b) * F0(rm(a, b) * d)

def cP(i: Nat) -> Real: ...

def gP(a: Real, d: Real) -> Real:
    s = 1 / (2 * a)
    t = s * s
    A0 = gV(a, d)
    A1 = sp(a)
    A2 = gR0(a, d, A0)
    A3 = (d + 3 * s) * A1
    A4 = (d + 5 * s) * A2 - 2 * t * A0
    A5 = (d + 7 * s) * A3 - 6 * t * A1
    A6 = (d + 9 * s) * A4 - 12 * t * A2
    A7 = (d + 11 * s) * A5 - 20 * t * A3
    return cP(0) * A2 + cP(1) * A3 + cP(2) * A4 + cP(3) * A5 + cP(4) * A6 + cP(5) * A7

def gPc(c: Real, a: Real, d: Real) -> Real:
    return gE(a, c, d) * gP(a + c, (a / (a + c)) ** 2 * d)

def sx(k: Nat) -> Real:
    return 1 if k % 2 == 0 else -1.0

@table(4, 4)
def ch(s: Nat, k: Nat) -> Real:
    return sx(s * k) * sx((s // 2) * (k // 2))

def red(a: Nat, b: Nat, k: Nat) -> Nat:
    return (0 if a == 0 else k % 2) + (0 if b == 0 else k // 2 * 2)

def nz(x: Real) -> Nat:
    return 0 if x == 0 else 1

def sw(s: Nat) -> Nat:
    return (s + 2) % 4

def xr(a: Nat, b: Nat) -> Nat:
    return (a + b) % 2 + (a // 2 + b // 2) % 2 * 2

def mI(s: Nat, i: Nat, j: Nat) -> Real:
    return de(i, j)

def mO(s: Nat, i: Nat, j: Nat) -> Real:
    return 0

def fS(w: Real, a: Real, x: Real, y: Real, z: Real, v: Real, b: Real, X: Real, Y: Real, Z: Real) -> Real:
    return w * v * gS(a, b, dd(x, y, z, X, Y, Z))

def fT(w: Real, a: Real, x: Real, y: Real, z: Real, v: Real, b: Real, X: Real, Y: Real, Z: Real) -> Real:
    return w * v * gT(a, b, dd(x, y, z, X, Y, Z))

def fJ(w: Real, a: Real, x: Real, y: Real, z: Real, v: Real, b: Real, X: Real, Y: Real, Z: Real) -> Real:
    return w * v * gJ(a, b, dd(x, y, z, X, Y, Z))

bits = 112

def zN(A: Nat) -> Real:
    return 2.955 if A == 0 else 0.131 if A == 1 else -3.365 if A == 2 else 4.863 if A == 3 else -4.623

def yN(A: Nat) -> Real:
    return 1.903 if A == 4 else 0

def cN(A: Nat) -> Real:
    return 7 if A == 0 else 4 if A == 1 else 5 if A == 2 else 1 if A == 3 else 2.0

def lV(A: Nat, w: Real, a: Real, x: Real, y: Real, z: Real) -> Real:
    return (w * gV(a, dd(x, y, z, 0, yN(A), zN(A))) + w * gV(a, dd(x, y, z, 0, -yN(A), zN(A)))) / 2 if A == 4 else w * gV(a, dd(x, y, z, 0, yN(A), zN(A)))

def fV(A: Nat, w: Real, a: Real, x: Real, y: Real, z: Real, v: Real, b: Real, X: Real, Y: Real, Z: Real) -> Real:
    return lV(A, w * v * gE(a, b, dd(x, y, z, X, Y, Z)), a + b, ce(a, x, b, X), ce(a, y, b, Y), ce(a, z, b, Z))

def lR(A: Nat, w: Real, a: Real, x: Real, y: Real, z: Real) -> Real:
    return (w * gR(a, dd(x, y, z, 0, yN(A), zN(A))) + w * gR(a, dd(x, y, z, 0, -yN(A), zN(A)))) / 2 if A == 4 else w * gR(a, dd(x, y, z, 0, yN(A), zN(A)))

def fR(A: Nat, w: Real, a: Real, x: Real, y: Real, z: Real, v: Real, b: Real, X: Real, Y: Real, Z: Real) -> Real:
    return lR(A, w * v * gE(a, b, dd(x, y, z, X, Y, Z)), a + b, ce(a, x, b, X), ce(a, y, b, Y), ce(a, z, b, Z))

def lO(w: Real, a: Real, x: Real, y: Real, z: Real) -> Real:
    return (w * gR(a, dd(x, y, z, 0, yN(4), zN(4))) - w * gR(a, dd(x, y, z, 0, -yN(4), zN(4)))) / 2

def fO(w: Real, a: Real, x: Real, y: Real, z: Real, v: Real, b: Real, X: Real, Y: Real, Z: Real) -> Real:
    return lO(w * v * gE(a, b, dd(x, y, z, X, Y, Z)), a + b, ce(a, x, b, X), ce(a, y, b, Y), ce(a, z, b, Z))

eNuc = 20 / sqrt(dd(0, 0, -3.365, 0, 0, 0.131)) + 35 / sqrt(dd(0, 0, -3.365, 0, 0, 2.955)) + 5 / sqrt(dd(0, 0, -3.365, 0, -1.903, -4.623)) + 5 / sqrt(dd(0, 0, -3.365, 0, 1.903, -4.623)) + 5 / sqrt(dd(0, 0, -3.365, 0, 0, 4.863)) + 28 / sqrt(dd(0, 0, 0.131, 0, 0, 2.955)) + 4 / sqrt(dd(0, 0, 0.131, 0, -1.903, -4.623)) + 4 / sqrt(dd(0, 0, 0.131, 0, 1.903, -4.623)) + 4 / sqrt(dd(0, 0, 0.131, 0, 0, 4.863)) + 7 / sqrt(dd(0, 0, 2.955, 0, -1.903, -4.623)) + 7 / sqrt(dd(0, 0, 2.955, 0, 1.903, -4.623)) + 7 / sqrt(dd(0, 0, 2.955, 0, 0, 4.863)) + 1 / sqrt(dd(0, -1.903, -4.623, 0, 1.903, -4.623)) + 1 / sqrt(dd(0, -1.903, -4.623, 0, 0, 4.863)) + 1 / sqrt(dd(0, 1.903, -4.623, 0, 0, 4.863))

def Ud(o: Nat, c: Nat) -> Real: ...

def Un() -> Nat: ...

def Uls(s: Nat, i: Nat) -> Nat: ...

def Um(s: Nat) -> Nat: ...

def Uk(s: Nat) -> Nat: ...

def UN() -> Nat: ...

def Upa(p: Nat) -> Nat: ...

def Upo(p: Nat) -> Nat: ...

def Uix(s: Nat, i: Nat) -> Nat: ...

def Uw(o: Nat, t: Nat) -> Real:
    return Ud(o, 0)

def Ua(o: Nat, t: Nat) -> Real:
    return pz(Ud(o, 1))

def Ux(o: Nat, t: Nat) -> Real:
    return Ud(o, 2)

def Uy(o: Nat, t: Nat) -> Real:
    return Ud(o, 3)

def Uz(o: Nat, t: Nat) -> Real:
    return Ud(o, 4)

@table(Un())
def Ufx(o: Nat) -> Nat:
    return nz(Ux(o, 0))

@table(Un())
def Ufy(o: Nat) -> Nat:
    return nz(Uy(o, 0))

@table(Un(), Un(), 4)
def US_r(o: Nat, p: Nat, k: Nat) -> Real:
    return sum(sum(fS(Uw(o, t), Ua(o, t), Ux(o, t), Uy(o, t), Uz(o, t), Uw(p, u), Ua(p, u), sx(k) * Ux(p, u), sx(k // 2) * Uy(p, u), Uz(p, u)) for u in range(1)) for t in range(1)) if p <= o and red(Ufx(o) * Ufx(p), Ufy(o) * Ufy(p), k) == k else 0

def US_g(s: Nat, o: Nat, p: Nat) -> Real:
    return 4 * sum(ch(s, k) * US_r(o, p, red(Ufx(o) * Ufx(p), Ufy(o) * Ufy(p), k)) for k in range(4))

def US_h(s: Nat, o: Nat, p: Nat) -> Real:
    return US_g(s, o, p) if p <= o else US_g(s, p, o)

def US_e(s: Nat, i: Nat, j: Nat) -> Real:
    return US_h(s, Uls(s, i), Uls(s, j))

@table(Um(0), Um(0))
def US_0(i: Nat, j: Nat) -> Real:
    return US_e(0, i, j)

@table(Um(1), Um(1))
def US_1(i: Nat, j: Nat) -> Real:
    return US_e(1, i, j)

@table(Um(2), Um(2))
def US_2(i: Nat, j: Nat) -> Real:
    return US_e(2, i, j)

@table(Um(3), Um(3))
def US_3(i: Nat, j: Nat) -> Real:
    return US_e(3, i, j)

def US(s: Nat, i: Nat, j: Nat) -> Real:
    return US_0(i, j) if s == 0 else US_1(i, j) if s == 1 else US_2(i, j) if s == 2 else US_3(i, j) if s == 3 else US_e(s, i, j)

@table(Un(), Un(), 4)
def UT_r(o: Nat, p: Nat, k: Nat) -> Real:
    return sum(sum(fT(Uw(o, t), Ua(o, t), Ux(o, t), Uy(o, t), Uz(o, t), Uw(p, u), Ua(p, u), sx(k) * Ux(p, u), sx(k // 2) * Uy(p, u), Uz(p, u)) for u in range(1)) for t in range(1)) if p <= o and red(Ufx(o) * Ufx(p), Ufy(o) * Ufy(p), k) == k else 0

def UT_g(s: Nat, o: Nat, p: Nat) -> Real:
    return 4 * sum(ch(s, k) * UT_r(o, p, red(Ufx(o) * Ufx(p), Ufy(o) * Ufy(p), k)) for k in range(4))

def UT_h(s: Nat, o: Nat, p: Nat) -> Real:
    return UT_g(s, o, p) if p <= o else UT_g(s, p, o)

def UT_e(s: Nat, i: Nat, j: Nat) -> Real:
    return UT_h(s, Uls(s, i), Uls(s, j))

@table(Um(0), Um(0))
def UT_0(i: Nat, j: Nat) -> Real:
    return UT_e(0, i, j)

@table(Um(1), Um(1))
def UT_1(i: Nat, j: Nat) -> Real:
    return UT_e(1, i, j)

@table(Um(2), Um(2))
def UT_2(i: Nat, j: Nat) -> Real:
    return UT_e(2, i, j)

@table(Um(3), Um(3))
def UT_3(i: Nat, j: Nat) -> Real:
    return UT_e(3, i, j)

def UT(s: Nat, i: Nat, j: Nat) -> Real:
    return UT_0(i, j) if s == 0 else UT_1(i, j) if s == 1 else UT_2(i, j) if s == 2 else UT_3(i, j) if s == 3 else UT_e(s, i, j)

@table(5, Un(), Un(), 4)
def UV_r(A: Nat, o: Nat, p: Nat, k: Nat) -> Real:
    return sum(sum(fV(A, Uw(o, t), Ua(o, t), Ux(o, t), Uy(o, t), Uz(o, t), Uw(p, u), Ua(p, u), sx(k) * Ux(p, u), sx(k // 2) * Uy(p, u), Uz(p, u)) for u in range(1)) for t in range(1)) if p <= o and red(Ufx(o) * Ufx(p), Ufy(o) * Ufy(p), k) == k else 0

def UV_g(A: Nat, s: Nat, o: Nat, p: Nat) -> Real:
    return 4 * sum(ch(s, k) * UV_r(A, o, p, red(Ufx(o) * Ufx(p), Ufy(o) * Ufy(p), k)) for k in range(4))

def UV_h(A: Nat, s: Nat, o: Nat, p: Nat) -> Real:
    return UV_g(A, s, o, p) if p <= o else UV_g(A, s, p, o)

def UV(A: Nat, s: Nat, i: Nat, j: Nat) -> Real:
    return UV_h(A, s, Uls(s, i), Uls(s, j))

def UX_0(i: Nat, j: Nat) -> Real: ...

def UX_1(i: Nat, j: Nat) -> Real: ...

def UX_2(i: Nat, j: Nat) -> Real: ...

def UX_3(i: Nat, j: Nat) -> Real: ...

def UX(s: Nat, i: Nat, j: Nat) -> Real:
    return UX_0(i, j) if s == 0 else UX_1(i, j) if s == 1 else UX_2(i, j) if s == 2 else UX_3(i, j)

def UXS_e(s: Nat, i: Nat, j: Nat) -> Real:
    return sum(UX(s, i, k1_) * US(s, j, k1_) for k1_ in range(Um(s)))

@table(Uk(0), Um(0))
def UXS_0(i: Nat, j: Nat) -> Real:
    return UXS_e(0, i, j)

@table(Uk(1), Um(1))
def UXS_1(i: Nat, j: Nat) -> Real:
    return UXS_e(1, i, j)

@table(Uk(2), Um(2))
def UXS_2(i: Nat, j: Nat) -> Real:
    return UXS_e(2, i, j)

@table(Uk(3), Um(3))
def UXS_3(i: Nat, j: Nat) -> Real:
    return UXS_e(3, i, j)

def UXS(s: Nat, i: Nat, j: Nat) -> Real:
    return UXS_0(i, j) if s == 0 else UXS_1(i, j) if s == 1 else UXS_2(i, j) if s == 2 else UXS_3(i, j) if s == 3 else UXS_e(s, i, j)

def USS_e(s: Nat, i: Nat, j: Nat) -> Real:
    return sum(UX(s, i, k2_) * UXS(s, j, k2_) for k2_ in range(Um(s)))

@table(Uk(0), Uk(0))
def USS_0(i: Nat, j: Nat) -> Real:
    return USS_e(0, i, j)

@table(Uk(1), Uk(1))
def USS_1(i: Nat, j: Nat) -> Real:
    return USS_e(1, i, j)

@table(Uk(2), Uk(2))
def USS_2(i: Nat, j: Nat) -> Real:
    return USS_e(2, i, j)

@table(Uk(3), Uk(3))
def USS_3(i: Nat, j: Nat) -> Real:
    return USS_e(3, i, j)

def USS(s: Nat, i: Nat, j: Nat) -> Real:
    return USS_0(i, j) if s == 0 else USS_1(i, j) if s == 1 else USS_2(i, j) if s == 2 else USS_3(i, j) if s == 3 else USS_e(s, i, j)

@table(4, 80, 80)
def UGS(s: Nat, i: Nat, k: Nat) -> Real:
    return (de(i, k) - sum(sum(UGS(s, j, l) * USS(s, l, i) for l in range(Uk(s))) * UGS(s, j, k) for j in range(i))) / sqrt(USS(s, i, i) - sum(sum(UGS(s, j, l) * USS(s, l, i) for l in range(Uk(s))) ** 2 for j in range(i))) if i < Uk(s) and k < Uk(s) else 0

assert all(all(0 < UGS(s, i, i) for i in range(Uk(s))) for s in range(4))

def UC_e(s: Nat, i: Nat, j: Nat) -> Real:
    return sum(UGS(s, i, k3_) * UX(s, k3_, j) for k3_ in range(Uk(s)))

@table(Uk(0), Um(0))
def UC_0(i: Nat, j: Nat) -> Real:
    return UC_e(0, i, j)

@table(Uk(1), Um(1))
def UC_1(i: Nat, j: Nat) -> Real:
    return UC_e(1, i, j)

@table(Uk(2), Um(2))
def UC_2(i: Nat, j: Nat) -> Real:
    return UC_e(2, i, j)

@table(Uk(3), Um(3))
def UC_3(i: Nat, j: Nat) -> Real:
    return UC_e(3, i, j)

def UC(s: Nat, i: Nat, j: Nat) -> Real:
    return UC_0(i, j) if s == 0 else UC_1(i, j) if s == 1 else UC_2(i, j) if s == 2 else UC_3(i, j) if s == 3 else UC_e(s, i, j)

assert (all(Upa(p) < 4 and (Upo(p) < Uk(Upa(p)) and Uix(Upa(p), Upo(p)) == p) for p in range(UN())) and all(all(Uix(s, i) < UN() and (Upa(Uix(s, i)) == s and Upo(Uix(s, i)) == i) for i in range(Uk(s))) for s in range(4)))

assert UN() <= 200

def UPn() -> Nat: ...

def UPA(o: Nat) -> Nat: ...

def UPB(o: Nat) -> Nat: ...

def UPK(o: Nat) -> Nat: ...

def UPls(s: Nat, i: Nat) -> Nat: ...

def U0n(s: Nat) -> Nat: ...

@table(UPn(), 1)
def UPw(o: Nat, t: Nat) -> Real:
    return Uw(UPA(o), 0) * Uw(UPB(o), 0) * gE(Ua(UPA(o), 0), Ua(UPB(o), 0), dd(Ux(UPA(o), 0), Uy(UPA(o), 0), Uz(UPA(o), 0), sx(UPK(o)) * Ux(UPB(o), 0), sx(UPK(o) // 2) * Uy(UPB(o), 0), Uz(UPB(o), 0)))

@table(UPn(), 1)
def UPa(o: Nat, t: Nat) -> Real:
    return Ua(UPA(o), 0) + Ua(UPB(o), 0)

@table(UPn(), 1)
def UPx(o: Nat, t: Nat) -> Real:
    return ce(Ua(UPA(o), 0), Ux(UPA(o), 0), Ua(UPB(o), 0), sx(UPK(o)) * Ux(UPB(o), 0))

@table(UPn(), 1)
def UPy(o: Nat, t: Nat) -> Real:
    return ce(Ua(UPA(o), 0), Uy(UPA(o), 0), Ua(UPB(o), 0), sx(UPK(o) // 2) * Uy(UPB(o), 0))

@table(UPn(), 1)
def UPz(o: Nat, t: Nat) -> Real:
    return ce(Ua(UPA(o), 0), Uz(UPA(o), 0), Ua(UPB(o), 0), Uz(UPB(o), 0))

@table(UPn())
def UPfx(o: Nat) -> Nat:
    return Ufx(UPA(o)) + Ufx(UPB(o))

@table(UPn())
def UPfy(o: Nat) -> Nat:
    return Ufy(UPA(o)) + Ufy(UPB(o))

def UfI(w: Real, a: Real, x: Real, y: Real, z: Real, v: Real, b: Real, X: Real, Y: Real, Z: Real) -> Real:
    return w * v * (sp(a + b) * gV(rm(a, b), dd(x, y, z, X, Y, Z)))

def Uob(a: Nat) -> Nat:
    return Uls(a % 4, (a - 200) // 4)

def Urd(o: Nat, k: Nat) -> Nat:
    return red(Ufx(o), Ufy(o), k)

def Usi(p: Nat, t: Nat) -> Nat:
    return 200 + 4 * t + Upa(p)

def Ucf(p: Nat, t: Nat) -> Real:
    return UC(Upa(p), Upo(p), t)

def Usg(p: Nat, q: Nat) -> Nat:
    return xr(Upa(p), Upa(q))

def U1n(s: Nat) -> Nat: ...

def U1A(s: Nat, j: Nat) -> Nat: ...

def U1B(s: Nat, j: Nat) -> Nat: ...

def U1I(a: Nat, b: Nat) -> Nat: ...

def U1i(s: Nat, j: Nat, t: Nat) -> Nat: ...

def U1m(s: Nat, j: Nat, t: Nat) -> Nat: ...

def U1l(s: Nat, j: Nat) -> Nat:
    return 4

def U1c(s: Nat, j: Nat, t: Nat) -> Real:
    return ch(U1B(s, j) % 4, t) * ch(s, U1m(s, j, t))

assert all(all((200 <= U1A(s, j) and (200 <= U1B(s, j) and (xr(U1A(s, j) % 4, U1B(s, j) % 4) == s and all((U1m(s, j, t) < 4 and (UPK(UPls(s, U1i(s, j, t))) < 4 and ((UPA(UPls(s, U1i(s, j, t))) == Uob(U1A(s, j)) and (UPB(UPls(s, U1i(s, j, t))) == Uob(U1B(s, j)) and (Urd(Uob(U1A(s, j)), U1m(s, j, t)) == Urd(Uob(U1A(s, j)), 0) and Urd(Uob(U1B(s, j)), xr(U1m(s, j, t), UPK(UPls(s, U1i(s, j, t))))) == Urd(Uob(U1B(s, j)), t)))) or (UPA(UPls(s, U1i(s, j, t))) == Uob(U1B(s, j)) and (UPB(UPls(s, U1i(s, j, t))) == Uob(U1A(s, j)) and (Urd(Uob(U1B(s, j)), U1m(s, j, t)) == Urd(Uob(U1B(s, j)), t) and Urd(Uob(U1A(s, j)), xr(U1m(s, j, t), UPK(UPls(s, U1i(s, j, t))))) == Urd(Uob(U1A(s, j)), 0))))))) for t in range(4))))) for j in range(U1n(s))) for s in range(4))

def U2n(s: Nat) -> Nat: ...

def U2A(s: Nat, j: Nat) -> Nat: ...

def U2B(s: Nat, j: Nat) -> Nat: ...

def U2I(a: Nat, b: Nat) -> Nat: ...

def U2l(s: Nat, j: Nat) -> Nat:
    return Um(Upa(U2A(s, j)))

def U2c(s: Nat, j: Nat, t: Nat) -> Real:
    return Ucf(U2A(s, j), t)

def U2i(s: Nat, j: Nat, t: Nat) -> Nat:
    return U1I(Usi(U2A(s, j), t), U2B(s, j))

assert all(all((U2A(s, j) < UN() and all((U1I(Usi(U2A(s, j), t), U2B(s, j)) < U1n(s) and ((U1A(s, U1I(Usi(U2A(s, j), t), U2B(s, j))) == Usi(U2A(s, j), t) and U1B(s, U1I(Usi(U2A(s, j), t), U2B(s, j))) == U2B(s, j)) or (U1A(s, U1I(Usi(U2A(s, j), t), U2B(s, j))) == U2B(s, j) and U1B(s, U1I(Usi(U2A(s, j), t), U2B(s, j))) == Usi(U2A(s, j), t)))) for t in range(U2l(s, j)))) for j in range(U2n(s))) for s in range(4))

def U3n(s: Nat) -> Nat: ...

def U3A(s: Nat, j: Nat) -> Nat: ...

def U3B(s: Nat, j: Nat) -> Nat: ...

def U3I(a: Nat, b: Nat) -> Nat: ...

def U3l(s: Nat, j: Nat) -> Nat:
    return Um(Upa(U3A(s, j)))

def U3c(s: Nat, j: Nat, t: Nat) -> Real:
    return Ucf(U3A(s, j), t)

def U3i(s: Nat, j: Nat, t: Nat) -> Nat:
    return U2I(Usi(U3A(s, j), t), U3B(s, j))

assert all(all((U3A(s, j) < UN() and all((U2I(Usi(U3A(s, j), t), U3B(s, j)) < U2n(s) and ((U2A(s, U2I(Usi(U3A(s, j), t), U3B(s, j))) == Usi(U3A(s, j), t) and U2B(s, U2I(Usi(U3A(s, j), t), U3B(s, j))) == U3B(s, j)) or (U2A(s, U2I(Usi(U3A(s, j), t), U3B(s, j))) == U3B(s, j) and U2B(s, U2I(Usi(U3A(s, j), t), U3B(s, j))) == Usi(U3A(s, j), t)))) for t in range(U3l(s, j)))) for j in range(U3n(s))) for s in range(4))

def UH_e(s: Nat, i: Nat, j: Nat) -> Real:
    return (UT(s, i, j) - sum((cN(A) * UV(A, s, i, j)) for A in range(5)))

@table(Um(0), Um(0))
def UH_0(i: Nat, j: Nat) -> Real:
    return UH_e(0, i, j)

@table(Um(1), Um(1))
def UH_1(i: Nat, j: Nat) -> Real:
    return UH_e(1, i, j)

@table(Um(2), Um(2))
def UH_2(i: Nat, j: Nat) -> Real:
    return UH_e(2, i, j)

@table(Um(3), Um(3))
def UH_3(i: Nat, j: Nat) -> Real:
    return UH_e(3, i, j)

def UH(s: Nat, i: Nat, j: Nat) -> Real:
    return UH_0(i, j) if s == 0 else UH_1(i, j) if s == 1 else UH_2(i, j) if s == 2 else UH_3(i, j) if s == 3 else UH_e(s, i, j)

def UH1_e(s: Nat, i: Nat, j: Nat) -> Real:
    return sum(UC(s, i, k4_) * UH(s, j, k4_) for k4_ in range(Um(s)))

@table(Uk(0), Um(0))
def UH1_0(i: Nat, j: Nat) -> Real:
    return UH1_e(0, i, j)

@table(Uk(1), Um(1))
def UH1_1(i: Nat, j: Nat) -> Real:
    return UH1_e(1, i, j)

@table(Uk(2), Um(2))
def UH1_2(i: Nat, j: Nat) -> Real:
    return UH1_e(2, i, j)

@table(Uk(3), Um(3))
def UH1_3(i: Nat, j: Nat) -> Real:
    return UH1_e(3, i, j)

def UH1(s: Nat, i: Nat, j: Nat) -> Real:
    return UH1_0(i, j) if s == 0 else UH1_1(i, j) if s == 1 else UH1_2(i, j) if s == 2 else UH1_3(i, j) if s == 3 else UH1_e(s, i, j)

def UH2_e(s: Nat, i: Nat, j: Nat) -> Real:
    return sum(UC(s, i, k5_) * UH1(s, j, k5_) for k5_ in range(Um(s)))

@table(Uk(0), Uk(0))
def UH2_0(i: Nat, j: Nat) -> Real:
    return UH2_e(0, i, j)

@table(Uk(1), Uk(1))
def UH2_1(i: Nat, j: Nat) -> Real:
    return UH2_e(1, i, j)

@table(Uk(2), Uk(2))
def UH2_2(i: Nat, j: Nat) -> Real:
    return UH2_e(2, i, j)

@table(Uk(3), Uk(3))
def UH2_3(i: Nat, j: Nat) -> Real:
    return UH2_e(3, i, j)

def UH2(s: Nat, i: Nat, j: Nat) -> Real:
    return UH2_0(i, j) if s == 0 else UH2_1(i, j) if s == 1 else UH2_2(i, j) if s == 2 else UH2_3(i, j) if s == 3 else UH2_e(s, i, j)

assert all(all((U3I(p, q) < U3n(Usg(p, q)) and ((U3A(Usg(p, q), U3I(p, q)) == p and U3B(Usg(p, q), U3I(p, q)) == q) or (U3A(Usg(p, q), U3I(p, q)) == q and U3B(Usg(p, q), U3I(p, q)) == p))) for q in range(UN())) for p in range(UN()))

def uN() -> Nat: ...

def uL(i: Nat) -> Nat: ...

def uD(i: Nat, t: Nat) -> Nat: ...

def uM(i: Nat, t: Nat) -> Nat: ...

def uX(p: Nat) -> Nat: ...

def uT(k: Nat) -> Nat: ...

def uG(k: Nat) -> Nat: ...

def uB(k: Nat) -> Nat: ...

def uW(i: Nat) -> Real: ...

@table(uN())
def uH(i: Nat) -> Nat:
    return sum(uM(i, t) * uX(uD(i, t)) for t in range(uL(i)))

@table(uN(), UN())
def uC(i: Nat, x: Nat) -> Nat:
    return sum((uM(i, t) if uD(i, t) == x else 0) for t in range(uL(i)))

def uI(h: Nat) -> Nat:
    return uT((h // 16381 + uG(h % 16381)) % 65521)

def uF(h: Nat) -> Nat:
    return uB(h % 2097143)

assert all((uI(uH(i)) == i and (sum(uM(i, t) for t in range(uL(i))) == 19 and all((uD(i, t) < UN() and 0 < uF(uH(i) - uX(uD(i, t)))) for t in range(uL(i))))) for i in range(uN()))

def uA(i: Nat, p: Nat, r: Nat, x: Nat) -> Nat:
    return uC(i, x) + (1 if x == r else 0) + (1 if x == p else 0)

def uJ(i: Nat, p: Nat, r: Nat, q: Nat, u: Nat, h: Nat, j: Nat) -> Real:
    return (uW(j) if sum((0 if uA(j, p, r, uD(j, t)) == uA(i, q, u, uD(j, t)) else 1) for t in range(uL(j))) == 0 else 0) if j < uN() and uH(j) == h else 0

def uK(i: Nat, p: Nat, r: Nat, q: Nat, u: Nat) -> Real:
    h = uX(q) + uX(u) + uH(i) - (uX(p) + uX(r))
    return uJ(i, p, r, q, u, h, uI(h))

def uZ(i: Nat) -> Real:
    return uW(i) / prod(factorial(uC(i, x)) for x in range(UN()))

def u1(i: Nat, p: Nat) -> Real:
    return sum((UH2(Upa(p), Upo(p), Upo(q)) if Upa(p) == Upa(q) else 0) * uK(i, p, 0, q, 0) for q in range(UN()))

@table(UN(), UN())
def uSg(p: Nat, q: Nat) -> Nat:
    return Usg(p, q)

def UG0_r(o: Nat, p: Nat, k: Nat) -> Real:
    return sum(sum(UfI(UPw(o, t), UPa(o, t), UPx(o, t), UPy(o, t), UPz(o, t), UPw(p, u), UPa(p, u), sx(k) * UPx(p, u), sx(k // 2) * UPy(p, u), UPz(p, u)) for u in range(1)) for t in range(1)) if p <= o and red(UPfx(o) * UPfx(p), UPfy(o) * UPfy(p), k) == k else 0

def UG0_g(s: Nat, o: Nat, p: Nat) -> Real:
    return 4 * sum(ch(s, k) * UG0_r(o, p, red(UPfx(o) * UPfx(p), UPfy(o) * UPfy(p), k)) for k in range(4))

def UG0_h(s: Nat, o: Nat, p: Nat) -> Real:
    return UG0_g(s, o, p) if p <= o else UG0_g(s, p, o)

def UG0_e(s: Nat, i: Nat, j: Nat) -> Real:
    return UG0_h(s, UPls(s, i), UPls(s, j))

def UG0_0(i: Nat, j: Nat) -> Real:
    return UG0_e(0, i, j)

def UG0_1(i: Nat, j: Nat) -> Real:
    return UG0_e(1, i, j)

def UG0_2(i: Nat, j: Nat) -> Real:
    return UG0_e(2, i, j)

def UG0_3(i: Nat, j: Nat) -> Real:
    return UG0_e(3, i, j)

def UG0(s: Nat, i: Nat, j: Nat) -> Real:
    return UG0_0(i, j) if s == 0 else UG0_1(i, j) if s == 1 else UG0_2(i, j) if s == 2 else UG0_3(i, j) if s == 3 else UG0_e(s, i, j)

def UG1_e(s: Nat, i: Nat, j: Nat) -> Real:
    return sum(U1c(s, i, k6_) * UG0(s, U1i(s, i, k6_), j) for k6_ in range(U1l(s, i)))

def UG1_0(j: Nat, i: Nat) -> Real:
    return UG1_e(0, i, j)

def UG1_1(j: Nat, i: Nat) -> Real:
    return UG1_e(1, i, j)

def UG1_2(j: Nat, i: Nat) -> Real:
    return UG1_e(2, i, j)

def UG1_3(j: Nat, i: Nat) -> Real:
    return UG1_e(3, i, j)

def UG1(s: Nat, i: Nat, j: Nat) -> Real:
    return UG1_0(j, i) if s == 0 else UG1_1(j, i) if s == 1 else UG1_2(j, i) if s == 2 else UG1_3(j, i) if s == 3 else UG1_e(s, i, j)

def UG2_k(s: Nat, j: Nat, a: Nat, o: Nat, b: Nat) -> Real:
    return sum(UC(a, o, t) * UG1(s, U1I(200 + 4 * t + a, b), j) for t in range(Um(a)))

def UG2_e(s: Nat, i: Nat, j: Nat) -> Real:
    return UG2_k(s, j, Upa(U2A(s, i)), Upo(U2A(s, i)), U2B(s, i))

def UG2_0(j: Nat, i: Nat) -> Real:
    return UG2_e(0, i, j)

def UG2_1(j: Nat, i: Nat) -> Real:
    return UG2_e(1, i, j)

def UG2_2(j: Nat, i: Nat) -> Real:
    return UG2_e(2, i, j)

def UG2_3(j: Nat, i: Nat) -> Real:
    return UG2_e(3, i, j)

def UG2(s: Nat, i: Nat, j: Nat) -> Real:
    return UG2_0(j, i) if s == 0 else UG2_1(j, i) if s == 1 else UG2_2(j, i) if s == 2 else UG2_3(j, i) if s == 3 else UG2_e(s, i, j)

def UG3_k(s: Nat, j: Nat, a: Nat, o: Nat, b: Nat) -> Real:
    return sum(UC(a, o, t) * UG2(s, U2I(200 + 4 * t + a, b), j) for t in range(Um(a)))

def UG3_e(s: Nat, i: Nat, j: Nat) -> Real:
    return UG3_k(s, j, Upa(U3A(s, i)), Upo(U3A(s, i)), U3B(s, i))

def UG3_0(j: Nat, i: Nat) -> Real:
    return UG3_e(0, i, j)

def UG3_1(j: Nat, i: Nat) -> Real:
    return UG3_e(1, i, j)

def UG3_2(j: Nat, i: Nat) -> Real:
    return UG3_e(2, i, j)

def UG3_3(j: Nat, i: Nat) -> Real:
    return UG3_e(3, i, j)

def UG3(s: Nat, i: Nat, j: Nat) -> Real:
    return UG3_0(j, i) if s == 0 else UG3_1(j, i) if s == 1 else UG3_2(j, i) if s == 2 else UG3_3(j, i) if s == 3 else UG3_e(s, i, j)

def UG4_e(s: Nat, i: Nat, j: Nat) -> Real:
    return sum(U1c(s, i, k9_) * UG3(s, j, U1i(s, i, k9_)) for k9_ in range(U1l(s, i)))

# Left out here: 57 repetitive lines, which define UG4_0, UG4_1, UG4_2, UG4_3, UG4, UG5_k, UG5_e, UG5_0, UG5_1, UG5_2, UG5_3, UG5 and more.

def uR(p: Nat, r: Nat, q: Nat, u: Nat, c: Real) -> Real:
    return 0 if c == 0 else (UG6(Usg(p, q), U3I(p, q), U3I(r, u)) if Usg(p, q) == Usg(r, u) else 0) * c

def uR2(p: Nat, r: Nat, q: Nat, u: Nat, c: Real) -> Real:
    return 0 if c == 0 else uR(p, r, q, u, c) + (uR(p, r, u, q, c) if u < q else 0)

def u2(i: Nat, p: Nat, r: Nat) -> Real:
    return sum((0 if uF(uX(q) + uH(i) - (uX(p) + uX(r))) == 0 else sum((uR2(p, r, q, u, uK(i, p, r, q, u)) if uSg(p, q) == uSg(r, u) or uSg(p, u) == uSg(r, q) else 0) for u in range(q + 1))) for q in range(UN()))

def u3(i: Nat, p: Nat, r: Nat, n: Nat) -> Real:
    return 0 if n == 0 else n * u2(i, p, r)

def u4(i: Nat, p: Nat) -> Real:
    return 0 if uC(i, p) == 0 else uC(i, p) * (u1(i, p) + sum(u3(i, p, r, uC(i, r) - (1 if r == p else 0)) for r in range(UN())) / 2)

def uE(z0: Nat) -> Real:
    @table(UPn(), UPn(), 4)
    def UG0_r_n(o: Nat, p: Nat, k: Nat) -> Real:
        return sum(sum(UfI(UPw(o, t), UPa(o, t), UPx(o, t), UPy(o, t), UPz(o, t), UPw(p, u), UPa(p, u), sx(k) * UPx(p, u), sx(k // 2) * UPy(p, u), UPz(p, u)) for u in range(1)) for t in range(1)) if p <= o and red(UPfx(o) * UPfx(p), UPfy(o) * UPfy(p), k) == k else 0
    def UG0_g_n(s: Nat, o: Nat, p: Nat) -> Real:
        return 4 * sum(ch(s, k) * UG0_r_n(o, p, red(UPfx(o) * UPfx(p), UPfy(o) * UPfy(p), k)) for k in range(4))
    def UG0_h_n(s: Nat, o: Nat, p: Nat) -> Real:
        return UG0_g_n(s, o, p) if p <= o else UG0_g_n(s, p, o)
    def UG0_e_n(s: Nat, i: Nat, j: Nat) -> Real:
        return UG0_h_n(s, UPls(s, i), UPls(s, j))
    @table(U0n(0), U0n(0))
    def UG0_0_n(i: Nat, j: Nat) -> Real:
        return UG0_e_n(0, i, j)
    @table(U0n(1), U0n(1))
    def UG0_1_n(i: Nat, j: Nat) -> Real:
        return UG0_e_n(1, i, j)
    @table(U0n(2), U0n(2))
    def UG0_2_n(i: Nat, j: Nat) -> Real:
        return UG0_e_n(2, i, j)
    @table(U0n(3), U0n(3))
    def UG0_3_n(i: Nat, j: Nat) -> Real:
        return UG0_e_n(3, i, j)
    def UG0_n(s: Nat, i: Nat, j: Nat) -> Real:
        return UG0_0_n(i, j) if s == 0 else UG0_1_n(i, j) if s == 1 else UG0_2_n(i, j) if s == 2 else UG0_3_n(i, j) if s == 3 else UG0_e_n(s, i, j)
    def UG1_e_n(s: Nat, i: Nat, j: Nat) -> Real:
        return sum(U1c(s, i, k6_) * UG0_n(s, U1i(s, i, k6_), j) for k6_ in range(U1l(s, i)))
    @table(U0n(0), U1n(0))
    def UG1_0_n(j: Nat, i: Nat) -> Real:
        return UG1_e_n(0, i, j)
    @table(U0n(1), U1n(1))
    def UG1_1_n(j: Nat, i: Nat) -> Real:
        return UG1_e_n(1, i, j)
    @table(U0n(2), U1n(2))
    def UG1_2_n(j: Nat, i: Nat) -> Real:
        return UG1_e_n(2, i, j)
    @table(U0n(3), U1n(3))
    def UG1_3_n(j: Nat, i: Nat) -> Real:
        return UG1_e_n(3, i, j)
    def UG1_n(s: Nat, i: Nat, j: Nat) -> Real:
        return UG1_0_n(j, i) if s == 0 else UG1_1_n(j, i) if s == 1 else UG1_2_n(j, i) if s == 2 else UG1_3_n(j, i) if s == 3 else UG1_e_n(s, i, j)
    def UG2_k_n(s: Nat, j: Nat, a: Nat, o: Nat, b: Nat) -> Real:
        return sum(UC(a, o, t) * UG1_n(s, U1I(200 + 4 * t + a, b), j) for t in range(Um(a)))
    def UG2_e_n(s: Nat, i: Nat, j: Nat) -> Real:
        return UG2_k_n(s, j, Upa(U2A(s, i)), Upo(U2A(s, i)), U2B(s, i))
    @table(U0n(0), U2n(0))
    def UG2_0_n(j: Nat, i: Nat) -> Real:
        return UG2_e_n(0, i, j)
    @table(U0n(1), U2n(1))
    def UG2_1_n(j: Nat, i: Nat) -> Real:
        return UG2_e_n(1, i, j)
    @table(U0n(2), U2n(2))
    def UG2_2_n(j: Nat, i: Nat) -> Real:
        return UG2_e_n(2, i, j)
    @table(U0n(3), U2n(3))
    def UG2_3_n(j: Nat, i: Nat) -> Real:
        return UG2_e_n(3, i, j)
    def UG2_n(s: Nat, i: Nat, j: Nat) -> Real:
        return UG2_0_n(j, i) if s == 0 else UG2_1_n(j, i) if s == 1 else UG2_2_n(j, i) if s == 2 else UG2_3_n(j, i) if s == 3 else UG2_e_n(s, i, j)
    def UG3_k_n(s: Nat, j: Nat, a: Nat, o: Nat, b: Nat) -> Real:
        return sum(UC(a, o, t) * UG2_n(s, U2I(200 + 4 * t + a, b), j) for t in range(Um(a)))
    def UG3_e_n(s: Nat, i: Nat, j: Nat) -> Real:
        return UG3_k_n(s, j, Upa(U3A(s, i)), Upo(U3A(s, i)), U3B(s, i))
    @table(U0n(0), U3n(0))
    def UG3_0_n(j: Nat, i: Nat) -> Real:
        return UG3_e_n(0, i, j)
    @table(U0n(1), U3n(1))
    def UG3_1_n(j: Nat, i: Nat) -> Real:
        return UG3_e_n(1, i, j)
    @table(U0n(2), U3n(2))
    def UG3_2_n(j: Nat, i: Nat) -> Real:
        return UG3_e_n(2, i, j)
    @table(U0n(3), U3n(3))
    def UG3_3_n(j: Nat, i: Nat) -> Real:
        return UG3_e_n(3, i, j)
    def UG3_n(s: Nat, i: Nat, j: Nat) -> Real:
        return UG3_0_n(j, i) if s == 0 else UG3_1_n(j, i) if s == 1 else UG3_2_n(j, i) if s == 2 else UG3_3_n(j, i) if s == 3 else UG3_e_n(s, i, j)
    def UG4_e_n(s: Nat, i: Nat, j: Nat) -> Real:
        return sum(U1c(s, i, k9_) * UG3_n(s, j, U1i(s, i, k9_)) for k9_ in range(U1l(s, i)))
    @table(U3n(0), U1n(0))
    def UG4_0_n(j: Nat, i: Nat) -> Real:
        return UG4_e_n(0, i, j)
    @table(U3n(1), U1n(1))
    def UG4_1_n(j: Nat, i: Nat) -> Real:
        return UG4_e_n(1, i, j)
    @table(U3n(2), U1n(2))
    def UG4_2_n(j: Nat, i: Nat) -> Real:
        return UG4_e_n(2, i, j)
    @table(U3n(3), U1n(3))
    def UG4_3_n(j: Nat, i: Nat) -> Real:
        return UG4_e_n(3, i, j)
    def UG4_n(s: Nat, i: Nat, j: Nat) -> Real:
        return UG4_0_n(j, i) if s == 0 else UG4_1_n(j, i) if s == 1 else UG4_2_n(j, i) if s == 2 else UG4_3_n(j, i) if s == 3 else UG4_e_n(s, i, j)
    def UG5_k_n(s: Nat, j: Nat, a: Nat, o: Nat, b: Nat) -> Real:
        return sum(UC(a, o, t) * UG4_n(s, U1I(200 + 4 * t + a, b), j) for t in range(Um(a)))
    def UG5_e_n(s: Nat, i: Nat, j: Nat) -> Real:
        return UG5_k_n(s, j, Upa(U2A(s, i)), Upo(U2A(s, i)), U2B(s, i))
    @table(U3n(0), U2n(0))
    def UG5_0_n(j: Nat, i: Nat) -> Real:
        return UG5_e_n(0, i, j)
    … (28 more lines like those above)
        return UG6_0_n(j, i) if s == 0 else UG6_1_n(j, i) if s == 1 else UG6_2_n(j, i) if s == 2 else UG6_3_n(j, i) if s == 3 else UG6_e_n(s, i, j)
    def uR_n(p: Nat, r: Nat, q: Nat, u: Nat, c: Real) -> Real:
        return 0 if c == 0 else (UG6_n(Usg(p, q), U3I(p, q), U3I(r, u)) if Usg(p, q) == Usg(r, u) else 0) * c
    def uR2_n(p: Nat, r: Nat, q: Nat, u: Nat, c: Real) -> Real:
        return 0 if c == 0 else uR_n(p, r, q, u, c) + (uR_n(p, r, u, q, c) if u < q else 0)
    def u2_n(i: Nat, p: Nat, r: Nat) -> Real:
        return sum((0 if uF(uX(q) + uH(i) - (uX(p) + uX(r))) == 0 else sum((uR2_n(p, r, q, u, uK(i, p, r, q, u)) if uSg(p, q) == uSg(r, u) or uSg(p, u) == uSg(r, q) else 0) for u in range(q + 1))) for q in range(UN()))
    def u3_n(i: Nat, p: Nat, r: Nat, n: Nat) -> Real:
        return 0 if n == 0 else n * u2_n(i, p, r)
    def u4_n(i: Nat, p: Nat) -> Real:
        return 0 if uC(i, p) == 0 else uC(i, p) * (u1(i, p) + sum(u3_n(i, p, r, uC(i, r) - (1 if r == p else 0)) for r in range(UN())) / 2)
    return sum(uZ(i) * sum(u4_n(i, p) for p in range(UN())) for i in range(uN()))

def uE_p(z0: Nat) -> Real:
    return sum(uZ(i) * sum(u4(i, p) for p in range(UN())) for i in range(uN()))

uS = sum(uZ(i) * uW(i) for i in range(uN()))

uU = -155.49706

assert show(uE(0)) < (uU - eNuc) * show(uS)

TH = 0.43359375
THJ = 0.3
TH1 = 0.26640625
MU0 = -0.5
EV = 0.03125
iEV = 1 / EV
iTJ = 1 / THJ
iT1 = 1 / TH1
Hf = 0.5

def eNd(A: Nat) -> Real: ...

def aTd(t: Nat) -> Real: ...

def kkd(t: Nat) -> Real: ...

def eN(A: Nat) -> Real:
    return pz(eNd(A))

@table(21)
def aT(t: Nat) -> Real:
    return pz(aTd(t))

def kk(t: Nat) -> Real:
    return pz(kkd(t)) if t < 4 else 0

def qN(A: Nat) -> Real:
    return 9 if A == 0 else 4 if A == 1 else 6.0 if A == 2 else 0

@table(5)
def cU(A: Nat) -> Real:
    return cN(A) * (1 + eN(A))

@table(5)
def cE(A: Nat) -> Real:
    return cN(A) / eN(A)

@table(5)
def cV(A: Nat) -> Real:
    return cN(A) + cE(A)

@table(12)
def vw(e: Nat) -> Real:
    return qN(e // 4) * kk(e % 4)

@table(12)
def va(e: Nat) -> Real:
    return aT(e % 4)

@table(12)
def vz(e: Nat) -> Real:
    return zN(e // 4)

def lG(w: Real, a: Real, x: Real, y: Real, z: Real) -> Real:
    return sum(fS(w, a, x, y, z, vw(e), va(e), 0, 0, vz(e)) for e in range(12))

def fG(w: Real, a: Real, x: Real, y: Real, z: Real, v: Real, b: Real, X: Real, Y: Real, Z: Real) -> Real:
    return lG(w * v * gE(a, b, dd(x, y, z, X, Y, Z)), a + b, ce(a, x, b, X), ce(a, y, b, Y), ce(a, z, b, Z))

@table(12, 12)
def v2w(e: Nat, f: Nat) -> Real:
    return vw(e) * vw(f) * gE(va(e), va(f), dd(0, 0, vz(e), 0, 0, vz(f)))

@table(12, 12)
def v2z(e: Nat, f: Nat) -> Real:
    return ce(va(e), vz(e), va(f), vz(f))

def lHt(e: Nat, f: Nat, w: Real, a: Real, x: Real, y: Real, z: Real) -> Real:
    return fS(w, a, x, y, z, v2w(e, f), va(e) + va(f), 0, 0, v2z(e, f))

def lH(w: Real, a: Real, x: Real, y: Real, z: Real) -> Real:
    return sum(lHt(e, e, w, a, x, y, z) + 2 * sum(lHt(e, f, w, a, x, y, z) for f in range(e)) for e in range(12))

def fH(w: Real, a: Real, x: Real, y: Real, z: Real, v: Real, b: Real, X: Real, Y: Real, Z: Real) -> Real:
    return lH(w * v * gE(a, b, dd(x, y, z, X, Y, Z)), a + b, ce(a, x, b, X), ce(a, y, b, Y), ce(a, z, b, Z))

def Bd(o: Nat, c: Nat) -> Real: ...

def Bn() -> Nat: ...

def Bls(s: Nat, i: Nat) -> Nat: ...

def nB(s: Nat) -> Nat: ...

def n2(s: Nat) -> Nat: ...

def BN() -> Nat: ...

def Bpa(p: Nat) -> Nat: ...

def Bpo(p: Nat) -> Nat: ...

def Bix(s: Nat, i: Nat) -> Nat: ...

def Bw(o: Nat, t: Nat) -> Real:
    return Bd(o, 0)

def Ba(o: Nat, t: Nat) -> Real:
    return pz(Bd(o, 1))

def Bx(o: Nat, t: Nat) -> Real:
    return Bd(o, 2)

def By(o: Nat, t: Nat) -> Real:
    return Bd(o, 3)

def Bz(o: Nat, t: Nat) -> Real:
    return Bd(o, 4)

def nE(s: Nat) -> Nat: ...

def nM(s: Nat) -> Nat:
    return nB(s) + nE(s)

@table(Bn())
def Bfx(o: Nat) -> Nat:
    return nz(Bx(o, 0))

@table(Bn())
def Bfy(o: Nat) -> Nat:
    return nz(By(o, 0))

@table(Bn(), Bn(), 4)
def BS_r(o: Nat, p: Nat, k: Nat) -> Real:
    return sum(sum(fS(Bw(o, t), Ba(o, t), Bx(o, t), By(o, t), Bz(o, t), Bw(p, u), Ba(p, u), sx(k) * Bx(p, u), sx(k // 2) * By(p, u), Bz(p, u)) for u in range(1)) for t in range(1)) if p <= o and red(Bfx(o) * Bfx(p), Bfy(o) * Bfy(p), k) == k else 0

def BS_g(s: Nat, o: Nat, p: Nat) -> Real:
    return 4 * sum(ch(s, k) * BS_r(o, p, red(Bfx(o) * Bfx(p), Bfy(o) * Bfy(p), k)) for k in range(4))

def BS_h(s: Nat, o: Nat, p: Nat) -> Real:
    return BS_g(s, o, p) if p <= o else BS_g(s, p, o)

def BS_e(s: Nat, i: Nat, j: Nat) -> Real:
    return BS_h(s, Bls(s, i), Bls(s, j))

@table(nM(0), nM(0))
def BS_0(i: Nat, j: Nat) -> Real:
    return BS_e(0, i, j)

@table(nM(1), nM(1))
def BS_1(i: Nat, j: Nat) -> Real:
    return BS_e(1, i, j)

@table(nM(2), nM(2))
def BS_2(i: Nat, j: Nat) -> Real:
    return BS_e(2, i, j)

@table(nM(3), nM(3))
def BS_3(i: Nat, j: Nat) -> Real:
    return BS_e(3, i, j)

def BS(s: Nat, i: Nat, j: Nat) -> Real:
    return BS_0(i, j) if s == 0 else BS_1(i, j) if s == 1 else BS_2(i, j) if s == 2 else BS_3(i, j) if s == 3 else BS_e(s, i, j)

@table(Bn(), Bn(), 4)
def BT_r(o: Nat, p: Nat, k: Nat) -> Real:
    return sum(sum(fT(Bw(o, t), Ba(o, t), Bx(o, t), By(o, t), Bz(o, t), Bw(p, u), Ba(p, u), sx(k) * Bx(p, u), sx(k // 2) * By(p, u), Bz(p, u)) for u in range(1)) for t in range(1)) if p <= o and red(Bfx(o) * Bfx(p), Bfy(o) * Bfy(p), k) == k else 0

def BT_g(s: Nat, o: Nat, p: Nat) -> Real:
    return 4 * sum(ch(s, k) * BT_r(o, p, red(Bfx(o) * Bfx(p), Bfy(o) * Bfy(p), k)) for k in range(4))

def BT_h(s: Nat, o: Nat, p: Nat) -> Real:
    return BT_g(s, o, p) if p <= o else BT_g(s, p, o)

def BT_e(s: Nat, i: Nat, j: Nat) -> Real:
    return BT_h(s, Bls(s, i), Bls(s, j))

@table(nM(0), nM(0))
def BT_0(i: Nat, j: Nat) -> Real:
    return BT_e(0, i, j)

@table(nM(1), nM(1))
def BT_1(i: Nat, j: Nat) -> Real:
    return BT_e(1, i, j)

@table(nM(2), nM(2))
def BT_2(i: Nat, j: Nat) -> Real:
    return BT_e(2, i, j)

@table(nM(3), nM(3))
def BT_3(i: Nat, j: Nat) -> Real:
    return BT_e(3, i, j)

def BT(s: Nat, i: Nat, j: Nat) -> Real:
    return BT_0(i, j) if s == 0 else BT_1(i, j) if s == 1 else BT_2(i, j) if s == 2 else BT_3(i, j) if s == 3 else BT_e(s, i, j)

@table(5, Bn(), Bn(), 4)
def BV_r(A: Nat, o: Nat, p: Nat, k: Nat) -> Real:
    return sum(sum(fV(A, Bw(o, t), Ba(o, t), Bx(o, t), By(o, t), Bz(o, t), Bw(p, u), Ba(p, u), sx(k) * Bx(p, u), sx(k // 2) * By(p, u), Bz(p, u)) for u in range(1)) for t in range(1)) if p <= o and red(Bfx(o) * Bfx(p), Bfy(o) * Bfy(p), k) == k else 0

def BV_g(A: Nat, s: Nat, o: Nat, p: Nat) -> Real:
    return 4 * sum(ch(s, k) * BV_r(A, o, p, red(Bfx(o) * Bfx(p), Bfy(o) * Bfy(p), k)) for k in range(4))

def BV_h(A: Nat, s: Nat, o: Nat, p: Nat) -> Real:
    return BV_g(A, s, o, p) if p <= o else BV_g(A, s, p, o)

def BV(A: Nat, s: Nat, i: Nat, j: Nat) -> Real:
    return BV_h(A, s, Bls(s, i), Bls(s, j))

def BX_0(i: Nat, j: Nat) -> Real: ...

def BX_1(i: Nat, j: Nat) -> Real: ...

def BX_2(i: Nat, j: Nat) -> Real: ...

def BX_3(i: Nat, j: Nat) -> Real: ...

def BX(s: Nat, i: Nat, j: Nat) -> Real:
    return BX_0(i, j) if s == 0 else BX_1(i, j) if s == 1 else BX_2(i, j) if s == 2 else BX_3(i, j)

def BXS_e(s: Nat, i: Nat, j: Nat) -> Real:
    return sum(BX(s, i, k1_) * BS(s, j, k1_) for k1_ in range(nB(s)))

@table(n2(0), nB(0))
def BXS_0(i: Nat, j: Nat) -> Real:
    return BXS_e(0, i, j)

@table(n2(1), nB(1))
def BXS_1(i: Nat, j: Nat) -> Real:
    return BXS_e(1, i, j)

@table(n2(2), nB(2))
def BXS_2(i: Nat, j: Nat) -> Real:
    return BXS_e(2, i, j)

@table(n2(3), nB(3))
def BXS_3(i: Nat, j: Nat) -> Real:
    return BXS_e(3, i, j)

def BXS(s: Nat, i: Nat, j: Nat) -> Real:
    return BXS_0(i, j) if s == 0 else BXS_1(i, j) if s == 1 else BXS_2(i, j) if s == 2 else BXS_3(i, j) if s == 3 else BXS_e(s, i, j)

def BSS_e(s: Nat, i: Nat, j: Nat) -> Real:
    return sum(BX(s, i, k2_) * BXS(s, j, k2_) for k2_ in range(nB(s)))

@table(n2(0), n2(0))
def BSS_0(i: Nat, j: Nat) -> Real:
    return BSS_e(0, i, j)

@table(n2(1), n2(1))
def BSS_1(i: Nat, j: Nat) -> Real:
    return BSS_e(1, i, j)

@table(n2(2), n2(2))
def BSS_2(i: Nat, j: Nat) -> Real:
    return BSS_e(2, i, j)

@table(n2(3), n2(3))
def BSS_3(i: Nat, j: Nat) -> Real:
    return BSS_e(3, i, j)

def BSS(s: Nat, i: Nat, j: Nat) -> Real:
    return BSS_0(i, j) if s == 0 else BSS_1(i, j) if s == 1 else BSS_2(i, j) if s == 2 else BSS_3(i, j) if s == 3 else BSS_e(s, i, j)

@table(4, 85, 85)
def BGS(s: Nat, i: Nat, k: Nat) -> Real:
    return (de(i, k) - sum(sum(BGS(s, j, l) * BSS(s, l, i) for l in range(n2(s))) * BGS(s, j, k) for j in range(i))) / sqrt(BSS(s, i, i) - sum(sum(BGS(s, j, l) * BSS(s, l, i) for l in range(n2(s))) ** 2 for j in range(i))) if i < n2(s) and k < n2(s) else 0

assert all(all(0 < BGS(s, i, i) for i in range(n2(s))) for s in range(4))

def BC_e(s: Nat, i: Nat, j: Nat) -> Real:
    return sum(BGS(s, i, k3_) * BX(s, k3_, j) for k3_ in range(n2(s)))

@table(n2(0), nB(0))
def BC_0(i: Nat, j: Nat) -> Real:
    return BC_e(0, i, j)

@table(n2(1), nB(1))
def BC_1(i: Nat, j: Nat) -> Real:
    return BC_e(1, i, j)

@table(n2(2), nB(2))
def BC_2(i: Nat, j: Nat) -> Real:
    return BC_e(2, i, j)

@table(n2(3), nB(3))
def BC_3(i: Nat, j: Nat) -> Real:
    return BC_e(3, i, j)

def BC(s: Nat, i: Nat, j: Nat) -> Real:
    return BC_0(i, j) if s == 0 else BC_1(i, j) if s == 1 else BC_2(i, j) if s == 2 else BC_3(i, j) if s == 3 else BC_e(s, i, j)

assert (all(Bpa(p) < 4 and (Bpo(p) < n2(Bpa(p)) and Bix(Bpa(p), Bpo(p)) == p) for p in range(BN())) and all(all(Bix(s, i) < BN() and (Bpa(Bix(s, i)) == s and Bpo(Bix(s, i)) == i) for i in range(n2(s))) for s in range(4)))

assert BN() <= 200

@table(Bn(), Bn(), 4)
def BJ_r(o: Nat, p: Nat, k: Nat) -> Real:
    return sum(sum(fJ(Bw(o, t), Ba(o, t), Bx(o, t), By(o, t), Bz(o, t), Bw(p, u), Ba(p, u), sx(k) * Bx(p, u), sx(k // 2) * By(p, u), Bz(p, u)) for u in range(1)) for t in range(1)) if p <= o and red(Bfx(o) * Bfx(p), Bfy(o) * Bfy(p), k) == k else 0

def BJ_g(s: Nat, o: Nat, p: Nat) -> Real:
    return 4 * sum(ch(s, k) * BJ_r(o, p, red(Bfx(o) * Bfx(p), Bfy(o) * Bfy(p), k)) for k in range(4))

def BJ_h(s: Nat, o: Nat, p: Nat) -> Real:
    return BJ_g(s, o, p) if p <= o else BJ_g(s, p, o)

def BJ_e(s: Nat, i: Nat, j: Nat) -> Real:
    return BJ_h(s, Bls(s, i), Bls(s, j))

@table(nM(0), nM(0))
def BJ_0(i: Nat, j: Nat) -> Real:
    return BJ_e(0, i, j)

@table(nM(1), nM(1))
def BJ_1(i: Nat, j: Nat) -> Real:
    return BJ_e(1, i, j)

@table(nM(2), nM(2))
def BJ_2(i: Nat, j: Nat) -> Real:
    return BJ_e(2, i, j)

@table(nM(3), nM(3))
def BJ_3(i: Nat, j: Nat) -> Real:
    return BJ_e(3, i, j)

def BJ(s: Nat, i: Nat, j: Nat) -> Real:
    return BJ_0(i, j) if s == 0 else BJ_1(i, j) if s == 1 else BJ_2(i, j) if s == 2 else BJ_3(i, j) if s == 3 else BJ_e(s, i, j)

@table(Bn(), Bn(), 4)
def BG_r(o: Nat, p: Nat, k: Nat) -> Real:
    return sum(sum(fG(Bw(o, t), Ba(o, t), Bx(o, t), By(o, t), Bz(o, t), Bw(p, u), Ba(p, u), sx(k) * Bx(p, u), sx(k // 2) * By(p, u), Bz(p, u)) for u in range(1)) for t in range(1)) if p <= o and red(Bfx(o) * Bfx(p), Bfy(o) * Bfy(p), k) == k else 0

def BG_g(s: Nat, o: Nat, p: Nat) -> Real:
    return 4 * sum(ch(s, k) * BG_r(o, p, red(Bfx(o) * Bfx(p), Bfy(o) * Bfy(p), k)) for k in range(4))

def BG_h(s: Nat, o: Nat, p: Nat) -> Real:
    return BG_g(s, o, p) if p <= o else BG_g(s, p, o)

def BG_e(s: Nat, i: Nat, j: Nat) -> Real:
    return BG_h(s, Bls(s, i), Bls(s, j))

@table(nM(0), nM(0))
def BG_0(i: Nat, j: Nat) -> Real:
    return BG_e(0, i, j)

@table(nM(1), nM(1))
def BG_1(i: Nat, j: Nat) -> Real:
    return BG_e(1, i, j)

@table(nM(2), nM(2))
def BG_2(i: Nat, j: Nat) -> Real:
    return BG_e(2, i, j)

@table(nM(3), nM(3))
def BG_3(i: Nat, j: Nat) -> Real:
    return BG_e(3, i, j)

def BG(s: Nat, i: Nat, j: Nat) -> Real:
    return BG_0(i, j) if s == 0 else BG_1(i, j) if s == 1 else BG_2(i, j) if s == 2 else BG_3(i, j) if s == 3 else BG_e(s, i, j)

@table(Bn(), Bn(), 4)
def BH_r(o: Nat, p: Nat, k: Nat) -> Real:
    return sum(sum(fH(Bw(o, t), Ba(o, t), Bx(o, t), By(o, t), Bz(o, t), Bw(p, u), Ba(p, u), sx(k) * Bx(p, u), sx(k // 2) * By(p, u), Bz(p, u)) for u in range(1)) for t in range(1)) if p <= o and red(Bfx(o) * Bfx(p), Bfy(o) * Bfy(p), k) == k else 0

def BH_g(s: Nat, o: Nat, p: Nat) -> Real:
    return 4 * sum(ch(s, k) * BH_r(o, p, red(Bfx(o) * Bfx(p), Bfy(o) * Bfy(p), k)) for k in range(4))

def BH_h(s: Nat, o: Nat, p: Nat) -> Real:
    return BH_g(s, o, p) if p <= o else BH_g(s, p, o)

def BH(s: Nat, i: Nat, j: Nat) -> Real:
    return BH_h(s, Bls(s, i), Bls(s, j))

@table(5, Bn(), Bn(), 4)
def BR_r(A: Nat, o: Nat, p: Nat, k: Nat) -> Real:
    return sum(sum(fR(A, Bw(o, t), Ba(o, t), Bx(o, t), By(o, t), Bz(o, t), Bw(p, u), Ba(p, u), sx(k) * Bx(p, u), sx(k // 2) * By(p, u), Bz(p, u)) for u in range(1)) for t in range(1)) if p <= o and red(Bfx(o) * Bfx(p), Bfy(o) * Bfy(p), k) == k else 0

def BR_g(A: Nat, s: Nat, o: Nat, p: Nat) -> Real:
    return 4 * sum(ch(s, k) * BR_r(A, o, p, red(Bfx(o) * Bfx(p), Bfy(o) * Bfy(p), k)) for k in range(4))

def BR_h(A: Nat, s: Nat, o: Nat, p: Nat) -> Real:
    return BR_g(A, s, o, p) if p <= o else BR_g(A, s, p, o)

def BR_e(A: Nat, s: Nat, i: Nat, j: Nat) -> Real:
    return BR_h(A, s, Bls(s, i), Bls(s, j))

@table(5, nM(0), nM(0))
def BR_0(A: Nat, i: Nat, j: Nat) -> Real:
    return BR_e(A, 0, i, j)

@table(5, nM(1), nM(1))
def BR_1(A: Nat, i: Nat, j: Nat) -> Real:
    return BR_e(A, 1, i, j)

@table(5, nM(2), nM(2))
def BR_2(A: Nat, i: Nat, j: Nat) -> Real:
    return BR_e(A, 2, i, j)

@table(5, nM(3), nM(3))
def BR_3(A: Nat, i: Nat, j: Nat) -> Real:
    return BR_e(A, 3, i, j)

def BR(A: Nat, s: Nat, i: Nat, j: Nat) -> Real:
    return BR_0(A, i, j) if s == 0 else BR_1(A, i, j) if s == 1 else BR_2(A, i, j) if s == 2 else BR_3(A, i, j) if s == 3 else BR_e(A, s, i, j)

@table(Bn(), Bn(), 4)
def BQ_r(o: Nat, p: Nat, k: Nat) -> Real:
    return sum(sum(fO(Bw(o, t), Ba(o, t), Bx(o, t), By(o, t), Bz(o, t), Bw(p, u), Ba(p, u), sx(k) * Bx(p, u), sx(k // 2) * By(p, u), Bz(p, u)) for u in range(1)) for t in range(1))

def BQ_e(s: Nat, i: Nat, j: Nat) -> Real:
    return 4 * sum(ch(s, k) * BQ_r(Bls(sw(s), i), Bls(s, j), k) for k in range(4))

@table(nM(sw(0)), nM(0))
def BQ_0(i: Nat, j: Nat) -> Real:
    return BQ_e(0, i, j)

@table(nM(sw(1)), nM(1))
def BQ_1(i: Nat, j: Nat) -> Real:
    return BQ_e(1, i, j)

@table(nM(sw(2)), nM(2))
def BQ_2(i: Nat, j: Nat) -> Real:
    return BQ_e(2, i, j)

@table(nM(sw(3)), nM(3))
def BQ_3(i: Nat, j: Nat) -> Real:
    return BQ_e(3, i, j)

def BQ(s: Nat, i: Nat, j: Nat) -> Real:
    return BQ_0(i, j) if s == 0 else BQ_1(i, j) if s == 1 else BQ_2(i, j) if s == 2 else BQ_3(i, j) if s == 3 else BQ_e(s, i, j)

def XP_e(s: Nat, i: Nat, j: Nat) -> Real:
    return (BC(s, i, j) if j < nB(s) else mO(s, i, (j - nB(s))))

@table(n2(0), nM(0))
def XP_0(i: Nat, j: Nat) -> Real:
    return XP_e(0, i, j)

@table(n2(1), nM(1))
def XP_1(i: Nat, j: Nat) -> Real:
    return XP_e(1, i, j)

@table(n2(2), nM(2))
def XP_2(i: Nat, j: Nat) -> Real:
    return XP_e(2, i, j)

@table(n2(3), nM(3))
def XP_3(i: Nat, j: Nat) -> Real:
    return XP_e(3, i, j)

def XP(s: Nat, i: Nat, j: Nat) -> Real:
    return XP_0(i, j) if s == 0 else XP_1(i, j) if s == 1 else XP_2(i, j) if s == 2 else XP_3(i, j) if s == 3 else XP_e(s, i, j)

def nK(A: Nat) -> Nat: ...

def Kd(A: Nat, t: Nat, c: Nat) -> Real: ...

def Kal(A: Nat, t: Nat) -> Real:
    return pz(Kd(A, t, 1))

def Kga(A: Nat, t: Nat) -> Real:
    return pz(Kd(A, t, 2))

def Kux(A: Nat, o: Nat, t: Nat) -> Real:
    return ce(Kal(A, t), 0, Ba(o, 0), Bx(o, 0))

def Kuy(A: Nat, o: Nat, t: Nat) -> Real:
    return ce(Kal(A, t), 0, Ba(o, 0), By(o, 0))

def Kuz(A: Nat, o: Nat, t: Nat) -> Real:
    return ce(Kal(A, t), zN(A), Ba(o, 0), Bz(o, 0))

def Kca(A: Nat, o: Nat, t: Nat) -> Real:
    return rm(Kal(A, t) + Ba(o, 0), Kga(A, t))

@table(3, Bn(), 10)
def Ka(A: Nat, o: Nat, t: Nat) -> Real:
    return Kal(A, t) + Kca(A, o, t)

@table(3, Bn(), 10)
def Kw(A: Nat, o: Nat, t: Nat) -> Real:
    return Kd(A, t, 0) * Bw(o, 0) * gE(Kal(A, t), Ba(o, 0), dd(0, 0, zN(A), Bx(o, 0), By(o, 0), Bz(o, 0))) * sp(Kal(A, t) + Ba(o, 0) + Kga(A, t)) * gE(Kal(A, t), Kca(A, o, t), dd(0, 0, zN(A), Kux(A, o, t), Kuy(A, o, t), Kuz(A, o, t)))

@table(3, Bn(), 10)
def Kx(A: Nat, o: Nat, t: Nat) -> Real:
    return ce(Kal(A, t), 0, Kca(A, o, t), Kux(A, o, t))

@table(3, Bn(), 10)
def Ky(A: Nat, o: Nat, t: Nat) -> Real:
    return ce(Kal(A, t), 0, Kca(A, o, t), Kuy(A, o, t))

@table(3, Bn(), 10)
def Kz(A: Nat, o: Nat, t: Nat) -> Real:
    return ce(Kal(A, t), zN(A), Kca(A, o, t), Kuz(A, o, t))

@table(3, Bn(), Bn(), 4)
def KS_r(A: Nat, o: Nat, p: Nat, k: Nat) -> Real:
    return sum(sum(fS(Kw(A, o, t), Ka(A, o, t), Kx(A, o, t), Ky(A, o, t), Kz(A, o, t), Bw(p, u), Ba(p, u), sx(k) * Bx(p, u), sx(k // 2) * By(p, u), Bz(p, u)) for u in range(1)) for t in range(nK(A))) if red(Bfx(o) * Bfx(p), Bfy(o) * Bfy(p), k) == k else 0

def KS_g(A: Nat, s: Nat, o: Nat, p: Nat) -> Real:
    return 4 * sum(ch(s, k) * KS_r(A, o, p, red(Bfx(o) * Bfx(p), Bfy(o) * Bfy(p), k)) for k in range(4))

def KS_h(A: Nat, s: Nat, o: Nat, p: Nat) -> Real:
    return KS_g(A, s, o, p)

def KS_e(A: Nat, s: Nat, i: Nat, j: Nat) -> Real:
    return KS_h(A, s, Bls(s, i), Bls(s, j))

@table(3, nM(0), nM(0))
def KS_0(A: Nat, i: Nat, j: Nat) -> Real:
    return KS_e(A, 0, i, j)

@table(3, nM(1), nM(1))
def KS_1(A: Nat, i: Nat, j: Nat) -> Real:
    return KS_e(A, 1, i, j)

@table(3, nM(2), nM(2))
def KS_2(A: Nat, i: Nat, j: Nat) -> Real:
    return KS_e(A, 2, i, j)

@table(3, nM(3), nM(3))
def KS_3(A: Nat, i: Nat, j: Nat) -> Real:
    return KS_e(A, 3, i, j)

def KS(A: Nat, s: Nat, i: Nat, j: Nat) -> Real:
    return KS_0(A, i, j) if s == 0 else KS_1(A, i, j) if s == 1 else KS_2(A, i, j) if s == 2 else KS_3(A, i, j) if s == 3 else KS_e(A, s, i, j)

def KK_ro(A: Nat, B: Nat, o: Nat, p: Nat, k: Nat) -> Real:
    return sum(sum(fS(Kw(A, o, t), Ka(A, o, t), Kx(A, o, t), Ky(A, o, t), Kz(A, o, t), Kw(B, p, u), Ka(B, p, u), sx(k) * Kx(B, p, u), sx(k // 2) * Ky(B, p, u), Kz(B, p, u)) for u in range(nK(B))) for t in range(nK(A))) if B * 9999 + p <= A * 9999 + o and red(Bfx(o) * Bfx(p), Bfy(o) * Bfy(p), k) == k else 0
def KK_go(A: Nat, B: Nat, s: Nat, o: Nat, p: Nat) -> Real:
    return 4 * sum(ch(s, k) * KK_ro(A, B, o, p, red(Bfx(o) * Bfx(p), Bfy(o) * Bfy(p), k)) for k in range(4))
def KK_ho(A: Nat, B: Nat, s: Nat, o: Nat, p: Nat) -> Real:
    return KK_go(A, B, s, o, p) if B * 9999 + p <= A * 9999 + o else KK_go(B, A, s, p, o)
def KKo(A: Nat, B: Nat, s: Nat, i: Nat, j: Nat) -> Real:
    return KK_ho(A, B, s, Bls(s, i), Bls(s, j))
@table(3, Bn(), 4, 10)
def KXk(B: Nat, p: Nat, k: Nat, u: Nat) -> Real:
    return sx(k) * Kx(B, p, u)
@table(3, Bn(), 4, 10)
def KYk(B: Nat, p: Nat, k: Nat, u: Nat) -> Real:
    return sx(k // 2) * Ky(B, p, u)
def KKf(v: Real, r: Real, e: Real) -> Real:
    return v * (r * sqrt(r)) * exp(e * r)
def KKd(x: Real, y: Real, z: Real) -> Real:
    return x * x + y * y + z * z
def KKi(P: Real, q: Real, a: Real, x: Real, y: Real, z: Real, B: Nat, p: Nat, k: Nat) -> Real:
    return sum(KKf(Kw(B, p, u), P / (a + Ka(B, p, u)), q * Ka(B, p, u) * KKd(x - KXk(B, p, k, u), y - KYk(B, p, k, u), z - Kz(B, p, u))) for u in range(nK(B)))
@table(3, 3, Bn(), Bn(), 4)
def KK_r(A: Nat, B: Nat, o: Nat, p: Nat, k: Nat) -> Real:
    return sum(Kw(A, o, t) * KKi(pi, -Ka(A, o, t) / pi, Ka(A, o, t), Kx(A, o, t), Ky(A, o, t), Kz(A, o, t), B, p, k) for t in range(nK(A))) if B * 9999 + p <= A * 9999 + o and red(Bfx(o) * Bfx(p), Bfy(o) * Bfy(p), k) == k else 0

def KK_g(A: Nat, B: Nat, s: Nat, o: Nat, p: Nat) -> Real:
    return 4 * sum(ch(s, k) * KK_r(A, B, o, p, red(Bfx(o) * Bfx(p), Bfy(o) * Bfy(p), k)) for k in range(4))

def KK_h(A: Nat, B: Nat, s: Nat, o: Nat, p: Nat) -> Real:
    return KK_g(A, B, s, o, p) if B * 9999 + p <= A * 9999 + o else KK_g(B, A, s, p, o)

def KK(A: Nat, B: Nat, s: Nat, i: Nat, j: Nat) -> Real:
    return KK_h(A, B, s, Bls(s, i), Bls(s, j))

@table(3, 85, Bn(), 4)
def KJ_r(A: Nat, o: Nat, p: Nat, k: Nat) -> Real:
    return sum(sum(fJ(Kw(A, o, t), Ka(A, o, t), Kx(A, o, t), Ky(A, o, t), Kz(A, o, t), Bw(p, u), Ba(p, u), sx(k) * Bx(p, u), sx(k // 2) * By(p, u), Bz(p, u)) for u in range(1)) for t in range(nK(A))) if red(Bfx(o) * Bfx(p), Bfy(o) * Bfy(p), k) == k else 0

def KJ_g(A: Nat, s: Nat, o: Nat, p: Nat) -> Real:
    return 4 * sum(ch(s, k) * KJ_r(A, o, p, red(Bfx(o) * Bfx(p), Bfy(o) * Bfy(p), k)) for k in range(4))

def KJ_h(A: Nat, s: Nat, o: Nat, p: Nat) -> Real:
    return KJ_g(A, s, o, p)

def KJ(A: Nat, s: Nat, i: Nat, j: Nat) -> Real:
    return KJ_h(A, s, Bls(s, i), Bls(s, j))

@table(3, 3, 85, 85, 4)
def KJJ_r(A: Nat, B: Nat, o: Nat, p: Nat, k: Nat) -> Real:
    return sum(sum(fJ(Kw(A, o, t), Ka(A, o, t), Kx(A, o, t), Ky(A, o, t), Kz(A, o, t), Kw(B, p, u), Ka(B, p, u), sx(k) * Kx(B, p, u), sx(k // 2) * Ky(B, p, u), Kz(B, p, u)) for u in range(nK(B))) for t in range(nK(A))) if B * 9999 + p <= A * 9999 + o and red(Bfx(o) * Bfx(p), Bfy(o) * Bfy(p), k) == k else 0

def KJJ_g(A: Nat, B: Nat, s: Nat, o: Nat, p: Nat) -> Real:
    return 4 * sum(ch(s, k) * KJJ_r(A, B, o, p, red(Bfx(o) * Bfx(p), Bfy(o) * Bfy(p), k)) for k in range(4))

def KJJ_h(A: Nat, B: Nat, s: Nat, o: Nat, p: Nat) -> Real:
    return KJJ_g(A, B, s, o, p) if B * 9999 + p <= A * 9999 + o else KJJ_g(B, A, s, p, o)

def KJJ(A: Nat, B: Nat, s: Nat, i: Nat, j: Nat) -> Real:
    return KJJ_h(A, B, s, Bls(s, i), Bls(s, j))

def fPc(c: Real, w: Real, a: Real, x: Real, y: Real, z: Real, v: Real, b: Real, X: Real, Y: Real, Z: Real) -> Real:
    return w * v * (sp(a + b) * gPc(c, rm(a, b), dd(x, y, z, X, Y, Z)))

def fRt(u: Real, e: Real, c: Real, R: Real, w: Real, a: Real, x: Real, y: Real, z: Real, v: Real, b: Real, X: Real, Y: Real, Z: Real) -> Real:
    return fPc(c, u * w * gE(e, a, dd(0, 0, R, x, y, z)), e + a, ce(e, 0, a, x), ce(e, 0, a, y), ce(e, R, a, z), v * gE(e, b, dd(0, 0, R, X, Y, Z)), e + b, ce(e, 0, b, X), ce(e, 0, b, Y), ce(e, R, b, Z))

def fRK(A: Nat, w: Real, a: Real, x: Real, y: Real, z: Real, v: Real, b: Real, X: Real, Y: Real, Z: Real) -> Real:
    return sum(fRt(Kd(A, t, 0), Kal(A, t), Kga(A, t), zN(A), w, a, x, y, z, v, b, X, Y, Z) for t in range(nK(A)))

@table(3, 85, 85, 4)
def RK_r(A: Nat, o: Nat, p: Nat, k: Nat) -> Real:
    return sum(sum(fRK(A, Bw(o, t), Ba(o, t), Bx(o, t), By(o, t), Bz(o, t), Bw(p, u), Ba(p, u), sx(k) * Bx(p, u), sx(k // 2) * By(p, u), Bz(p, u)) for u in range(1)) for t in range(1)) if red(Bfx(o) * Bfx(p), Bfy(o) * Bfy(p), k) == k else 0

def RK_g(A: Nat, s: Nat, o: Nat, p: Nat) -> Real:
    return 4 * sum(ch(s, k) * RK_r(A, o, p, red(Bfx(o) * Bfx(p), Bfy(o) * Bfy(p), k)) for k in range(4))

def RK_h(A: Nat, s: Nat, o: Nat, p: Nat) -> Real:
    return RK_g(A, s, o, p)

def RK(A: Nat, s: Nat, i: Nat, j: Nat) -> Real:
    return RK_h(A, s, Bls(s, i), Bls(s, j))

def RK1_e(A: Nat, s: Nat, i: Nat, j: Nat) -> Real:
    return sum(BC(s, i, k1_) * RK(A, s, j, k1_) for k1_ in range(nB(s)))

@table(3, n2(0), nB(0))
def RK1_0(A: Nat, i: Nat, j: Nat) -> Real:
    return RK1_e(A, 0, i, j)

@table(3, n2(1), nB(1))
def RK1_1(A: Nat, i: Nat, j: Nat) -> Real:
    return RK1_e(A, 1, i, j)

@table(3, n2(2), nB(2))
def RK1_2(A: Nat, i: Nat, j: Nat) -> Real:
    return RK1_e(A, 2, i, j)

@table(3, n2(3), nB(3))
def RK1_3(A: Nat, i: Nat, j: Nat) -> Real:
    return RK1_e(A, 3, i, j)

def RK1(A: Nat, s: Nat, i: Nat, j: Nat) -> Real:
    return RK1_0(A, i, j) if s == 0 else RK1_1(A, i, j) if s == 1 else RK1_2(A, i, j) if s == 2 else RK1_3(A, i, j) if s == 3 else RK1_e(A, s, i, j)

def RKC_e(A: Nat, s: Nat, i: Nat, j: Nat) -> Real:
    return sum(BC(s, i, k2_) * RK1(A, s, j, k2_) for k2_ in range(nB(s)))

@table(3, n2(0), n2(0))
def RKC_0(A: Nat, i: Nat, j: Nat) -> Real:
    return RKC_e(A, 0, i, j)

@table(3, n2(1), n2(1))
def RKC_1(A: Nat, i: Nat, j: Nat) -> Real:
    return RKC_e(A, 1, i, j)

@table(3, n2(2), n2(2))
def RKC_2(A: Nat, i: Nat, j: Nat) -> Real:
    return RKC_e(A, 2, i, j)

@table(3, n2(3), n2(3))
def RKC_3(A: Nat, i: Nat, j: Nat) -> Real:
    return RKC_e(A, 3, i, j)

def RKC(A: Nat, s: Nat, i: Nat, j: Nat) -> Real:
    return RKC_0(A, i, j) if s == 0 else RKC_1(A, i, j) if s == 1 else RKC_2(A, i, j) if s == 2 else RKC_3(A, i, j) if s == 3 else RKC_e(A, s, i, j)

@table(3, 3)
def Rkk(A: Nat, B: Nat) -> Real:
    return sum(sum(fRt(Kd(A, t, 0), Kal(A, t), Kga(A, t) + Kga(B, u), zN(A), Kd(B, u, 0), Kal(B, u), 0, 0, zN(B), 1, Kal(B, u), 0, 0, zN(B)) for u in range(nK(B))) for t in range(nK(A)))

def Jx1(m: Real, l: Real, D: Real, b: Real, z: Real) -> Real:
    return sp(m * l ** 2 + b) * (m * l ** 2 + b) / b * F0(m * b / (m * l ** 2 + b) * (l * z + D) ** 2)

def Jx2(w: Real, a: Real, c: Real, R: Real, v: Real, b: Real, e: Real, S: Real) -> Real:
    return w * v * gE(a + rm(a, c), b + rm(b, e), dd(0, 0, R, 0, 0, S)) * (sp(a + c + (b + e)) / rm(a + c, b + e)) * Jx1(rm(a + c, b + e), c / (a + c) - e / (b + e), a * R / (a + c) - b * S / (b + e), a + rm(a, c) + (b + rm(b, e)), ce(a + rm(a, c), R, b + rm(b, e), S))

@table(3, 3)
def Jx(A: Nat, B: Nat) -> Real:
    return sum(sum(Jx2(Kd(A, t, 0), Kal(A, t), Kga(A, t), zN(A), Kd(B, u, 0), Kal(B, u), Kga(B, u), zN(B)) for u in range(nK(B))) for t in range(nK(A)))

ETA = 0.00006103515625
MINF = 0.015625

def mTd(t: Nat) -> Real: ...

def Ld(o: Nat, c: Nat) -> Real: ...

def Lc(o: Nat) -> Real: ...

def Ln() -> Nat: ...

def Lls(s: Nat, i: Nat) -> Nat: ...

def Liv(s: Nat, o: Nat) -> Nat: ...

def nL(s: Nat) -> Nat: ...

def gM(d: Nat, i: Nat) -> Real: ...

def mM(d: Nat) -> Nat: ...

def Lg(e: Nat, j: Nat) -> Real: ...

def Lcap(j: Nat) -> Real: ...

def Lcut(e: Nat, i: Nat, k: Nat) -> Nat: ...

@table(21)
def mT(t: Nat) -> Real:
    return pz(mTd(t))

def rF(r: Real) -> Real:
    return sum(mT(t) * exp(-aT(t) * r ** 2) for t in range(21)) + MINF + ETA * (1 / r ** 2)

def rG(i: Nat) -> Real:
    return ETA * exp(real(i) / 4000)

assert (64 <= rG(55460) and all(1 / rG(i) <= rF(rG(i + 1)) for i in range(55460)))

@table(Ln(), 1)
def La(o: Nat, t: Nat) -> Real:
    return pz(aTd(o % 21) if o < 105 else Ld(o, 0))

@table(Ln(), 1)
def Lx(o: Nat, t: Nat) -> Real:
    return 0 if o < 105 else Ld(o, 1)

@table(Ln(), 1)
def Ly(o: Nat, t: Nat) -> Real:
    return yN(o // 21) if o < 105 else Ld(o, 2)

@table(Ln(), 1)
def Lz(o: Nat, t: Nat) -> Real:
    return zN(o // 21) if o < 105 else Ld(o, 3)

@table(Ln(), 1)
def Lw(o: Nat, t: Nat) -> Real:
    return sqrt(Lc(o) * La(o, 0) / sp(La(o, 0)) / 4)

@table(Ln())
def Lfx(o: Nat) -> Nat:
    return nz(Lx(o, 0))

@table(Ln())
def Lfy(o: Nat) -> Nat:
    return nz(Ly(o, 0))

def eL(t: Real) -> Real:
    return exp(-t) if t < 69 else 0

def eH(t: Real) -> Real:
    return exp(-min(t, 69))

def yq(d: Nat, i: Nat, a: Real, c: Real) -> Real:
    return a * (gM(d, i) - c) ** 2

def gLo(d: Nat, i: Nat, a: Real, c: Real) -> Real:
    return 0 if i == mM(d) or (d == 2 and i == 0) else eL(yq(d, i, a, c) + max((yq(d, i + 1, a, c) - yq(d, i, a, c)) ** 2, (yq(d, i, a, c) - yq(d, i - 1, a, c)) ** 2) / 8)

def gHi(d: Nat, i: Nat, a: Real, c: Real) -> Real:
    return eH(yq(d, i, a, c) - a * max((gM(d, i + 1) - gM(d, i)) ** 2, (gM(d, i) - gM(d, i - 1)) ** 2) / 4)

def Lu(d: Nat, j: Nat) -> Real:
    return Lx(j, 0) if d == 0 else Ly(j, 0) if d == 1 else Lz(j, 0)

def Lv(d: Nat, j: Nat) -> Real:
    return Lu(d, j) if d == 2 else -Lu(d, j)

def Lb(j: Nat) -> Real:
    return min(La(j, 0), pz(Lcap(j)))

@table(2, 3, mM(2) + 1, Ln())
def Ltb(e: Nat, d: Nat, i: Nat, j: Nat) -> Real:
    return gLo(d, i, La(j, 0), Lu(d, j)) + gLo(d, i, La(j, 0), Lv(d, j)) if 0 <= Lg(e, j) else gHi(d, i, Lb(j), Lu(d, j)) + gHi(d, i, Lb(j), Lv(d, j))

@table(2, Ln())
def Lzm(e: Nat, j: Nat) -> Real:
    return sum(Ltb(e, 2, l, j) for l in range(mM(2) + 1))

def Lc0(e: Nat) -> Real:
    return TH - 8 * ETA * sum(cU(A) for A in range(5)) if e == 0 else -MU0 - EV - MINF * sum(cU(A) for A in range(5))

def Lg0(j: Nat) -> Real:
    return (qN(j // 21) * kk(j % 21) - cU(j // 21) * mT(j % 21)) / 4 if j < 105 else 0

def Lct(e: Nat, i: Nat, k: Nat) -> Nat:
    return min(Lcut(e, i, k), Ln())

def Lln(e: Nat, i: Nat, k: Nat) -> Nat:
    @table(Ln())
    def u(j: Nat) -> Real:
        return Lg(e, j) * Ltb(e, 0, i, j) * Ltb(e, 1, k, j)
    r = 2 * Lc0(e) + sum(min(u(Lct(e, i, k) + j), 0) * Lzm(e, Lct(e, i, k) + j) for j in range(Ln() - Lct(e, i, k)))
    return sum((0 if 0 <= r + sum(u(j) * Ltb(e, 2, l, j) for j in range(Lct(e, i, k))) else 1) for l in range(mM(2) + 1))

assert all((0 < mM(d) and ((d == 2 or gM(d, 0) <= 0) and all((abs(Lu(d, j)) <= gM(d, mM(d)) and (d < 2 or gM(d, 0) <= Lu(d, j))) for j in range(Ln())))) for d in range(3))

assert (105 <= Ln() and all((0 <= Lc(j) and (Lg(0, j) <= -Lc(j) and Lg(1, j) <= Lc(j) * La(j, 0) + Lg0(j))) for j in range(Ln())))

assert all(all(((Liv(s, o) < nL(s) and Lls(s, Liv(s, o)) == o) or (Lc(o) == 0 or ((s % 2 == 1 and Lx(o, 0) == 0) or (s // 2 == 1 and Ly(o, 0) == 0)))) for o in range(Ln())) for s in range(4))

assert all(all(all(Lln(e, i, k) == 0 for e in range(2)) for k in range(mM(1) + 1)) for i in range(mM(0) + 1))

def nX(s: Nat) -> Nat: ...

def XI_0(i: Nat, j: Nat) -> Real: ...

def XI_1(i: Nat, j: Nat) -> Real: ...

def XI_2(i: Nat, j: Nat) -> Real: ...

def XI_3(i: Nat, j: Nat) -> Real: ...

def XI(s: Nat, i: Nat, j: Nat) -> Real:
    return XI_0(i, j) if s == 0 else XI_1(i, j) if s == 1 else XI_2(i, j) if s == 2 else XI_3(i, j)

def LL_0(i: Nat, j: Nat) -> Real: ...

def LL_1(i: Nat, j: Nat) -> Real: ...

def LL_2(i: Nat, j: Nat) -> Real: ...

def LL_3(i: Nat, j: Nat) -> Real: ...

def LL(s: Nat, i: Nat, j: Nat) -> Real:
    return LL_0(i, j) if s == 0 else LL_1(i, j) if s == 1 else LL_2(i, j) if s == 2 else LL_3(i, j)

def YY_0(i: Nat, j: Nat) -> Real: ...

def YY_1(i: Nat, j: Nat) -> Real: ...

def YY_2(i: Nat, j: Nat) -> Real: ...

def YY_3(i: Nat, j: Nat) -> Real: ...

def YY(s: Nat, i: Nat, j: Nat) -> Real:
    return YY_0(i, j) if s == 0 else YY_1(i, j) if s == 1 else YY_2(i, j) if s == 2 else YY_3(i, j)

def WW_0(A: Nat, i: Nat, j: Nat) -> Real: ...

def WW_1(A: Nat, i: Nat, j: Nat) -> Real: ...

def WW_2(A: Nat, i: Nat, j: Nat) -> Real: ...

def WW_3(A: Nat, i: Nat, j: Nat) -> Real: ...

def WW(A: Nat, s: Nat, i: Nat, j: Nat) -> Real:
    return WW_0(A, i, j) if s == 0 else WW_1(A, i, j) if s == 1 else WW_2(A, i, j) if s == 2 else WW_3(A, i, j)

def WV_0(i: Nat, j: Nat) -> Real: ...

def WV_1(i: Nat, j: Nat) -> Real: ...

def WV_2(i: Nat, j: Nat) -> Real: ...

def WV_3(i: Nat, j: Nat) -> Real: ...

def WV(s: Nat, i: Nat, j: Nat) -> Real:
    return WV_0(i, j) if s == 0 else WV_1(i, j) if s == 1 else WV_2(i, j) if s == 2 else WV_3(i, j)

def WB_0(i: Nat, j: Nat) -> Real: ...

def WB_1(i: Nat, j: Nat) -> Real: ...

def WB_2(i: Nat, j: Nat) -> Real: ...

def WB_3(i: Nat, j: Nat) -> Real: ...

def WB(s: Nat, i: Nat, j: Nat) -> Real:
    return WB_0(i, j) if s == 0 else WB_1(i, j) if s == 1 else WB_2(i, j) if s == 2 else WB_3(i, j)

def AM_0(i: Nat, j: Nat) -> Real: ...

def AM_1(i: Nat, j: Nat) -> Real: ...

def AM_2(i: Nat, j: Nat) -> Real: ...

def AM_3(i: Nat, j: Nat) -> Real: ...

def AM(s: Nat, i: Nat, j: Nat) -> Real:
    return AM_0(i, j) if s == 0 else AM_1(i, j) if s == 1 else AM_2(i, j) if s == 2 else AM_3(i, j)

def CX_0(i: Nat, j: Nat) -> Real: ...

def CX_1(i: Nat, j: Nat) -> Real: ...

def CX_2(i: Nat, j: Nat) -> Real: ...

def CX_3(i: Nat, j: Nat) -> Real: ...

def CX(s: Nat, i: Nat, j: Nat) -> Real:
    return CX_0(i, j) if s == 0 else CX_1(i, j) if s == 1 else CX_2(i, j) if s == 2 else CX_3(i, j)

def CB_0(i: Nat, j: Nat) -> Real: ...

def CB_1(i: Nat, j: Nat) -> Real: ...

def CB_2(i: Nat, j: Nat) -> Real: ...

def CB_3(i: Nat, j: Nat) -> Real: ...

def CB(s: Nat, i: Nat, j: Nat) -> Real:
    return CB_0(i, j) if s == 0 else CB_1(i, j) if s == 1 else CB_2(i, j) if s == 2 else CB_3(i, j)

def XT_e(s: Nat, i: Nat, j: Nat) -> Real:
    return XI(s, j, i)

@table(nM(0), nX(0))
def XT_0(i: Nat, j: Nat) -> Real:
    return XT_e(0, i, j)

@table(nM(1), nX(1))
def XT_1(i: Nat, j: Nat) -> Real:
    return XT_e(1, i, j)

@table(nM(2), nX(2))
def XT_2(i: Nat, j: Nat) -> Real:
    return XT_e(2, i, j)

@table(nM(3), nX(3))
def XT_3(i: Nat, j: Nat) -> Real:
    return XT_e(3, i, j)

def XT(s: Nat, i: Nat, j: Nat) -> Real:
    return XT_0(i, j) if s == 0 else XT_1(i, j) if s == 1 else XT_2(i, j) if s == 2 else XT_3(i, j) if s == 3 else XT_e(s, i, j)

def XK_e(s: Nat, i: Nat, j: Nat) -> Real:
    return sum(XI(s, i, k1_) * BT(s, j, k1_) for k1_ in range(nM(s)))

@table(nX(0), nM(0))
def XK_0(i: Nat, j: Nat) -> Real:
    return sum((XI_0(i, k1_) * BT_0(j, k1_) for k1_ in range(nM(0))))

@table(nX(1), nM(1))
def XK_1(i: Nat, j: Nat) -> Real:
    return sum((XI_1(i, k1_) * BT_1(j, k1_) for k1_ in range(nM(1))))

@table(nX(2), nM(2))
def XK_2(i: Nat, j: Nat) -> Real:
    return sum((XI_2(i, k1_) * BT_2(j, k1_) for k1_ in range(nM(2))))

@table(nX(3), nM(3))
def XK_3(i: Nat, j: Nat) -> Real:
    return XK_e(3, i, j)

def XK(s: Nat, i: Nat, j: Nat) -> Real:
    return XK_0(i, j) if s == 0 else XK_1(i, j) if s == 1 else XK_2(i, j) if s == 2 else XK_3(i, j) if s == 3 else XK_e(s, i, j)

assert all(psd(nX(s), lambda i, j: (mI(s, i, j) - sum(XI(s, i, k2_) * XK(s, j, k2_) for k2_ in range(nM(s))))) for s in range(4))

@table(Ln(), Bn(), 4)
def LS_r(o: Nat, p: Nat, k: Nat) -> Real:
    return sum(sum(fS(Lw(o, t), La(o, t), Lx(o, t), Ly(o, t), Lz(o, t), Bw(p, u), Ba(p, u), sx(k) * Bx(p, u), sx(k // 2) * By(p, u), Bz(p, u)) for u in range(1)) for t in range(1)) if red(Lfx(o) * Bfx(p), Lfy(o) * Bfy(p), k) == k else 0

def LS_g(s: Nat, o: Nat, p: Nat) -> Real:
    return 4 * sum(ch(s, k) * LS_r(o, p, red(Lfx(o) * Bfx(p), Lfy(o) * Bfy(p), k)) for k in range(4))

def LS_h(s: Nat, o: Nat, p: Nat) -> Real:
    return LS_g(s, o, p)

def LS_e(s: Nat, i: Nat, j: Nat) -> Real:
    return LS_h(s, Lls(s, i), Bls(s, j))

@table(nL(0), nM(0))
def LS_0(i: Nat, j: Nat) -> Real:
    return LS_e(0, i, j)

@table(nL(1), nM(1))
def LS_1(i: Nat, j: Nat) -> Real:
    return LS_e(1, i, j)

@table(nL(2), nM(2))
def LS_2(i: Nat, j: Nat) -> Real:
    return LS_e(2, i, j)

@table(nL(3), nM(3))
def LS_3(i: Nat, j: Nat) -> Real:
    return LS_e(3, i, j)

def LS(s: Nat, i: Nat, j: Nat) -> Real:
    return LS_0(i, j) if s == 0 else LS_1(i, j) if s == 1 else LS_2(i, j) if s == 2 else LS_3(i, j) if s == 3 else LS_e(s, i, j)

@table(Ln(), Bn(), 4)
def LJ_r(o: Nat, p: Nat, k: Nat) -> Real:
    return sum(sum(fJ(Lw(o, t), La(o, t), Lx(o, t), Ly(o, t), Lz(o, t), Bw(p, u), Ba(p, u), sx(k) * Bx(p, u), sx(k // 2) * By(p, u), Bz(p, u)) for u in range(1)) for t in range(1)) if red(Lfx(o) * Bfx(p), Lfy(o) * Bfy(p), k) == k else 0

def LJ_g(s: Nat, o: Nat, p: Nat) -> Real:
    return 4 * sum(ch(s, k) * LJ_r(o, p, red(Lfx(o) * Bfx(p), Lfy(o) * Bfy(p), k)) for k in range(4))

def LJ_h(s: Nat, o: Nat, p: Nat) -> Real:
    return LJ_g(s, o, p)

def LJ_e(s: Nat, i: Nat, j: Nat) -> Real:
    return LJ_h(s, Lls(s, i), Bls(s, j))

@table(nL(0), nM(0))
def LJ_0(i: Nat, j: Nat) -> Real:
    return LJ_e(0, i, j)

@table(nL(1), nM(1))
def LJ_1(i: Nat, j: Nat) -> Real:
    return LJ_e(1, i, j)

@table(nL(2), nM(2))
def LJ_2(i: Nat, j: Nat) -> Real:
    return LJ_e(2, i, j)

@table(nL(3), nM(3))
def LJ_3(i: Nat, j: Nat) -> Real:
    return LJ_e(3, i, j)

def LJ(s: Nat, i: Nat, j: Nat) -> Real:
    return LJ_0(i, j) if s == 0 else LJ_1(i, j) if s == 1 else LJ_2(i, j) if s == 2 else LJ_3(i, j) if s == 3 else LJ_e(s, i, j)

@table(Ln(), Ln(), 4)
def LLJ_r(o: Nat, p: Nat, k: Nat) -> Real:
    return sum(sum(fJ(Lw(o, t), La(o, t), Lx(o, t), Ly(o, t), Lz(o, t), Lw(p, u), La(p, u), sx(k) * Lx(p, u), sx(k // 2) * Ly(p, u), Lz(p, u)) for u in range(1)) for t in range(1)) if p <= o and red(Lfx(o) * Lfx(p), Lfy(o) * Lfy(p), k) == k else 0

def LLJ_g(s: Nat, o: Nat, p: Nat) -> Real:
    return 4 * sum(ch(s, k) * LLJ_r(o, p, red(Lfx(o) * Lfx(p), Lfy(o) * Lfy(p), k)) for k in range(4))

def LLJ_h(s: Nat, o: Nat, p: Nat) -> Real:
    return LLJ_g(s, o, p) if p <= o else LLJ_g(s, p, o)

def LLJ(s: Nat, i: Nat, j: Nat) -> Real:
    return LLJ_h(s, Lls(s, i), Lls(s, j))

def LP_e(s: Nat, i: Nat, j: Nat) -> Real:
    return sum(LL(s, i, k3_) * XT(s, j, k3_) for k3_ in range(nX(s)))

@table((nX(0) + n2(0)), nM(0))
def LP_0(i: Nat, j: Nat) -> Real:
    return sum((LL_0(i, k3_) * XT_0(j, k3_) for k3_ in range(nX(0))))

@table((nX(1) + n2(1)), nM(1))
def LP_1(i: Nat, j: Nat) -> Real:
    return sum((LL_1(i, k3_) * XT_1(j, k3_) for k3_ in range(nX(1))))

@table((nX(2) + n2(2)), nM(2))
def LP_2(i: Nat, j: Nat) -> Real:
    return sum((LL_2(i, k3_) * XT_2(j, k3_) for k3_ in range(nX(2))))

@table((nX(3) + n2(3)), nM(3))
def LP_3(i: Nat, j: Nat) -> Real:
    return LP_e(3, i, j)

def LP(s: Nat, i: Nat, j: Nat) -> Real:
    return LP_0(i, j) if s == 0 else LP_1(i, j) if s == 1 else LP_2(i, j) if s == 2 else LP_3(i, j) if s == 3 else LP_e(s, i, j)

def WP_e(A: Nat, s: Nat, i: Nat, j: Nat) -> Real:
    return sum(WW(A, s, i, k4_) * XT(s, j, k4_) for k4_ in range(nX(s)))

@table(5, (nX(0) + n2(0)), nM(0))
def WP_0(A: Nat, i: Nat, j: Nat) -> Real:
    return sum((WW_0(A, i, k4_) * XT_0(j, k4_) for k4_ in range(nX(0))))

@table(5, (nX(1) + n2(1)), nM(1))
def WP_1(A: Nat, i: Nat, j: Nat) -> Real:
    return sum((WW_1(A, i, k4_) * XT_1(j, k4_) for k4_ in range(nX(1))))

@table(5, (nX(2) + n2(2)), nM(2))
def WP_2(A: Nat, i: Nat, j: Nat) -> Real:
    return sum((WW_2(A, i, k4_) * XT_2(j, k4_) for k4_ in range(nX(2))))

@table(5, (nX(3) + n2(3)), nM(3))
def WP_3(A: Nat, i: Nat, j: Nat) -> Real:
    return WP_e(A, 3, i, j)

def WP(A: Nat, s: Nat, i: Nat, j: Nat) -> Real:
    return WP_0(A, i, j) if s == 0 else WP_1(A, i, j) if s == 1 else WP_2(A, i, j) if s == 2 else WP_3(A, i, j) if s == 3 else WP_e(A, s, i, j)

def VP_e(s: Nat, i: Nat, j: Nat) -> Real:
    return sum(WV(s, i, k5_) * XT(s, j, k5_) for k5_ in range(nX(s)))

@table((nX(0) + n2(0)), nM(0))
def VP_0(i: Nat, j: Nat) -> Real:
    return sum((WV_0(i, k5_) * XT_0(j, k5_) for k5_ in range(nX(0))))

@table((nX(1) + n2(1)), nM(1))
def VP_1(i: Nat, j: Nat) -> Real:
    return sum((WV_1(i, k5_) * XT_1(j, k5_) for k5_ in range(nX(1))))

@table((nX(2) + n2(2)), nM(2))
def VP_2(i: Nat, j: Nat) -> Real:
    return sum((WV_2(i, k5_) * XT_2(j, k5_) for k5_ in range(nX(2))))

@table((nX(3) + n2(3)), nM(3))
def VP_3(i: Nat, j: Nat) -> Real:
    return VP_e(3, i, j)

def VP(s: Nat, i: Nat, j: Nat) -> Real:
    return VP_0(i, j) if s == 0 else VP_1(i, j) if s == 1 else VP_2(i, j) if s == 2 else VP_3(i, j) if s == 3 else VP_e(s, i, j)

def WQ_e(s: Nat, i: Nat, j: Nat) -> Real:
    return sum(WB(s, i, k6_) * XT(sw(s), j, k6_) for k6_ in range(nX(sw(s))))

@table((nX(0) + n2(0)), nM(sw(0)))
def WQ_0(i: Nat, j: Nat) -> Real:
    return sum((WB_0(i, k6_) * XT(sw(0), j, k6_) for k6_ in range(nX(sw(0)))))

@table((nX(1) + n2(1)), nM(sw(1)))
def WQ_1(i: Nat, j: Nat) -> Real:
    return sum((WB_1(i, k6_) * XT(sw(1), j, k6_) for k6_ in range(nX(sw(1)))))

@table((nX(2) + n2(2)), nM(sw(2)))
def WQ_2(i: Nat, j: Nat) -> Real:
    return sum((WB_2(i, k6_) * XT(sw(2), j, k6_) for k6_ in range(nX(sw(2)))))

@table((nX(3) + n2(3)), nM(sw(3)))
def WQ_3(i: Nat, j: Nat) -> Real:
    return WQ_e(3, i, j)

def WQ(s: Nat, i: Nat, j: Nat) -> Real:
    return WQ_0(i, j) if s == 0 else WQ_1(i, j) if s == 1 else WQ_2(i, j) if s == 2 else WQ_3(i, j) if s == 3 else WQ_e(s, i, j)

def SLP_e(s: Nat, i: Nat, j: Nat) -> Real:
    return sum(LP(s, i, k7_) * BS(s, j, k7_) for k7_ in range(nM(s)))

@table((nX(0) + n2(0)), nM(0))
def SLP_0(i: Nat, j: Nat) -> Real:
    return sum((LP_0(i, k7_) * BS_0(j, k7_) for k7_ in range(nM(0))))

@table((nX(1) + n2(1)), nM(1))
def SLP_1(i: Nat, j: Nat) -> Real:
    return sum((LP_1(i, k7_) * BS_1(j, k7_) for k7_ in range(nM(1))))

@table((nX(2) + n2(2)), nM(2))
def SLP_2(i: Nat, j: Nat) -> Real:
    return sum((LP_2(i, k7_) * BS_2(j, k7_) for k7_ in range(nM(2))))

@table((nX(3) + n2(3)), nM(3))
def SLP_3(i: Nat, j: Nat) -> Real:
    return SLP_e(3, i, j)

def SLP(s: Nat, i: Nat, j: Nat) -> Real:
    return SLP_0(i, j) if s == 0 else SLP_1(i, j) if s == 1 else SLP_2(i, j) if s == 2 else SLP_3(i, j) if s == 3 else SLP_e(s, i, j)

def MV_e(s: Nat, i: Nat, j: Nat) -> Real:
    return (((sum((cV(A) * BV(A, s, i, j)) for A in range(5)) - BG(s, i, j)) + (MU0 * BS(s, i, j))) + (iEV * BH(s, i, j)))

@table(nM(0), nM(0))
def MV_0(i: Nat, j: Nat) -> Real:
    return sum((cV(A) * BV(A, 0, i, j) for A in range(5))) - BG_0(i, j) + MU0 * BS_0(i, j) + iEV * BH(0, i, j)

@table(nM(1), nM(1))
def MV_1(i: Nat, j: Nat) -> Real:
    return sum((cV(A) * BV(A, 1, i, j) for A in range(5))) - BG_1(i, j) + MU0 * BS_1(i, j) + iEV * BH(1, i, j)

@table(nM(2), nM(2))
def MV_2(i: Nat, j: Nat) -> Real:
    return sum((cV(A) * BV(A, 2, i, j) for A in range(5))) - BG_2(i, j) + MU0 * BS_2(i, j) + iEV * BH(2, i, j)

@table(nM(3), nM(3))
def MV_3(i: Nat, j: Nat) -> Real:
    return MV_e(3, i, j)

def MV(s: Nat, i: Nat, j: Nat) -> Real:
    return MV_0(i, j) if s == 0 else MV_1(i, j) if s == 1 else MV_2(i, j) if s == 2 else MV_3(i, j) if s == 3 else MV_e(s, i, j)

def YP_e(s: Nat, i: Nat, j: Nat) -> Real:
    return ((((MU0 * LP(s, i, j)) - VP(s, i, j)) + sum((cN(A) * WP(A, s, i, j)) for A in range(5))) + sum(YY(s, i, k8_) * XP(s, k8_, j) for k8_ in range(n2(s))))

@table((nX(0) + n2(0)), nM(0))
def YP_0(i: Nat, j: Nat) -> Real:
    return MU0 * LP_0(i, j) - VP_0(i, j) + sum((cN(A) * WP_0(A, i, j) for A in range(5))) + sum((YY_0(i, k8_) * XP_0(k8_, j) for k8_ in range(n2(0))))

@table((nX(1) + n2(1)), nM(1))
def YP_1(i: Nat, j: Nat) -> Real:
    return MU0 * LP_1(i, j) - VP_1(i, j) + sum((cN(A) * WP_1(A, i, j) for A in range(5))) + sum((YY_1(i, k8_) * XP_1(k8_, j) for k8_ in range(n2(1))))

@table((nX(2) + n2(2)), nM(2))
def YP_2(i: Nat, j: Nat) -> Real:
    return MU0 * LP_2(i, j) - VP_2(i, j) + sum((cN(A) * WP_2(A, i, j) for A in range(5))) + sum((YY_2(i, k8_) * XP_2(k8_, j) for k8_ in range(n2(2))))

@table((nX(3) + n2(3)), nM(3))
def YP_3(i: Nat, j: Nat) -> Real:
    return YP_e(3, i, j)

def YP(s: Nat, i: Nat, j: Nat) -> Real:
    return YP_0(i, j) if s == 0 else YP_1(i, j) if s == 1 else YP_2(i, j) if s == 2 else YP_3(i, j) if s == 3 else YP_e(s, i, j)

def SX_e(s: Nat, i: Nat, j: Nat) -> Real:
    return sum(XI(s, i, k9_) * BS(s, j, k9_) for k9_ in range(nM(s)))

@table(nX(0), nM(0))
def SX_0(i: Nat, j: Nat) -> Real:
    return sum((XI_0(i, k9_) * BS_0(j, k9_) for k9_ in range(nM(0))))

@table(nX(1), nM(1))
def SX_1(i: Nat, j: Nat) -> Real:
    return sum((XI_1(i, k9_) * BS_1(j, k9_) for k9_ in range(nM(1))))

@table(nX(2), nM(2))
def SX_2(i: Nat, j: Nat) -> Real:
    return sum((XI_2(i, k9_) * BS_2(j, k9_) for k9_ in range(nM(2))))

@table(nX(3), nM(3))
def SX_3(i: Nat, j: Nat) -> Real:
    return SX_e(3, i, j)

def SX(s: Nat, i: Nat, j: Nat) -> Real:
    return SX_0(i, j) if s == 0 else SX_1(i, j) if s == 1 else SX_2(i, j) if s == 2 else SX_3(i, j) if s == 3 else SX_e(s, i, j)

def EY_e(s: Nat, i: Nat, j: Nat) -> Real:
    return sum(YP(s, i, k10_) * SX(s, j, k10_) for k10_ in range(nM(s)))

@table((nX(0) + n2(0)), nX(0))
def EY_0(i: Nat, j: Nat) -> Real:
    return sum((YP_0(i, k10_) * SX_0(j, k10_) for k10_ in range(nM(0))))

@table((nX(1) + n2(1)), nX(1))
def EY_1(i: Nat, j: Nat) -> Real:
    return sum((YP_1(i, k10_) * SX_1(j, k10_) for k10_ in range(nM(1))))

@table((nX(2) + n2(2)), nX(2))
def EY_2(i: Nat, j: Nat) -> Real:
    return sum((YP_2(i, k10_) * SX_2(j, k10_) for k10_ in range(nM(2))))

@table((nX(3) + n2(3)), nX(3))
def EY_3(i: Nat, j: Nat) -> Real:
    return EY_e(3, i, j)

def EY(s: Nat, i: Nat, j: Nat) -> Real:
    return EY_0(i, j) if s == 0 else EY_1(i, j) if s == 1 else EY_2(i, j) if s == 2 else EY_3(i, j) if s == 3 else EY_e(s, i, j)

def SG_e(s: Nat, i: Nat, j: Nat) -> Real:
    return ((mI(s, i, j) if i < nX(s) else mO(s, (i - nX(s)), j)) - LL(s, i, j))

@table((nX(0) + n2(0)), nX(0))
def SG_0(i: Nat, j: Nat) -> Real:
    return SG_e(0, i, j)

@table((nX(1) + n2(1)), nX(1))
def SG_1(i: Nat, j: Nat) -> Real:
    return SG_e(1, i, j)

@table((nX(2) + n2(2)), nX(2))
def SG_2(i: Nat, j: Nat) -> Real:
    return SG_e(2, i, j)

@table((nX(3) + n2(3)), nX(3))
def SG_3(i: Nat, j: Nat) -> Real:
    return SG_e(3, i, j)

def SG(s: Nat, i: Nat, j: Nat) -> Real:
    return SG_0(i, j) if s == 0 else SG_1(i, j) if s == 1 else SG_2(i, j) if s == 2 else SG_3(i, j) if s == 3 else SG_e(s, i, j)

def SC_e(s: Nat, i: Nat, j: Nat) -> Real:
    return sum(XP(s, i, k11_) * BS(s, j, k11_) for k11_ in range(nM(s)))

@table(n2(0), nM(0))
def SC_0(i: Nat, j: Nat) -> Real:
    return sum((XP_0(i, k11_) * BS_0(j, k11_) for k11_ in range(nM(0))))

@table(n2(1), nM(1))
def SC_1(i: Nat, j: Nat) -> Real:
    return sum((XP_1(i, k11_) * BS_1(j, k11_) for k11_ in range(nM(1))))

@table(n2(2), nM(2))
def SC_2(i: Nat, j: Nat) -> Real:
    return sum((XP_2(i, k11_) * BS_2(j, k11_) for k11_ in range(nM(2))))

@table(n2(3), nM(3))
def SC_3(i: Nat, j: Nat) -> Real:
    return SC_e(3, i, j)

def SC(s: Nat, i: Nat, j: Nat) -> Real:
    return SC_0(i, j) if s == 0 else SC_1(i, j) if s == 1 else SC_2(i, j) if s == 2 else SC_3(i, j) if s == 3 else SC_e(s, i, j)

def oT1_e(s: Nat, i: Nat, j: Nat) -> Real:
    return sum(LP(s, i, k12_) * MV(s, j, k12_) for k12_ in range(nM(s)))

@table((nX(0) + n2(0)), nM(0))
def oT1_0(i: Nat, j: Nat) -> Real:
    return sum((LP_0(i, k12_) * MV_0(j, k12_) for k12_ in range(nM(0))))

@table((nX(1) + n2(1)), nM(1))
def oT1_1(i: Nat, j: Nat) -> Real:
    return sum((LP_1(i, k12_) * MV_1(j, k12_) for k12_ in range(nM(1))))

@table((nX(2) + n2(2)), nM(2))
def oT1_2(i: Nat, j: Nat) -> Real:
    return sum((LP_2(i, k12_) * MV_2(j, k12_) for k12_ in range(nM(2))))

@table((nX(3) + n2(3)), nM(3))
def oT1_3(i: Nat, j: Nat) -> Real:
    return oT1_e(3, i, j)

def oT1(s: Nat, i: Nat, j: Nat) -> Real:
    return oT1_0(i, j) if s == 0 else oT1_1(i, j) if s == 1 else oT1_2(i, j) if s == 2 else oT1_3(i, j) if s == 3 else oT1_e(s, i, j)

def oT2_e(A: Nat, s: Nat, i: Nat, j: Nat) -> Real:
    return (sum(WP(A, s, i, k13_) * BR(A, s, j, k13_) for k13_ in range(nM(s))) - (2 * SLP(s, i, j)))

@table(5, (nX(0) + n2(0)), nM(0))
def oT2_0(A: Nat, i: Nat, j: Nat) -> Real:
    return sum((WP_0(A, i, k13_) * BR_0(A, j, k13_) for k13_ in range(nM(0)))) - 2 * SLP_0(i, j)

@table(5, (nX(1) + n2(1)), nM(1))
def oT2_1(A: Nat, i: Nat, j: Nat) -> Real:
    return sum((WP_1(A, i, k13_) * BR_1(A, j, k13_) for k13_ in range(nM(1)))) - 2 * SLP_1(i, j)

@table(5, (nX(2) + n2(2)), nM(2))
def oT2_2(A: Nat, i: Nat, j: Nat) -> Real:
    return sum((WP_2(A, i, k13_) * BR_2(A, j, k13_) for k13_ in range(nM(2)))) - 2 * SLP_2(i, j)

@table(5, (nX(3) + n2(3)), nM(3))
def oT2_3(A: Nat, i: Nat, j: Nat) -> Real:
    return oT2_e(A, 3, i, j)

def oT2(A: Nat, s: Nat, i: Nat, j: Nat) -> Real:
    return oT2_0(A, i, j) if s == 0 else oT2_1(A, i, j) if s == 1 else oT2_2(A, i, j) if s == 2 else oT2_3(A, i, j) if s == 3 else oT2_e(A, s, i, j)

def oT3_e(s: Nat, i: Nat, j: Nat) -> Real:
    return (sum(WQ(s, i, k14_) * BR(4, sw(s), j, k14_) for k14_ in range(nM(sw(s)))) + (2 * sum(WP(4, s, i, k15_) * BQ(s, j, k15_) for k15_ in range(nM(s)))))

@table((nX(0) + n2(0)), nM(sw(0)))
def oT3_0(i: Nat, j: Nat) -> Real:
    return sum((WQ_0(i, k14_) * BR(4, sw(0), j, k14_) for k14_ in range(nM(sw(0))))) + 2 * sum((WP_0(4, i, k15_) * BQ_0(j, k15_) for k15_ in range(nM(0))))

@table((nX(1) + n2(1)), nM(sw(1)))
def oT3_1(i: Nat, j: Nat) -> Real:
    return sum((WQ_1(i, k14_) * BR(4, sw(1), j, k14_) for k14_ in range(nM(sw(1))))) + 2 * sum((WP_1(4, i, k15_) * BQ_1(j, k15_) for k15_ in range(nM(1))))

@table((nX(2) + n2(2)), nM(sw(2)))
def oT3_2(i: Nat, j: Nat) -> Real:
    return sum((WQ_2(i, k14_) * BR(4, sw(2), j, k14_) for k14_ in range(nM(sw(2))))) + 2 * sum((WP_2(4, i, k15_) * BQ_2(j, k15_) for k15_ in range(nM(2))))

@table((nX(3) + n2(3)), nM(sw(3)))
def oT3_3(i: Nat, j: Nat) -> Real:
    return oT3_e(3, i, j)

def oT3(s: Nat, i: Nat, j: Nat) -> Real:
    return oT3_0(i, j) if s == 0 else oT3_1(i, j) if s == 1 else oT3_2(i, j) if s == 2 else oT3_3(i, j) if s == 3 else oT3_e(s, i, j)

def oT4_e(s: Nat, i: Nat, j: Nat) -> Real:
    return (sum(VP(s, i, k16_) * BS(s, j, k16_) for k16_ in range(nM(s))) - (2 * sum(LP(s, i, k17_) * BG(s, j, k17_) for k17_ in range(nM(s)))))

@table((nX(0) + n2(0)), nM(0))
def oT4_0(i: Nat, j: Nat) -> Real:
    return sum((VP_0(i, k16_) * BS_0(j, k16_) for k16_ in range(nM(0)))) - 2 * sum((LP_0(i, k17_) * BG_0(j, k17_) for k17_ in range(nM(0))))

@table((nX(1) + n2(1)), nM(1))
def oT4_1(i: Nat, j: Nat) -> Real:
    return sum((VP_1(i, k16_) * BS_1(j, k16_) for k16_ in range(nM(1)))) - 2 * sum((LP_1(i, k17_) * BG_1(j, k17_) for k17_ in range(nM(1))))

@table((nX(2) + n2(2)), nM(2))
def oT4_2(i: Nat, j: Nat) -> Real:
    return sum((VP_2(i, k16_) * BS_2(j, k16_) for k16_ in range(nM(2)))) - 2 * sum((LP_2(i, k17_) * BG_2(j, k17_) for k17_ in range(nM(2))))

@table((nX(3) + n2(3)), nM(3))
def oT4_3(i: Nat, j: Nat) -> Real:
    return oT4_e(3, i, j)

def oT4(s: Nat, i: Nat, j: Nat) -> Real:
    return oT4_0(i, j) if s == 0 else oT4_1(i, j) if s == 1 else oT4_2(i, j) if s == 2 else oT4_3(i, j) if s == 3 else oT4_e(s, i, j)

def oT5_e(s: Nat, i: Nat, j: Nat) -> Real:
    return sum(YP(s, i, k18_) * BJ(s, j, k18_) for k18_ in range(nM(s)))

@table((nX(0) + n2(0)), nM(0))
def oT5_0(i: Nat, j: Nat) -> Real:
    return sum((YP_0(i, k18_) * BJ_0(j, k18_) for k18_ in range(nM(0))))

@table((nX(1) + n2(1)), nM(1))
def oT5_1(i: Nat, j: Nat) -> Real:
    return sum((YP_1(i, k18_) * BJ_1(j, k18_) for k18_ in range(nM(1))))

@table((nX(2) + n2(2)), nM(2))
def oT5_2(i: Nat, j: Nat) -> Real:
    return sum((YP_2(i, k18_) * BJ_2(j, k18_) for k18_ in range(nM(2))))

@table((nX(3) + n2(3)), nM(3))
def oT5_3(i: Nat, j: Nat) -> Real:
    return oT5_e(3, i, j)

def oT5(s: Nat, i: Nat, j: Nat) -> Real:
    return oT5_0(i, j) if s == 0 else oT5_1(i, j) if s == 1 else oT5_2(i, j) if s == 2 else oT5_3(i, j) if s == 3 else oT5_e(s, i, j)

def oT6_e(s: Nat, i: Nat, j: Nat) -> Real:
    return sum(LP(s, i, k19_) * SC(s, j, k19_) for k19_ in range(nM(s)))

@table((nX(0) + n2(0)), n2(0))
def oT6_0(i: Nat, j: Nat) -> Real:
    return sum((LP_0(i, k19_) * SC_0(j, k19_) for k19_ in range(nM(0))))

@table((nX(1) + n2(1)), n2(1))
def oT6_1(i: Nat, j: Nat) -> Real:
    return sum((LP_1(i, k19_) * SC_1(j, k19_) for k19_ in range(nM(1))))

@table((nX(2) + n2(2)), n2(2))
def oT6_2(i: Nat, j: Nat) -> Real:
    return sum((LP_2(i, k19_) * SC_2(j, k19_) for k19_ in range(nM(2))))

@table((nX(3) + n2(3)), n2(3))
def oT6_3(i: Nat, j: Nat) -> Real:
    return oT6_e(3, i, j)

def oT6(s: Nat, i: Nat, j: Nat) -> Real:
    return oT6_0(i, j) if s == 0 else oT6_1(i, j) if s == 1 else oT6_2(i, j) if s == 2 else oT6_3(i, j) if s == 3 else oT6_e(s, i, j)

def oT7_e(s: Nat, i: Nat, j: Nat) -> Real:
    return ((TH * SG(s, i, j)) + (2 * EY(s, i, j)))

@table((nX(0) + n2(0)), nX(0))
def oT7_0(i: Nat, j: Nat) -> Real:
    return oT7_e(0, i, j)

@table((nX(1) + n2(1)), nX(1))
def oT7_1(i: Nat, j: Nat) -> Real:
    return oT7_e(1, i, j)

@table((nX(2) + n2(2)), nX(2))
def oT7_2(i: Nat, j: Nat) -> Real:
    return oT7_e(2, i, j)

@table((nX(3) + n2(3)), nX(3))
def oT7_3(i: Nat, j: Nat) -> Real:
    return oT7_e(3, i, j)

def oT7(s: Nat, i: Nat, j: Nat) -> Real:
    return oT7_0(i, j) if s == 0 else oT7_1(i, j) if s == 1 else oT7_2(i, j) if s == 2 else oT7_3(i, j) if s == 3 else oT7_e(s, i, j)

def oT8_e(s: Nat, i: Nat, j: Nat) -> Real:
    return ((iTJ * EY(s, i, j)) - SG(s, i, j))

@table((nX(0) + n2(0)), nX(0))
def oT8_0(i: Nat, j: Nat) -> Real:
    return oT8_e(0, i, j)

@table((nX(1) + n2(1)), nX(1))
def oT8_1(i: Nat, j: Nat) -> Real:
    return oT8_e(1, i, j)

@table((nX(2) + n2(2)), nX(2))
def oT8_2(i: Nat, j: Nat) -> Real:
    return oT8_e(2, i, j)

@table((nX(3) + n2(3)), nX(3))
def oT8_3(i: Nat, j: Nat) -> Real:
    return oT8_e(3, i, j)

def oT8(s: Nat, i: Nat, j: Nat) -> Real:
    return oT8_0(i, j) if s == 0 else oT8_1(i, j) if s == 1 else oT8_2(i, j) if s == 2 else oT8_3(i, j) if s == 3 else oT8_e(s, i, j)

def QZ(s: Nat, i: Nat, j: Nat) -> Real:
    return ((((((((((mI(s, i, j) if i < nX(s) else mO(s, (i - nX(s)), j)) if j < nX(s) else ((2 * YY(s, i, (j - nX(s)))) - (mO(s, i, (j - nX(s))) if i < nX(s) else AM(s, (i - nX(s)), (j - nX(s)))))) - sum(SG(s, i, k20_) * oT7(s, j, k20_) for k20_ in range(nX(s)))) + (iTJ * sum(EY(s, i, k21_) * EY(s, j, k21_) for k21_ in range(nX(s))))) - sum(LP(s, i, k22_) * oT1(s, j, k22_) for k22_ in range(nM(s)))) - sum((cE(A) * sum(WP(A, s, i, k23_) * oT2(A, s, j, k23_) for k23_ in range(nM(s)))) for A in range(5))) - (cE(4) * sum(WQ(s, i, k24_) * oT3(s, j, k24_) for k24_ in range(nM(sw(s)))))) - (iEV * sum(VP(s, i, k25_) * oT4(s, j, k25_) for k25_ in range(nM(s))))) - (iTJ * sum(YP(s, i, k26_) * oT5(s, j, k26_) for k26_ in range(nM(s))))) - (2 * sum(YY(s, i, k27_) * oT6(s, j, k27_) for k27_ in range(n2(s)))))

def EW_e(s: Nat, i: Nat, j: Nat) -> Real:
    return sum(LS(s, i, k28_) * XI(s, j, k28_) for k28_ in range(nM(s)))

@table(nL(0), nX(0))
def EW_0(i: Nat, j: Nat) -> Real:
    return sum((LS_0(i, k28_) * XI_0(j, k28_) for k28_ in range(nM(0))))

@table(nL(1), nX(1))
def EW_1(i: Nat, j: Nat) -> Real:
    return sum((LS_1(i, k28_) * XI_1(j, k28_) for k28_ in range(nM(1))))

@table(nL(2), nX(2))
def EW_2(i: Nat, j: Nat) -> Real:
    return sum((LS_2(i, k28_) * XI_2(j, k28_) for k28_ in range(nM(2))))

@table(nL(3), nX(3))
def EW_3(i: Nat, j: Nat) -> Real:
    return EW_e(3, i, j)

def EW(s: Nat, i: Nat, j: Nat) -> Real:
    return EW_0(i, j) if s == 0 else EW_1(i, j) if s == 1 else EW_2(i, j) if s == 2 else EW_3(i, j) if s == 3 else EW_e(s, i, j)

def QL(s: Nat, i: Nat, j: Nat) -> Real:
    return (sum(EW(s, i, k29_) * oT8(s, j, k29_) for k29_ in range(nX(s))) - (iTJ * sum(LJ(s, i, k30_) * YP(s, j, k30_) for k30_ in range(nM(s)))))

def QLL(s: Nat, i: Nat, j: Nat) -> Real:
    return (mI(s, i, j) + (iTJ * (sum(EW(s, i, k31_) * EW(s, j, k31_) for k31_ in range(nX(s))) - LLJ(s, i, j))))

def CT_e(s: Nat, i: Nat, j: Nat) -> Real:
    return (CX(s, j, i) if i < nX(s) else CB(s, j, (i - nX(s))))

@table((nX(0) + n2(0)), (nX(0) + n2(0)))
def CT_0(i: Nat, j: Nat) -> Real:
    return CT_e(0, i, j)

@table((nX(1) + n2(1)), (nX(1) + n2(1)))
def CT_1(i: Nat, j: Nat) -> Real:
    return CT_e(1, i, j)

@table((nX(2) + n2(2)), (nX(2) + n2(2)))
def CT_2(i: Nat, j: Nat) -> Real:
    return CT_e(2, i, j)

@table((nX(3) + n2(3)), (nX(3) + n2(3)))
def CT_3(i: Nat, j: Nat) -> Real:
    return CT_e(3, i, j)

def CT(s: Nat, i: Nat, j: Nat) -> Real:
    return CT_0(i, j) if s == 0 else CT_1(i, j) if s == 1 else CT_2(i, j) if s == 2 else CT_3(i, j) if s == 3 else CT_e(s, i, j)

assert all(psd((((nX(s) + n2(s)) + nL(s)) + (nX(s) + n2(s))), lambda i, j: ((((QZ(s, i, j) if j < (nX(s) + n2(s)) else mO(s, i, (j - (nX(s) + n2(s))))) if i < (nX(s) + n2(s)) else ((2 * QL(s, (i - (nX(s) + n2(s))), j)) if j < (nX(s) + n2(s)) else QLL(s, (i - (nX(s) + n2(s))), (j - (nX(s) + n2(s)))))) if j < ((nX(s) + n2(s)) + nL(s)) else mO(s, i, (j - ((nX(s) + n2(s)) + nL(s))))) if i < ((nX(s) + n2(s)) + nL(s)) else (((mO(s, (i - ((nX(s) + n2(s)) + nL(s))), j) - (2 * mI(s, (i - ((nX(s) + n2(s)) + nL(s))), j))) if j < (nX(s) + n2(s)) else mO(s, (i - ((nX(s) + n2(s)) + nL(s))), (j - (nX(s) + n2(s))))) if j < ((nX(s) + n2(s)) + nL(s)) else sum(CT(s, (i - ((nX(s) + n2(s)) + nL(s))), k32_) * CT(s, (j - ((nX(s) + n2(s)) + nL(s))), k32_) for k32_ in range((nX(s) + n2(s))))))) for s in range(4))

def DA_0(A: Nat, i: Nat, j: Nat) -> Real: ...

def DA_1(A: Nat, i: Nat, j: Nat) -> Real: ...

def DA_2(A: Nat, i: Nat, j: Nat) -> Real: ...

def DA_3(A: Nat, i: Nat, j: Nat) -> Real: ...

def DA(A: Nat, s: Nat, i: Nat, j: Nat) -> Real:
    return DA_0(A, i, j) if s == 0 else DA_1(A, i, j) if s == 1 else DA_2(A, i, j) if s == 2 else DA_3(A, i, j)

def EA_0(A: Nat, i: Nat, j: Nat) -> Real: ...

def EA_1(A: Nat, i: Nat, j: Nat) -> Real: ...

def EA_2(A: Nat, i: Nat, j: Nat) -> Real: ...

def EA_3(A: Nat, i: Nat, j: Nat) -> Real: ...

def EA(A: Nat, s: Nat, i: Nat, j: Nat) -> Real:
    return EA_0(A, i, j) if s == 0 else EA_1(A, i, j) if s == 1 else EA_2(A, i, j) if s == 2 else EA_3(A, i, j)

def tco(A: Nat, q: Nat) -> Real: ...

def KX_e(A: Nat, s: Nat, i: Nat, j: Nat) -> Real:
    return sum(KS(A, s, i, k1_) * BC(s, j, k1_) for k1_ in range(nB(s)))

@table(3, nM(0), n2(0))
def KX_0(A: Nat, i: Nat, j: Nat) -> Real:
    return sum((KS_0(A, i, k1_) * BC_0(j, k1_) for k1_ in range(nB(0))))

@table(3, nM(1), n2(1))
def KX_1(A: Nat, i: Nat, j: Nat) -> Real:
    return sum((KS_1(A, i, k1_) * BC_1(j, k1_) for k1_ in range(nB(1))))

@table(3, nM(2), n2(2))
def KX_2(A: Nat, i: Nat, j: Nat) -> Real:
    return sum((KS_2(A, i, k1_) * BC_2(j, k1_) for k1_ in range(nB(2))))

@table(3, nM(3), n2(3))
def KX_3(A: Nat, i: Nat, j: Nat) -> Real:
    return KX_e(A, 3, i, j)

def KX(A: Nat, s: Nat, i: Nat, j: Nat) -> Real:
    return KX_0(A, i, j) if s == 0 else KX_1(A, i, j) if s == 1 else KX_2(A, i, j) if s == 2 else KX_3(A, i, j) if s == 3 else KX_e(A, s, i, j)

def DS_e(A: Nat, s: Nat, i: Nat, j: Nat) -> Real:
    return sum(DA(A, s, i, k2_) * BS(s, k2_, j) for k2_ in range(nM(s)))

@table(3, n2(0), nM(0))
def DS_0(A: Nat, i: Nat, j: Nat) -> Real:
    return sum((DA_0(A, i, k2_) * BS_0(k2_, j) for k2_ in range(nM(0))))

@table(3, n2(1), nM(1))
def DS_1(A: Nat, i: Nat, j: Nat) -> Real:
    return sum((DA_1(A, i, k2_) * BS_1(k2_, j) for k2_ in range(nM(1))))

@table(3, n2(2), nM(2))
def DS_2(A: Nat, i: Nat, j: Nat) -> Real:
    return sum((DA_2(A, i, k2_) * BS_2(k2_, j) for k2_ in range(nM(2))))

@table(3, n2(3), nM(3))
def DS_3(A: Nat, i: Nat, j: Nat) -> Real:
    return DS_e(A, 3, i, j)

def DS(A: Nat, s: Nat, i: Nat, j: Nat) -> Real:
    return DS_0(A, i, j) if s == 0 else DS_1(A, i, j) if s == 1 else DS_2(A, i, j) if s == 2 else DS_3(A, i, j) if s == 3 else DS_e(A, s, i, j)

def DX_e(A: Nat, s: Nat, i: Nat, j: Nat) -> Real:
    return sum(DS(A, s, i, k3_) * BC(s, j, k3_) for k3_ in range(nB(s)))

@table(3, n2(0), n2(0))
def DX_0(A: Nat, i: Nat, j: Nat) -> Real:
    return sum((DS_0(A, i, k3_) * BC_0(j, k3_) for k3_ in range(nB(0))))

@table(3, n2(1), n2(1))
def DX_1(A: Nat, i: Nat, j: Nat) -> Real:
    return sum((DS_1(A, i, k3_) * BC_1(j, k3_) for k3_ in range(nB(1))))

@table(3, n2(2), n2(2))
def DX_2(A: Nat, i: Nat, j: Nat) -> Real:
    return sum((DS_2(A, i, k3_) * BC_2(j, k3_) for k3_ in range(nB(2))))

@table(3, n2(3), n2(3))
def DX_3(A: Nat, i: Nat, j: Nat) -> Real:
    return DX_e(A, 3, i, j)

def DX(A: Nat, s: Nat, i: Nat, j: Nat) -> Real:
    return DX_0(A, i, j) if s == 0 else DX_1(A, i, j) if s == 1 else DX_2(A, i, j) if s == 2 else DX_3(A, i, j) if s == 3 else DX_e(A, s, i, j)

def GC_e(A: Nat, s: Nat, i: Nat, j: Nat) -> Real:
    return ((Hf * sum(BC(s, i, k4_) * KX(A, s, k4_, j) for k4_ in range(nB(s)))) - DX(A, s, i, j))

@table(3, n2(0), n2(0))
def GC_0(A: Nat, i: Nat, j: Nat) -> Real:
    return Hf * sum((BC_0(i, k4_) * KX_0(A, k4_, j) for k4_ in range(nB(0)))) - DX_0(A, i, j)

@table(3, n2(1), n2(1))
def GC_1(A: Nat, i: Nat, j: Nat) -> Real:
    return Hf * sum((BC_1(i, k4_) * KX_1(A, k4_, j) for k4_ in range(nB(1)))) - DX_1(A, i, j)

@table(3, n2(2), n2(2))
def GC_2(A: Nat, i: Nat, j: Nat) -> Real:
    return Hf * sum((BC_2(i, k4_) * KX_2(A, k4_, j) for k4_ in range(nB(2)))) - DX_2(A, i, j)

@table(3, n2(3), n2(3))
def GC_3(A: Nat, i: Nat, j: Nat) -> Real:
    return GC_e(A, 3, i, j)

def GC(A: Nat, s: Nat, i: Nat, j: Nat) -> Real:
    return GC_0(A, i, j) if s == 0 else GC_1(A, i, j) if s == 1 else GC_2(A, i, j) if s == 2 else GC_3(A, i, j) if s == 3 else GC_e(A, s, i, j)

def RR_e(A: Nat, s: Nat, i: Nat, j: Nat) -> Real:
    return (DA(A, s, i, j) + sum(((Hf * EA(A, s, i, k5_)) + GC(A, s, k5_, i)) * XP(s, k5_, j) for k5_ in range(n2(s))))

@table(3, n2(0), nM(0))
def RR_0(A: Nat, i: Nat, j: Nat) -> Real:
    return DA_0(A, i, j) + sum(((Hf * EA_0(A, i, k5_) + GC_0(A, k5_, i)) * XP_0(k5_, j) for k5_ in range(n2(0))))

@table(3, n2(1), nM(1))
def RR_1(A: Nat, i: Nat, j: Nat) -> Real:
    return DA_1(A, i, j) + sum(((Hf * EA_1(A, i, k5_) + GC_1(A, k5_, i)) * XP_1(k5_, j) for k5_ in range(n2(1))))

@table(3, n2(2), nM(2))
def RR_2(A: Nat, i: Nat, j: Nat) -> Real:
    return DA_2(A, i, j) + sum(((Hf * EA_2(A, i, k5_) + GC_2(A, k5_, i)) * XP_2(k5_, j) for k5_ in range(n2(2))))

@table(3, n2(3), nM(3))
def RR_3(A: Nat, i: Nat, j: Nat) -> Real:
    return RR_e(A, 3, i, j)

def RR(A: Nat, s: Nat, i: Nat, j: Nat) -> Real:
    return RR_0(A, i, j) if s == 0 else RR_1(A, i, j) if s == 1 else RR_2(A, i, j) if s == 2 else RR_3(A, i, j) if s == 3 else RR_e(A, s, i, j)

def YS_e(A: Nat, s: Nat, i: Nat, j: Nat) -> Real:
    return (sum(BC(s, i, k6_) * KS(A, s, k6_, j) for k6_ in range(nB(s))) - sum(RR(A, s, i, k7_) * BS(s, k7_, j) for k7_ in range(nM(s))))

@table(3, n2(0), nM(0))
def YS_0(A: Nat, i: Nat, j: Nat) -> Real:
    return sum((BC_0(i, k6_) * KS_0(A, k6_, j) for k6_ in range(nB(0)))) - sum((RR_0(A, i, k7_) * BS_0(k7_, j) for k7_ in range(nM(0))))

@table(3, n2(1), nM(1))
def YS_1(A: Nat, i: Nat, j: Nat) -> Real:
    return sum((BC_1(i, k6_) * KS_1(A, k6_, j) for k6_ in range(nB(1)))) - sum((RR_1(A, i, k7_) * BS_1(k7_, j) for k7_ in range(nM(1))))

@table(3, n2(2), nM(2))
def YS_2(A: Nat, i: Nat, j: Nat) -> Real:
    return sum((BC_2(i, k6_) * KS_2(A, k6_, j) for k6_ in range(nB(2)))) - sum((RR_2(A, i, k7_) * BS_2(k7_, j) for k7_ in range(nM(2))))

@table(3, n2(3), nM(3))
def YS_3(A: Nat, i: Nat, j: Nat) -> Real:
    return YS_e(A, 3, i, j)

def YS(A: Nat, s: Nat, i: Nat, j: Nat) -> Real:
    return YS_0(A, i, j) if s == 0 else YS_1(A, i, j) if s == 1 else YS_2(A, i, j) if s == 2 else YS_3(A, i, j) if s == 3 else YS_e(A, s, i, j)

def YX_e(A: Nat, s: Nat, i: Nat, j: Nat) -> Real:
    return sum(YS(A, s, i, k8_) * XI(s, j, k8_) for k8_ in range(nM(s)))

@table(3, n2(0), nX(0))
def YX_0(A: Nat, i: Nat, j: Nat) -> Real:
    return sum((YS_0(A, i, k8_) * XI_0(j, k8_) for k8_ in range(nM(0))))

@table(3, n2(1), nX(1))
def YX_1(A: Nat, i: Nat, j: Nat) -> Real:
    return sum((YS_1(A, i, k8_) * XI_1(j, k8_) for k8_ in range(nM(1))))

@table(3, n2(2), nX(2))
def YX_2(A: Nat, i: Nat, j: Nat) -> Real:
    return sum((YS_2(A, i, k8_) * XI_2(j, k8_) for k8_ in range(nM(2))))

@table(3, n2(3), nX(3))
def YX_3(A: Nat, i: Nat, j: Nat) -> Real:
    return YX_e(A, 3, i, j)

def YX(A: Nat, s: Nat, i: Nat, j: Nat) -> Real:
    return YX_0(A, i, j) if s == 0 else YX_1(A, i, j) if s == 1 else YX_2(A, i, j) if s == 2 else YX_3(A, i, j) if s == 3 else YX_e(A, s, i, j)

def YC_e(A: Nat, s: Nat, i: Nat, j: Nat) -> Real:
    return sum(YX(A, s, i, k9_) * CX(s, j, k9_) for k9_ in range(nX(s)))

@table(3, n2(0), (nX(0) + n2(0)))
def YC_0(A: Nat, i: Nat, j: Nat) -> Real:
    return sum((YX_0(A, i, k9_) * CX_0(j, k9_) for k9_ in range(nX(0))))

@table(3, n2(1), (nX(1) + n2(1)))
def YC_1(A: Nat, i: Nat, j: Nat) -> Real:
    return sum((YX_1(A, i, k9_) * CX_1(j, k9_) for k9_ in range(nX(1))))

@table(3, n2(2), (nX(2) + n2(2)))
def YC_2(A: Nat, i: Nat, j: Nat) -> Real:
    return sum((YX_2(A, i, k9_) * CX_2(j, k9_) for k9_ in range(nX(2))))

@table(3, n2(3), (nX(3) + n2(3)))
def YC_3(A: Nat, i: Nat, j: Nat) -> Real:
    return YC_e(A, 3, i, j)

def YC(A: Nat, s: Nat, i: Nat, j: Nat) -> Real:
    return YC_0(A, i, j) if s == 0 else YC_1(A, i, j) if s == 1 else YC_2(A, i, j) if s == 2 else YC_3(A, i, j) if s == 3 else YC_e(A, s, i, j)

def CJ_e(A: Nat, s: Nat, i: Nat, j: Nat) -> Real:
    return sum(BC(s, i, k10_) * KJ(A, s, k10_, j) for k10_ in range(nB(s)))

@table(3, n2(0), nM(0))
def CJ_0(A: Nat, i: Nat, j: Nat) -> Real:
    return sum((BC_0(i, k10_) * KJ(A, 0, k10_, j) for k10_ in range(nB(0))))

@table(3, n2(1), nM(1))
def CJ_1(A: Nat, i: Nat, j: Nat) -> Real:
    return sum((BC_1(i, k10_) * KJ(A, 1, k10_, j) for k10_ in range(nB(1))))

@table(3, n2(2), nM(2))
def CJ_2(A: Nat, i: Nat, j: Nat) -> Real:
    return sum((BC_2(i, k10_) * KJ(A, 2, k10_, j) for k10_ in range(nB(2))))

@table(3, n2(3), nM(3))
def CJ_3(A: Nat, i: Nat, j: Nat) -> Real:
    return CJ_e(A, 3, i, j)

def CJ(A: Nat, s: Nat, i: Nat, j: Nat) -> Real:
    return CJ_0(A, i, j) if s == 0 else CJ_1(A, i, j) if s == 1 else CJ_2(A, i, j) if s == 2 else CJ_3(A, i, j) if s == 3 else CJ_e(A, s, i, j)

def YJ_e(A: Nat, s: Nat, i: Nat, j: Nat) -> Real:
    return (CJ(A, s, i, j) - sum(RR(A, s, i, k11_) * BJ(s, k11_, j) for k11_ in range(nM(s))))

@table(3, n2(0), nM(0))
def YJ_0(A: Nat, i: Nat, j: Nat) -> Real:
    return CJ_0(A, i, j) - sum((RR_0(A, i, k11_) * BJ_0(k11_, j) for k11_ in range(nM(0))))

@table(3, n2(1), nM(1))
def YJ_1(A: Nat, i: Nat, j: Nat) -> Real:
    return CJ_1(A, i, j) - sum((RR_1(A, i, k11_) * BJ_1(k11_, j) for k11_ in range(nM(1))))

@table(3, n2(2), nM(2))
def YJ_2(A: Nat, i: Nat, j: Nat) -> Real:
    return CJ_2(A, i, j) - sum((RR_2(A, i, k11_) * BJ_2(k11_, j) for k11_ in range(nM(2))))

@table(3, n2(3), nM(3))
def YJ_3(A: Nat, i: Nat, j: Nat) -> Real:
    return YJ_e(A, 3, i, j)

def YJ(A: Nat, s: Nat, i: Nat, j: Nat) -> Real:
    return YJ_0(A, i, j) if s == 0 else YJ_1(A, i, j) if s == 1 else YJ_2(A, i, j) if s == 2 else YJ_3(A, i, j) if s == 3 else YJ_e(A, s, i, j)

def TQ(A: Nat, B: Nat, s: Nat, i: Nat, j: Nat) -> Real:
    return ((iT1 * (((sum(BC(s, i, k12_) * sum(BC(s, j, k13_) * KJJ(A,B, s, k12_, k13_) for k13_ in range(nB(s))) for k12_ in range(nB(s))) - sum(RR(A, s, i, k14_) * CJ(B, s, j, k14_) for k14_ in range(nM(s)))) - sum(YJ(A, s, i, k15_) * RR(B, s, j, k15_) for k15_ in range(nM(s)))) - sum(YX(A, s, i, k16_) * YX(B, s, j, k16_) for k16_ in range(nX(s))))) + sum(YC(A, s, i, k17_) * YC(B, s, j, k17_) for k17_ in range((nX(s) + n2(s)))))

def E2_e(s: Nat, i: Nat, j: Nat) -> Real:
    return (Hf * (sum(CX(s, i, k18_) * XT(s, j, k18_) for k18_ in range(nX(s))) - sum(CB(s, i, k19_) * XP(s, k19_, j) for k19_ in range(n2(s)))))

@table((nX(0) + n2(0)), nM(0))
def E2_0(i: Nat, j: Nat) -> Real:
    return Hf * (sum((CX_0(i, k18_) * XT_0(j, k18_) for k18_ in range(nX(0)))) - sum((CB_0(i, k19_) * XP_0(k19_, j) for k19_ in range(n2(0)))))

@table((nX(1) + n2(1)), nM(1))
def E2_1(i: Nat, j: Nat) -> Real:
    return Hf * (sum((CX_1(i, k18_) * XT_1(j, k18_) for k18_ in range(nX(1)))) - sum((CB_1(i, k19_) * XP_1(k19_, j) for k19_ in range(n2(1)))))

@table((nX(2) + n2(2)), nM(2))
def E2_2(i: Nat, j: Nat) -> Real:
    return Hf * (sum((CX_2(i, k18_) * XT_2(j, k18_) for k18_ in range(nX(2)))) - sum((CB_2(i, k19_) * XP_2(k19_, j) for k19_ in range(n2(2)))))

@table((nX(3) + n2(3)), nM(3))
def E2_3(i: Nat, j: Nat) -> Real:
    return E2_e(3, i, j)

def E2(s: Nat, i: Nat, j: Nat) -> Real:
    return E2_0(i, j) if s == 0 else E2_1(i, j) if s == 1 else E2_2(i, j) if s == 2 else E2_3(i, j) if s == 3 else E2_e(s, i, j)

def E2T_e(s: Nat, i: Nat, j: Nat) -> Real:
    return E2(s, j, i)

@table(nM(0), (nX(0) + n2(0)))
def E2T_0(i: Nat, j: Nat) -> Real:
    return E2T_e(0, i, j)

@table(nM(1), (nX(1) + n2(1)))
def E2T_1(i: Nat, j: Nat) -> Real:
    return E2T_e(1, i, j)

@table(nM(2), (nX(2) + n2(2)))
def E2T_2(i: Nat, j: Nat) -> Real:
    return E2T_e(2, i, j)

@table(nM(3), (nX(3) + n2(3)))
def E2T_3(i: Nat, j: Nat) -> Real:
    return E2T_e(3, i, j)

def E2T(s: Nat, i: Nat, j: Nat) -> Real:
    return E2T_0(i, j) if s == 0 else E2T_1(i, j) if s == 1 else E2T_2(i, j) if s == 2 else E2T_3(i, j) if s == 3 else E2T_e(s, i, j)

def WK1_e(s: Nat, i: Nat, j: Nat) -> Real:
    return sum(XT(s, i, k20_) * XT(s, j, k20_) for k20_ in range(nX(s)))

@table(nM(0), nM(0))
def WK1_0(i: Nat, j: Nat) -> Real:
    return sum((XT_0(i, k20_) * XT_0(j, k20_) for k20_ in range(nX(0))))

@table(nM(1), nM(1))
def WK1_1(i: Nat, j: Nat) -> Real:
    return sum((XT_1(i, k20_) * XT_1(j, k20_) for k20_ in range(nX(1))))

@table(nM(2), nM(2))
def WK1_2(i: Nat, j: Nat) -> Real:
    return sum((XT_2(i, k20_) * XT_2(j, k20_) for k20_ in range(nX(2))))

@table(nM(3), nM(3))
def WK1_3(i: Nat, j: Nat) -> Real:
    return WK1_e(3, i, j)

def WK1(s: Nat, i: Nat, j: Nat) -> Real:
    return WK1_0(i, j) if s == 0 else WK1_1(i, j) if s == 1 else WK1_2(i, j) if s == 2 else WK1_3(i, j) if s == 3 else WK1_e(s, i, j)

def WK2_e(s: Nat, i: Nat, j: Nat) -> Real:
    return sum(E2T(s, i, k21_) * E2T(s, j, k21_) for k21_ in range((nX(s) + n2(s))))

@table(nM(0), nM(0))
def WK2_0(i: Nat, j: Nat) -> Real:
    return sum((E2T_0(i, k21_) * E2T_0(j, k21_) for k21_ in range(nX(0) + n2(0))))

@table(nM(1), nM(1))
def WK2_1(i: Nat, j: Nat) -> Real:
    return sum((E2T_1(i, k21_) * E2T_1(j, k21_) for k21_ in range(nX(1) + n2(1))))

@table(nM(2), nM(2))
def WK2_2(i: Nat, j: Nat) -> Real:
    return sum((E2T_2(i, k21_) * E2T_2(j, k21_) for k21_ in range(nX(2) + n2(2))))

@table(nM(3), nM(3))
def WK2_3(i: Nat, j: Nat) -> Real:
    return WK2_e(3, i, j)

def WK2(s: Nat, i: Nat, j: Nat) -> Real:
    return WK2_0(i, j) if s == 0 else WK2_1(i, j) if s == 1 else WK2_2(i, j) if s == 2 else WK2_3(i, j) if s == 3 else WK2_e(s, i, j)

def WK3_e(s: Nat, i: Nat, j: Nat) -> Real:
    return sum(E2T(s, i, k22_) * CB(s, k22_, j) for k22_ in range((nX(s) + n2(s))))

@table(nM(0), n2(0))
def WK3_0(i: Nat, j: Nat) -> Real:
    return sum((E2T_0(i, k22_) * CB_0(k22_, j) for k22_ in range(nX(0) + n2(0))))

@table(nM(1), n2(1))
def WK3_1(i: Nat, j: Nat) -> Real:
    return sum((E2T_1(i, k22_) * CB_1(k22_, j) for k22_ in range(nX(1) + n2(1))))

@table(nM(2), n2(2))
def WK3_2(i: Nat, j: Nat) -> Real:
    return sum((E2T_2(i, k22_) * CB_2(k22_, j) for k22_ in range(nX(2) + n2(2))))

@table(nM(3), n2(3))
def WK3_3(i: Nat, j: Nat) -> Real:
    return WK3_e(3, i, j)

def WK3(s: Nat, i: Nat, j: Nat) -> Real:
    return WK3_0(i, j) if s == 0 else WK3_1(i, j) if s == 1 else WK3_2(i, j) if s == 2 else WK3_3(i, j) if s == 3 else WK3_e(s, i, j)

def WK4_e(s: Nat, i: Nat, j: Nat) -> Real:
    return sum(CB(s, k23_, i) * CB(s, k23_, j) for k23_ in range((nX(s) + n2(s))))

@table(n2(0), n2(0))
def WK4_0(i: Nat, j: Nat) -> Real:
    return sum((CB_0(k23_, i) * CB_0(k23_, j) for k23_ in range(nX(0) + n2(0))))

@table(n2(1), n2(1))
def WK4_1(i: Nat, j: Nat) -> Real:
    return sum((CB_1(k23_, i) * CB_1(k23_, j) for k23_ in range(nX(1) + n2(1))))

@table(n2(2), n2(2))
def WK4_2(i: Nat, j: Nat) -> Real:
    return sum((CB_2(k23_, i) * CB_2(k23_, j) for k23_ in range(nX(2) + n2(2))))

@table(n2(3), n2(3))
def WK4_3(i: Nat, j: Nat) -> Real:
    return WK4_e(3, i, j)

def WK4(s: Nat, i: Nat, j: Nat) -> Real:
    return WK4_0(i, j) if s == 0 else WK4_1(i, j) if s == 1 else WK4_2(i, j) if s == 2 else WK4_3(i, j) if s == 3 else WK4_e(s, i, j)

def PA_e(A: Nat, s: Nat, i: Nat, j: Nat) -> Real:
    return (sum(E2(s, i, k24_) * KX(A, s, k24_, j) for k24_ in range(nM(s))) + sum(CB(s, i, k25_) * DX(A, s, k25_, j) for k25_ in range(n2(s))))

@table(3, (nX(0) + n2(0)), n2(0))
def PA_0(A: Nat, i: Nat, j: Nat) -> Real:
    return sum((E2_0(i, k24_) * KX_0(A, k24_, j) for k24_ in range(nM(0)))) + sum((CB_0(i, k25_) * DX_0(A, k25_, j) for k25_ in range(n2(0))))

@table(3, (nX(1) + n2(1)), n2(1))
def PA_1(A: Nat, i: Nat, j: Nat) -> Real:
    return sum((E2_1(i, k24_) * KX_1(A, k24_, j) for k24_ in range(nM(1)))) + sum((CB_1(i, k25_) * DX_1(A, k25_, j) for k25_ in range(n2(1))))

@table(3, (nX(2) + n2(2)), n2(2))
def PA_2(A: Nat, i: Nat, j: Nat) -> Real:
    return sum((E2_2(i, k24_) * KX_2(A, k24_, j) for k24_ in range(nM(2)))) + sum((CB_2(i, k25_) * DX_2(A, k25_, j) for k25_ in range(n2(2))))

@table(3, (nX(3) + n2(3)), n2(3))
def PA_3(A: Nat, i: Nat, j: Nat) -> Real:
    return PA_e(A, 3, i, j)

def PA(A: Nat, s: Nat, i: Nat, j: Nat) -> Real:
    return PA_0(A, i, j) if s == 0 else PA_1(A, i, j) if s == 1 else PA_2(A, i, j) if s == 2 else PA_3(A, i, j) if s == 3 else PA_e(A, s, i, j)

def tF1m(A: Nat, B: Nat, s: Nat, i: Nat, j: Nat) -> Real:
    return KK(A,B, s, i, j)

@table(3, 3)
def tF1(A: Nat, B: Nat) -> Real:
    return sum(sum(sum(WK1(s, i, j) * tF1m(A, B, s, i, j) for j in range(nM(s))) for i in range(nM(s))) for s in range(4))

def tF2m(A: Nat, B: Nat, s: Nat, i: Nat, j: Nat) -> Real:
    return KK(A,B, s, i, j)

@table(3, 3)
def tF2(A: Nat, B: Nat) -> Real:
    return sum(sum(sum(WK2(s, i, j) * tF2m(A, B, s, i, j) for j in range(nM(s))) for i in range(nM(s))) for s in range(4))

def tF3m(A: Nat, B: Nat, s: Nat, i: Nat, j: Nat) -> Real:
    return sum(KS(A, s, i, k26_) * DA(B, s, j, k26_) for k26_ in range(nM(s)))

@table(3, 3)
def tF3(A: Nat, B: Nat) -> Real:
    return sum(sum(sum(WK3(s, i, j) * tF3m(A, B, s, i, j) for j in range(n2(s))) for i in range(nM(s))) for s in range(4))

def tF4m(A: Nat, B: Nat, s: Nat, i: Nat, j: Nat) -> Real:
    return sum(DS(A, s, i, k27_) * DA(B, s, j, k27_) for k27_ in range(nM(s)))

@table(3, 3)
def tF4(A: Nat, B: Nat) -> Real:
    return sum(sum(sum(WK4(s, i, j) * tF4m(A, B, s, i, j) for j in range(n2(s))) for i in range(n2(s))) for s in range(4))

def tF5m(A: Nat, B: Nat, s: Nat, i: Nat, j: Nat) -> Real:
    return PA(B, s, i, j)

@table(3, 3)
def tF5(A: Nat, B: Nat) -> Real:
    return sum(sum(sum(PA(A, s, i, j) * tF5m(A, B, s, i, j) for j in range(n2(s))) for i in range((nX(s) + n2(s)))) for s in range(4))

def TQL(A: Nat, B: Nat) -> Real:
    return iT1 / 4 * (Jx(A, B) - tF1(A, B)) + (tF2(A, B) + tF3(A, B) + tF3(B, A) + tF4(A, B) - tF5(A, B))

@table(BN() + 1, 3, 3)
def TQq(q: Nat, A: Nat, B: Nat) -> Real:
    return TQ(A, B, Bpa(q), Bpo(q), Bpo(q)) if q < BN() else TQL(A, B)

assert all(psd(3, lambda A, B: de(A, B) * tco(A, q) - TQq(q, A, B)) for q in range(BN() + 1))

def BPn() -> Nat: ...

def BPA(o: Nat) -> Nat: ...

def BPB(o: Nat) -> Nat: ...

def BPK(o: Nat) -> Nat: ...

def BPls(s: Nat, i: Nat) -> Nat: ...

def B0n(s: Nat) -> Nat: ...

@table(BPn(), 1)
def BPw(o: Nat, t: Nat) -> Real:
    return Bw(BPA(o), 0) * Bw(BPB(o), 0) * gE(Ba(BPA(o), 0), Ba(BPB(o), 0), dd(Bx(BPA(o), 0), By(BPA(o), 0), Bz(BPA(o), 0), sx(BPK(o)) * Bx(BPB(o), 0), sx(BPK(o) // 2) * By(BPB(o), 0), Bz(BPB(o), 0)))

@table(BPn(), 1)
def BPa(o: Nat, t: Nat) -> Real:
    return Ba(BPA(o), 0) + Ba(BPB(o), 0)

@table(BPn(), 1)
def BPx(o: Nat, t: Nat) -> Real:
    return ce(Ba(BPA(o), 0), Bx(BPA(o), 0), Ba(BPB(o), 0), sx(BPK(o)) * Bx(BPB(o), 0))

@table(BPn(), 1)
def BPy(o: Nat, t: Nat) -> Real:
    return ce(Ba(BPA(o), 0), By(BPA(o), 0), Ba(BPB(o), 0), sx(BPK(o) // 2) * By(BPB(o), 0))

@table(BPn(), 1)
def BPz(o: Nat, t: Nat) -> Real:
    return ce(Ba(BPA(o), 0), Bz(BPA(o), 0), Ba(BPB(o), 0), Bz(BPB(o), 0))

@table(BPn())
def BPfx(o: Nat) -> Nat:
    return Bfx(BPA(o)) + Bfx(BPB(o))

@table(BPn())
def BPfy(o: Nat) -> Nat:
    return Bfy(BPA(o)) + Bfy(BPB(o))

def BfI(w: Real, a: Real, x: Real, y: Real, z: Real, v: Real, b: Real, X: Real, Y: Real, Z: Real) -> Real:
    return w * v * (sp(a + b) * gP(rm(a, b), dd(x, y, z, X, Y, Z)))

def Bob(a: Nat) -> Nat:
    return Bls(a % 4, (a - 200) // 4)

def Brd(o: Nat, k: Nat) -> Nat:
    return red(Bfx(o), Bfy(o), k)

def Bsi(p: Nat, t: Nat) -> Nat:
    return 200 + 4 * t + Bpa(p)

def Bcf(p: Nat, t: Nat) -> Real:
    return BC(Bpa(p), Bpo(p), t)

def Bsg(p: Nat, q: Nat) -> Nat:
    return xr(Bpa(p), Bpa(q))

def B1n(s: Nat) -> Nat: ...

def B1A(s: Nat, j: Nat) -> Nat: ...

def B1B(s: Nat, j: Nat) -> Nat: ...

def B1I(a: Nat, b: Nat) -> Nat: ...

def B1i(s: Nat, j: Nat, t: Nat) -> Nat: ...

def B1m(s: Nat, j: Nat, t: Nat) -> Nat: ...

def B1l(s: Nat, j: Nat) -> Nat:
    return 4

def B1c(s: Nat, j: Nat, t: Nat) -> Real:
    return ch(B1B(s, j) % 4, t) * ch(s, B1m(s, j, t))

assert all(all((200 <= B1A(s, j) and (200 <= B1B(s, j) and (xr(B1A(s, j) % 4, B1B(s, j) % 4) == s and all((B1m(s, j, t) < 4 and (BPK(BPls(s, B1i(s, j, t))) < 4 and ((BPA(BPls(s, B1i(s, j, t))) == Bob(B1A(s, j)) and (BPB(BPls(s, B1i(s, j, t))) == Bob(B1B(s, j)) and (Brd(Bob(B1A(s, j)), B1m(s, j, t)) == Brd(Bob(B1A(s, j)), 0) and Brd(Bob(B1B(s, j)), xr(B1m(s, j, t), BPK(BPls(s, B1i(s, j, t))))) == Brd(Bob(B1B(s, j)), t)))) or (BPA(BPls(s, B1i(s, j, t))) == Bob(B1B(s, j)) and (BPB(BPls(s, B1i(s, j, t))) == Bob(B1A(s, j)) and (Brd(Bob(B1B(s, j)), B1m(s, j, t)) == Brd(Bob(B1B(s, j)), t) and Brd(Bob(B1A(s, j)), xr(B1m(s, j, t), BPK(BPls(s, B1i(s, j, t))))) == Brd(Bob(B1A(s, j)), 0))))))) for t in range(4))))) for j in range(B1n(s))) for s in range(4))

def B2n(s: Nat) -> Nat: ...

def B2A(s: Nat, j: Nat) -> Nat: ...

def B2B(s: Nat, j: Nat) -> Nat: ...

def B2I(a: Nat, b: Nat) -> Nat: ...

def B2l(s: Nat, j: Nat) -> Nat:
    return nB(Bpa(B2A(s, j)))

def B2c(s: Nat, j: Nat, t: Nat) -> Real:
    return Bcf(B2A(s, j), t)

def B2i(s: Nat, j: Nat, t: Nat) -> Nat:
    return B1I(Bsi(B2A(s, j), t), B2B(s, j))

assert all(all((B2A(s, j) < BN() and all((B1I(Bsi(B2A(s, j), t), B2B(s, j)) < B1n(s) and ((B1A(s, B1I(Bsi(B2A(s, j), t), B2B(s, j))) == Bsi(B2A(s, j), t) and B1B(s, B1I(Bsi(B2A(s, j), t), B2B(s, j))) == B2B(s, j)) or (B1A(s, B1I(Bsi(B2A(s, j), t), B2B(s, j))) == B2B(s, j) and B1B(s, B1I(Bsi(B2A(s, j), t), B2B(s, j))) == Bsi(B2A(s, j), t)))) for t in range(B2l(s, j)))) for j in range(B2n(s))) for s in range(4))

def B3n(s: Nat) -> Nat: ...

def B3A(s: Nat, j: Nat) -> Nat: ...

def B3B(s: Nat, j: Nat) -> Nat: ...

def B3I(a: Nat, b: Nat) -> Nat: ...

def B3l(s: Nat, j: Nat) -> Nat:
    return nB(Bpa(B3A(s, j)))

def B3c(s: Nat, j: Nat, t: Nat) -> Real:
    return Bcf(B3A(s, j), t)

def B3i(s: Nat, j: Nat, t: Nat) -> Nat:
    return B2I(Bsi(B3A(s, j), t), B3B(s, j))

assert all(all((B3A(s, j) < BN() and all((B2I(Bsi(B3A(s, j), t), B3B(s, j)) < B2n(s) and ((B2A(s, B2I(Bsi(B3A(s, j), t), B3B(s, j))) == Bsi(B3A(s, j), t) and B2B(s, B2I(Bsi(B3A(s, j), t), B3B(s, j))) == B3B(s, j)) or (B2A(s, B2I(Bsi(B3A(s, j), t), B3B(s, j))) == B3B(s, j) and B2B(s, B2I(Bsi(B3A(s, j), t), B3B(s, j))) == Bsi(B3A(s, j), t)))) for t in range(B3l(s, j)))) for j in range(B3n(s))) for s in range(4))

def oA(A: Nat, u: Nat) -> Nat: ...

def pNL() -> Nat: ...

def pN() -> Nat: ...

def pn(A: Nat) -> Nat: ...

def pA(k: Nat) -> Nat: ...

def pT(k: Nat) -> Nat: ...

def pix(A: Nat, t: Nat) -> Nat: ...

def pta(A: Nat, t: Nat) -> Nat: ...

def ptb(A: Nat, t: Nat) -> Nat: ...

def plo(k: Nat) -> Nat: ...

def pln(k: Nat) -> Nat: ...

def pW0(k: Nat, t: Nat) -> Real: ...

def pU(k: Nat) -> Real: ...

def pg0(A: Nat, t: Nat) -> Real: ...

def pMe(i: Nat) -> Real:
    return 64 * (real(i) / 1000000) ** 2

def pPo(r: Real) -> Real:
    return sum(cP(i) * r ** i for i in range(6))

def pKf(r: Real) -> Real:
    return sum(kk(t) * exp(-aT(t) * r ** 2) for t in range(4))

assert all(0 <= cP(i) for i in range(6))

assert all(1 <= pPo(pMe(i)) * (1 - pMe(i + 1) * pKf(pMe(i))) for i in range(1000000))

assert 1 <= pPo(64) * (1 - sum(kk(t) / (aT(t) * 64) for t in range(4)))

assert (all(pA(p) < 3 and (pT(p) < pn(pA(p)) and pix(pA(p), pT(p)) == p) for p in range(pN())) and all(all(pix(s, i) < pN() and (pA(pix(s, i)) == s and pT(pix(s, i)) == i) for i in range(pn(s))) for s in range(3)))

assert all((0 < pn(A) and (oA(A, pta(A, 0)) == A and oA(A, ptb(A, 0)) == A)) for A in range(3))

@table(pN())
def pda(k: Nat) -> Nat:
    return oA(pA(k), pta(pA(k), pT(k)))

@table(pN())
def pdb(k: Nat) -> Nat:
    return oA(pA(k), ptb(pA(k), pT(k)))

@table(BN(), BN())
def phk(p: Nat, q: Nat) -> Nat:
    return 1 if (B3I(p, q) < B3n(Bsg(p, q)) and ((B3A(Bsg(p, q), B3I(p, q)) == p and B3B(Bsg(p, q), B3I(p, q)) == q) or (B3A(Bsg(p, q), B3I(p, q)) == q and B3B(Bsg(p, q), B3I(p, q)) == p))) else 0

assert all((pda(k) < BN() and (pdb(k) < BN() and (plo(k) + pln(k) <= pN() and all((phk(pda(k), pda(l)) == 1 and (phk(pda(k), pdb(l)) == 1 or phk(pdb(k), pda(l)) == 1)) for l in range(pN()))))) for k in range(pN()))

assert all(all(all((B2I(Bsi(t, i), r) < B2n(Bsg(r, t)) and ((B2A(Bsg(r, t), B2I(Bsi(t, i), r)) == Bsi(t, i) and B2B(Bsg(r, t), B2I(Bsi(t, i), r)) == r) or (B2A(Bsg(r, t), B2I(Bsi(t, i), r)) == r and B2B(Bsg(r, t), B2I(Bsi(t, i), r)) == Bsi(t, i)))) for i in range(nB(Bpa(t)))) for t in range(BN())) for r in range(pNL()))

assert all((r < pNL() or all(all(all((B1I(Bsi(r, j), Bsi(t, i)) < B1n(Bsg(r, t)) and ((B1A(Bsg(r, t), B1I(Bsi(r, j), Bsi(t, i))) == Bsi(r, j) and B1B(Bsg(r, t), B1I(Bsi(r, j), Bsi(t, i))) == Bsi(t, i)) or (B1A(Bsg(r, t), B1I(Bsi(r, j), Bsi(t, i))) == Bsi(t, i) and B1B(Bsg(r, t), B1I(Bsi(r, j), Bsi(t, i))) == Bsi(r, j)))) for j in range(nB(Bpa(r)))) for i in range(nB(Bpa(t)))) for t in range(BN()))) for r in range(BN()))

def pEx(A: Nat, p: Nat, q: Nat) -> Nat: ...

@table(3, BN(), BN())
def pEf(A: Nat, p: Nat, q: Nat) -> Real:
    return EA(A, Bpa(p), Bpo(p), Bpo(q)) if Bpa(p) == Bpa(q) else 0

assert all(all(all((pEx(A, p, q) < pN() and (((pda(pEx(A, p, q)) == p and pdb(pEx(A, p, q)) == q) or (pda(pEx(A, p, q)) == q and pdb(pEx(A, p, q)) == p)) or pEf(A, p, q) == 0)) for q in range(BN())) for p in range(BN())) for A in range(3))

@table(3, pN())
def pEz(A: Nat, k: Nat) -> Real:
    return sum(sum((pEf(A, p, q) if pEx(A, p, q) == k else 0) for q in range(BN())) for p in range(BN()))

@table(BPn(), BPn(), 4)
def BG0_r(o: Nat, p: Nat, k: Nat) -> Real:
    return sum(sum(BfI(BPw(o, t), BPa(o, t), BPx(o, t), BPy(o, t), BPz(o, t), BPw(p, u), BPa(p, u), sx(k) * BPx(p, u), sx(k // 2) * BPy(p, u), BPz(p, u)) for u in range(1)) for t in range(1)) if p <= o and red(BPfx(o) * BPfx(p), BPfy(o) * BPfy(p), k) == k else 0

def BG0_g(s: Nat, o: Nat, p: Nat) -> Real:
    return 4 * sum(ch(s, k) * BG0_r(o, p, red(BPfx(o) * BPfx(p), BPfy(o) * BPfy(p), k)) for k in range(4))

def BG0_h(s: Nat, o: Nat, p: Nat) -> Real:
    return BG0_g(s, o, p) if p <= o else BG0_g(s, p, o)

def BG0_e(s: Nat, i: Nat, j: Nat) -> Real:
    return BG0_h(s, BPls(s, i), BPls(s, j))

@table(B0n(0), B0n(0))
def BG0_0(i: Nat, j: Nat) -> Real:
    return BG0_e(0, i, j)

@table(B0n(1), B0n(1))
def BG0_1(i: Nat, j: Nat) -> Real:
    return BG0_e(1, i, j)

@table(B0n(2), B0n(2))
def BG0_2(i: Nat, j: Nat) -> Real:
    return BG0_e(2, i, j)

@table(B0n(3), B0n(3))
def BG0_3(i: Nat, j: Nat) -> Real:
    return BG0_e(3, i, j)

def BG0(s: Nat, i: Nat, j: Nat) -> Real:
    return BG0_0(i, j) if s == 0 else BG0_1(i, j) if s == 1 else BG0_2(i, j) if s == 2 else BG0_3(i, j) if s == 3 else BG0_e(s, i, j)

def BG1_e(s: Nat, i: Nat, j: Nat) -> Real:
    return sum(B1c(s, i, k1_) * BG0(s, B1i(s, i, k1_), j) for k1_ in range(B1l(s, i)))

@table(B0n(0), B1n(0))
def BG1_0(j: Nat, i: Nat) -> Real:
    return BG1_e(0, i, j)

@table(B0n(1), B1n(1))
def BG1_1(j: Nat, i: Nat) -> Real:
    return BG1_e(1, i, j)

@table(B0n(2), B1n(2))
def BG1_2(j: Nat, i: Nat) -> Real:
    return BG1_e(2, i, j)

@table(B0n(3), B1n(3))
def BG1_3(j: Nat, i: Nat) -> Real:
    return BG1_e(3, i, j)

def BG1(s: Nat, i: Nat, j: Nat) -> Real:
    return BG1_0(j, i) if s == 0 else BG1_1(j, i) if s == 1 else BG1_2(j, i) if s == 2 else BG1_3(j, i) if s == 3 else BG1_e(s, i, j)

def BG2_k(s: Nat, j: Nat, a: Nat, o: Nat, b: Nat) -> Real:
    return sum(BC(a, o, t) * BG1(s, B1I(200 + 4 * t + a, b), j) for t in range(nB(a)))

def BG2_e(s: Nat, i: Nat, j: Nat) -> Real:
    return BG2_k(s, j, Bpa(B2A(s, i)), Bpo(B2A(s, i)), B2B(s, i))

@table(B0n(0), B2n(0))
def BG2_0(j: Nat, i: Nat) -> Real:
    return BG2_e(0, i, j)

@table(B0n(1), B2n(1))
def BG2_1(j: Nat, i: Nat) -> Real:
    return BG2_e(1, i, j)

@table(B0n(2), B2n(2))
def BG2_2(j: Nat, i: Nat) -> Real:
    return BG2_e(2, i, j)

@table(B0n(3), B2n(3))
def BG2_3(j: Nat, i: Nat) -> Real:
    return BG2_e(3, i, j)

def BG2(s: Nat, i: Nat, j: Nat) -> Real:
    return BG2_0(j, i) if s == 0 else BG2_1(j, i) if s == 1 else BG2_2(j, i) if s == 2 else BG2_3(j, i) if s == 3 else BG2_e(s, i, j)

def BG3_k(s: Nat, j: Nat, a: Nat, o: Nat, b: Nat) -> Real:
    return sum(BC(a, o, t) * BG2(s, B2I(200 + 4 * t + a, b), j) for t in range(nB(a)))

def BG3_e(s: Nat, i: Nat, j: Nat) -> Real:
    return BG3_k(s, j, Bpa(B3A(s, i)), Bpo(B3A(s, i)), B3B(s, i))

@table(B0n(0), B3n(0))
def BG3_0(j: Nat, i: Nat) -> Real:
    return BG3_e(0, i, j)

@table(B0n(1), B3n(1))
def BG3_1(j: Nat, i: Nat) -> Real:
    return BG3_e(1, i, j)

@table(B0n(2), B3n(2))
def BG3_2(j: Nat, i: Nat) -> Real:
    return BG3_e(2, i, j)

@table(B0n(3), B3n(3))
def BG3_3(j: Nat, i: Nat) -> Real:
    return BG3_e(3, i, j)

def BG3(s: Nat, i: Nat, j: Nat) -> Real:
    return BG3_0(j, i) if s == 0 else BG3_1(j, i) if s == 1 else BG3_2(j, i) if s == 2 else BG3_3(j, i) if s == 3 else BG3_e(s, i, j)

def BG4_e(s: Nat, i: Nat, j: Nat) -> Real:
    return sum(B1c(s, i, k4_) * BG3(s, j, B1i(s, i, k4_)) for k4_ in range(B1l(s, i)))

@table(B3n(0), B1n(0))
def BG4_0(j: Nat, i: Nat) -> Real:
    return BG4_e(0, i, j)

@table(B3n(1), B1n(1))
def BG4_1(j: Nat, i: Nat) -> Real:
    return BG4_e(1, i, j)

@table(B3n(2), B1n(2))
def BG4_2(j: Nat, i: Nat) -> Real:
    return BG4_e(2, i, j)

@table(B3n(3), B1n(3))
def BG4_3(j: Nat, i: Nat) -> Real:
    return BG4_e(3, i, j)

def BG4(s: Nat, i: Nat, j: Nat) -> Real:
    return BG4_0(j, i) if s == 0 else BG4_1(j, i) if s == 1 else BG4_2(j, i) if s == 2 else BG4_3(j, i) if s == 3 else BG4_e(s, i, j)

def BG5_k(s: Nat, j: Nat, a: Nat, o: Nat, b: Nat) -> Real:
    return sum(BC(a, o, t) * BG4(s, B1I(200 + 4 * t + a, b), j) for t in range(nB(a)))

def BG5_e(s: Nat, i: Nat, j: Nat) -> Real:
    return BG5_k(s, j, Bpa(B2A(s, i)), Bpo(B2A(s, i)), B2B(s, i))

@table(B3n(0), B2n(0))
def BG5_0(j: Nat, i: Nat) -> Real:
    return BG5_e(0, i, j)

@table(B3n(1), B2n(1))
def BG5_1(j: Nat, i: Nat) -> Real:
    return BG5_e(1, i, j)

@table(B3n(2), B2n(2))
def BG5_2(j: Nat, i: Nat) -> Real:
    return BG5_e(2, i, j)

@table(B3n(3), B2n(3))
def BG5_3(j: Nat, i: Nat) -> Real:
    return BG5_e(3, i, j)

def BG5(s: Nat, i: Nat, j: Nat) -> Real:
    return BG5_0(j, i) if s == 0 else BG5_1(j, i) if s == 1 else BG5_2(j, i) if s == 2 else BG5_3(j, i) if s == 3 else BG5_e(s, i, j)

def pE1(r: Nat, t: Nat, k: Nat) -> Real:
    return sum(Bcf(t, i) * BG5(Bsg(r, t), B2I(Bsi(t, i), r), k) for i in range(nB(Bpa(t)))) if r < pNL() else sum(Bcf(t, i) * sum(Bcf(r, j) * BG4(Bsg(r, t), B1I(Bsi(r, j), Bsi(t, i)), k) for j in range(nB(Bpa(r)))) for i in range(nB(Bpa(t))))

def pE2(r: Nat, t: Nat, p: Nat, q: Nat) -> Real:
    return pE1(r, t, B3I(p, q)) if Bsg(r, t) == Bsg(p, q) else 0

def pE3(r: Nat, t: Nat, p: Nat, q: Nat) -> Real:
    return pE2(r, t, p, q) if r < t else pE2(t, r, p, q)

@table(pN(), pN())
def pR(k: Nat, l: Nat) -> Real:
    return (pE3(pdb(k), pdb(l), pda(k), pda(l)) + (pE3(pdb(k), pda(l), pda(k), pdb(l)) if phk(pda(k), pdb(l)) == 1 else pE3(pda(k), pdb(l), pdb(k), pda(l)))) / 2

def pK0(A: Nat, p: Nat, q: Nat) -> Real:
    return RKC(A, Bpa(p), Bpo(p), Bpo(q)) if Bpa(p) == Bpa(q) else 0

@table(3, pN())
def pK(A: Nat, k: Nat) -> Real:
    return (pK0(A, pda(k), pdb(k)) + pK0(A, pdb(k), pda(k))) / 2

@table(pN(), 438)
def pW(k: Nat, t: Nat) -> Real:
    return (pW0(k, t) if plo(k) + t <= k else pW0(min(plo(k) + t, pN() - 1), k - plo(k))) - de(pT(k), 0) * pU(min(plo(k) + t, pN() - 1))

@table(pN(), pN())
def pRY(l: Nat, k: Nat) -> Real:
    return sum(pW(k, t) * pR(l, plo(k) + t) for t in range(pln(k))) + de(pT(k), 0) * pK(pA(k), l)

@table(3, pN())
def pKY(A: Nat, k: Nat) -> Real:
    return sum(pW(k, t) * pK(A, plo(k) + t) for t in range(pln(k))) + de(pT(k), 0) * Rkk(A, pA(k))

@table(pN(), pN())
def pYR(k: Nat, l: Nat) -> Real:
    return pRY(l, k)

@table(pN(), pN())
def pYY(l: Nat, k: Nat) -> Real:
    return sum(pW(k, t) * pYR(l, plo(k) + t) for t in range(pln(k))) + de(pT(k), 0) * pKY(pA(k), l)

def pWf(k: Nat, l: Nat) -> Real:
    return pW(k, l - plo(k)) if (plo(k) <= l and l < plo(k) + pln(k)) else 0

def pG(A: Nat, t: Nat, u: Nat) -> Real:
    return pWf(pix(A, t), pix(A, u)) + de(t, 0) * pg0(A, u)

def pM(k: Nat, l: Nat) -> Real:
    return 2 * pWf(k, l) + 2 * (de(pT(k), 0) * pEz(pA(k), l)) - pYY(k, l) - (pG(pA(k), pT(k), pT(l)) if pA(k) == pA(l) else 0)

assert psd(pN(), lambda k, l: pM(k, l))

def nLoc(A: Nat) -> Nat: ...

def lpA(A: Nat, p: Nat) -> Nat: ...

def sU(A: Nat, j: Nat, t: Nat, m: Nat) -> Real: ...

def sL0(A: Nat, j: Nat, t: Nat, q: Nat, l: Nat) -> Real: ...

def sW0(A: Nat, j: Nat, q: Nat, a: Nat) -> Real: ...

def sC(A: Nat, j: Nat) -> Real: ...

def sX0(A: Nat, j: Nat, p: Nat, q: Nat) -> Real: ...

def sL(A: Nat, j: Nat, t: Nat, q: Nat, l: Nat) -> Real:
    return 0 * sC(A, 0) if q == 0 else sL0(A, j, t, q, l)

def sW(A: Nat, j: Nat, q: Nat, a: Nat) -> Real:
    return 0 * sC(A, 0) if q == 0 else sW0(A, j, q, a)

def sX(A: Nat, j: Nat, p: Nat, q: Nat) -> Real:
    return sX0(A, j, max(p, q), min(p, q))

assert all((oA(A, 0) == A and (nLoc(A) <= BN() and all((oA(A, u) < BN() and (lpA(A, oA(A, u)) == u and (lpA(A, u) < BN() and oA(A, lpA(A, u)) == u))) for u in range(BN())))) for A in range(3))

assert 3 <= BN()

def sCv(A: Nat, p: Nat, q: Nat) -> Nat:
    return sum((1 if ((pta(A, t) == p and ptb(A, t) == q) or (pta(A, t) == q and ptb(A, t) == p)) else 0) for t in range(pn(A)))

assert all((all(all(sCv(A, p, q) == 1 for q in range(nLoc(A))) for p in range(nLoc(A))) and (all(all(sCv(A, p, q) == 1 for q in range(1)) for p in range(14)) and (all(all(sCv(A, p, q) == 1 for q in range(nLoc(A))) for p in range(14)) and all(all(sCv(A, p, q) == 1 for q in range(1)) for p in range(BN()))))) for A in range(3))

def sT0(A: Nat, j: Nat, p: Nat, q: Nat, r: Nat, s: Nat) -> Real:
    return sum(sU(A, j, t, p) * sL(A, j, t, q, r) for t in range(nLoc(A)))

def sA0(A: Nat, j: Nat, p: Nat, q: Nat, r: Nat, s: Nat) -> Real:
    return (sT0(A, j, p, q, r, s) if (r < 14 and s < 1) else 0) + (sT0(A, j, p, q, s, r) if (s < 14 and (r < 1 and r != s)) else 0)

def sB0(A: Nat, j: Nat, p: Nat, q: Nat, r: Nat, s: Nat) -> Real:
    return (sA0(A, j, p, q, r, s) if (p < nLoc(A) and q < nLoc(A)) else 0) + (sA0(A, j, q, p, r, s) if (q < nLoc(A) and (p < nLoc(A) and p != q)) else 0)

def sT1(A: Nat, j: Nat, p: Nat, q: Nat, r: Nat, s: Nat) -> Real:
    return sum(sum(sL(A, j, t, u, p) * sL(A, j, t, u, r) for t in range(nLoc(A))) for u in range(nLoc(A)))

def sA1(A: Nat, j: Nat, p: Nat, q: Nat, r: Nat, s: Nat) -> Real:
    return (sT1(A, j, p, q, r, s) if (r < 14 and s < 1) else 0) + (sT1(A, j, p, q, s, r) if (s < 14 and (r < 1 and r != s)) else 0)

def sB1(A: Nat, j: Nat, p: Nat, q: Nat, r: Nat, s: Nat) -> Real:
    return (sA1(A, j, p, q, r, s) if (p < 14 and q < 1) else 0) + (sA1(A, j, q, p, r, s) if (q < 14 and (p < 1 and p != q)) else 0)

def sT2(A: Nat, j: Nat, p: Nat, q: Nat, r: Nat, s: Nat) -> Real:
    return sum(sL(A, j, t, s, p) * sL(A, j, t, q, r) for t in range(nLoc(A)))

def sA2(A: Nat, j: Nat, p: Nat, q: Nat, r: Nat, s: Nat) -> Real:
    return (sT2(A, j, p, q, r, s) if (r < 14 and s < nLoc(A)) else 0) + (sT2(A, j, p, q, s, r) if (s < 14 and (r < nLoc(A) and r != s)) else 0)

def sB2(A: Nat, j: Nat, p: Nat, q: Nat, r: Nat, s: Nat) -> Real:
    return (sA2(A, j, p, q, r, s) if (p < 14 and q < nLoc(A)) else 0) + (sA2(A, j, q, p, r, s) if (q < 14 and (p < nLoc(A) and p != q)) else 0)

def sT3(A: Nat, j: Nat, p: Nat, q: Nat, r: Nat, s: Nat) -> Real:
    return sW(A, j, s, p) * sW(A, j, q, r)

def sA3(A: Nat, j: Nat, p: Nat, q: Nat, r: Nat, s: Nat) -> Real:
    return (sT3(A, j, p, q, r, s) if (r < nLoc(A) and s < nLoc(A)) else 0) + (sT3(A, j, p, q, s, r) if (s < nLoc(A) and (r < nLoc(A) and r != s)) else 0)

def sB3(A: Nat, j: Nat, p: Nat, q: Nat, r: Nat, s: Nat) -> Real:
    return (sA3(A, j, p, q, r, s) if (p < nLoc(A) and q < nLoc(A)) else 0) + (sA3(A, j, q, p, r, s) if (q < nLoc(A) and (p < nLoc(A) and p != q)) else 0)

def sT4(A: Nat, j: Nat, p: Nat, q: Nat, r: Nat, s: Nat) -> Real:
    return sX(A, j, p, r)

def sA4(A: Nat, j: Nat, p: Nat, q: Nat, r: Nat, s: Nat) -> Real:
    return (sT4(A, j, p, q, r, s) if (r < BN() and s < 1) else 0) + (sT4(A, j, p, q, s, r) if (s < BN() and (r < 1 and r != s)) else 0)

def sB4(A: Nat, j: Nat, p: Nat, q: Nat, r: Nat, s: Nat) -> Real:
    return (sA4(A, j, p, q, r, s) if (p < BN() and q < 1) else 0) + (sA4(A, j, q, p, r, s) if (q < BN() and (p < 1 and p != q)) else 0)

def sMx(A: Nat, j: Nat, p: Nat, q: Nat, r: Nat, s: Nat) -> Real:
    return 2 * sB0(A, j, p, q, r, s) + sB1(A, j, p, q, r, s) + real(j) * sB2(A, j - 1, p, q, r, s) + sB3(A, j, p, q, r, s) + sB4(A, j, p, q, r, s)

assert all(all(psd(pn(A), lambda t, u: pG(A, t, u) / 2 - sMx(A, j, pta(A, t), ptb(A, t), pta(A, u), ptb(A, u))) for j in range(18)) for A in range(3))

def sZ(A: Nat, j: Nat, u: Nat, v: Nat) -> Real:
    return 2 * sC(A, j) * sW(A, j, u, v) - sum(sU(A, j, t, u) * sU(A, j, t, v) for t in range(nLoc(A))) - sum(sW(A, j, t, u) * sW(A, j, t, v) for t in range(nLoc(A)))

def sY(A: Nat, j: Nat, u: Nat, v: Nat) -> Real:
    return real(j) * sX(A, j - 1, u, v) + ((sZ(A, j, u, v) if v < nLoc(A) else 0) if u < nLoc(A) else 0)

@table(3, 19, BN(), BN())
def sYf(A: Nat, j: Nat, p: Nat, q: Nat) -> Real:
    return sY(A, j, lpA(A, p), lpA(A, q))

def gW(q: Nat) -> Real: ...

def zL(a: Nat, b: Nat, c: Nat, i: Nat) -> Real: ...

zLB = -157.47656

assert all(0 < gW(q) for q in range(BN() + 1))

@table(3)
def zC1(A: Nat) -> Real:
    return sum(tco(A, q) for q in range(BN() + 1))

@table(3)
def zCw(A: Nat) -> Real:
    return sum(tco(A, q) / gW(q) for q in range(BN() + 1))

def zNn(a: Nat, b: Nat, c: Nat, A: Nat) -> Nat:
    return a if A == 0 else (b if A == 1 else c)

def zN2(n: Nat) -> Real:
    return real(n) * (real(n) - 1)

@table(19, 19, 19)
def zT(a: Nat, b: Nat, c: Nat) -> Real:
    return sum(zCw(A) * zN2(zNn(a, b, c, A)) for A in range(3))

@table(BN(), BN())
def zAM(p: Nat, q: Nat) -> Real:
    return AM(Bpa(p), Bpo(p), Bpo(q)) if Bpa(p) == Bpa(q) else 0

assert all(all(all((zL(a, b, c, 3) <= MU0 - zT(a, b, c) * gW(BN()) and psd(BN(), lambda p, q: zAM(p, q) + sum(sYf(A, zNn(a, b, c, A), p, q) for A in range(3)) + ((MU0 - zT(a, b, c) * gW(p) - zL(a, b, c, min(p, 3))) if p == q else 0))) for c in range(19 - a - b)) for b in range(19 - a)) for a in range(19))

zCo = eNuc - sum(sum(qN(A) * pKf(sqrt(dd(0, 0, zN(A), 0, 0, zN(B)))) * qN(B) for B in range(3)) for A in range(3)) / 2 - 19 * pKf(0) / 2

assert all(all(all(zLB - zCo + sum(sC(A, zNn(a, b, c, A)) ** 2 + zC1(A) * zN2(zNn(a, b, c, A)) for A in range(3)) <= real(a) * zL(a - 1, b, c, 0) + real(b) * zL(a, b - 1, c, 1) + real(c) * zL(a, b, c - 1, 2) + (19 - real(a) - real(b) - real(c)) * zL(a, b, c, 3) for c in range(20 - a - b)) for b in range(20 - a)) for a in range(20))
```

The certificate's arrays, by value or by size: Bd: 647 × 5; Bn = 647; Bls: 4 × 647; nB = [85, 29, 31, 15]; BN = 160; BX_0: 85 × 85; BX_1: 29 × 29; BX_2: 31 × 31; BX_3: 15 × 15; n2 = [85, 29, 31, 15]; Bpa: 160; Bpo: 160; Bix: 4 × 85; nE = [562, 271, 293, 165]; eNd = [0.125, 0.0625, 0.078125, 0.03125, 0.03125]; aTd: 21; kkd = [0.08801595609191444, 0.052640781289374536, 0.07766818235359078, 0.03167508026512023]; mTd: 21; nX = [627, 300, 324, 180]; XI_0: 627 × 647; XI_1: 300 × 300; XI_2: 324 × 324; XI_3: 180 × 180; LL_0: 712 × 627; LL_1: 329 × 300; LL_2: 355 × 324; LL_3: 195 × 180; YY_0: 712 × 85; YY_1: 329 × 29; YY_2: 355 × 31; YY_3: 195 × 15; WV_0: 712 × 627; WV_1: 329 × 300; WV_2: 355 × 324; WV_3: 195 × 180; WW_0: 5 × 712 × 627; WW_1: 5 × 329 × 300; WW_2: 5 × 355 × 324; WW_3: 5 × 195 × 180; WB_0: 712 × 324; WB_1: 329 × 180; WB_2: 355 × 627; WB_3: 195 × 300; AM_0: 85 × 85; AM_1: 29 × 29; AM_2: 31 × 31; AM_3: 15 × 15; CX_0: 712 × 627; CX_1: 329 × 300; CX_2: 355 × 324; CX_3: 195 × 180; CB_0: 712 × 85; CB_1: 329 × 29; CB_2: 355 × 31; CB_3: 195 × 15; cP: 6; Ld: 1187 × 4; Lc: 1187; Ln = 1187; Lg: 2 × 1187; Lcap: 1187; Lls: 4 × 1131; nL = [1131, 1015, 1019, 966]; Liv: 4 × 1187; gM: 3 × 315; mM = [77, 97, 312]; Lcut: 2 × 78 × 98; sU: 3 × 19 × 45 × 45; sL0: 3 × 18 × 45 × 45 × 14; sW0: 3 × 19 × 45 × 45; sX0: 3 × 18 × 160 × 160; sC: 3 × 20; zL: 20 × 20 × 20 × 4; nK = [10, 6, 8]; Kd: 3 × 10 × 3; DA_0: 3 × 85 × 647; DA_1: 3 × 29 × 300; DA_2: 3 × 31 × 324; DA_3: 3 × 15 × 180; EA_0: 3 × 85 × 85; ….

The calls to `show` printed:

```text
[0.9998509834751793933882695 +/- 3.95e-26]
[-189.9714869792118087865241 +/- 3.66e-23]
```

## Proof

Comments that start with `-->` or `/->` are Lean's own output: what is new in the first goal and its hypotheses before the next tactic, apart from very long entries. In them, … is a subterm that hasn't changed since that goal or hypothesis was last shown.

```lean
-- Left out here: 961 repetitive declarations (Config, unit, unitOf, …, Bil).
section
noncomputable section
namespace BB
open QM Finset Real

def niceSub : Submodule ℝ Fn where
  carrier := {f | Trial f ∧ Differentiable ℝ f}
  zero_mem' := ⟨by show Trial fun _ : Space => (0:ℝ); fun_prop, differentiable_const _⟩
  add_mem' := fun {f g} ⟨a, b⟩ ⟨c, d⟩ => ⟨by show Trial fun x => f x + g x; fun_prop, b.add d⟩
  smul_mem' := fun c f ⟨a, b⟩ => ⟨by show Trial fun x => c * f x; fun_prop, b.const_smul c⟩

def H : Type := niceSub
instance instH1 : AddCommGroup H := inferInstanceAs (AddCommGroup niceSub)
instance instH2 : Module ℝ H := inferInstanceAs (Module ℝ niceSub)
@[coe] def H.fn (f : H) : Space → ℝ := (show niceSub from f).1
instance instH3 : CoeFun H fun _ => Space → ℝ := ⟨H.fn⟩
def H.mk (f : Fn) (a : Trial f) (b : Differentiable ℝ f) : H := (⟨f, a, b⟩ : niceSub)
@[ext] theorem H.ext {f g : H} (h : ∀ x, f x = g x) : f = g := Subtype.ext (funext h)
@[fun_prop] theorem H.trial (f : H) : Trial f.fn := (show niceSub from f).2.1
@[fun_prop] theorem H.rapid (f : H) : Rapid f.fn := f.trial.rapid
@[fun_prop] theorem H.diff (f : H) : Differentiable ℝ f.fn := (show niceSub from f).2.2
@[fun_prop] theorem H.cont (f : H) : Continuous f.fn := f.diff.continuous
@[simp] theorem H.mk_fn (f a b) : (H.mk f a b).fn = f := rfl
@[simp] theorem H.add_apply (f g : H) (x) : (f + g) x = f x + g x := rfl
@[simp] theorem H.sub_apply (f g : H) (x) : (f - g) x = f x - g x := rfl
@[simp] theorem H.neg_apply (f : H) (x) : (-f) x = -f x := rfl
@[simp] theorem H.zero_apply (x) : (0 : H) x = 0 := rfl
@[simp] theorem H.smul_apply (c : ℝ) (f : H) (x) : (c • f) x = c * f x := rfl
@[simp] theorem H.sum_apply {ι} (s : Finset ι) (f : ι → H) (x) : (∑ i ∈ s, f i) x = ∑ i ∈ s, f i x := by
  classical induction s using Finset.induction_on <;> simp [*]

def rapidSub : Submodule ℝ (Space × Space → ℝ) where
  carrier := {f | Rapid f}
  zero_mem' := by show Rapid fun _ : Space × Space => (0:ℝ); /-> ⊢ Rapid fun x => 0 -/ fun_prop
  add_mem' := fun {f g} (a : Rapid f) (b : Rapid g) => by show Rapid fun x => f x + g x; fun_prop
  smul_mem' := fun c f (a : Rapid f) => by show Rapid fun x => c * f x; fun_prop

def HH : Type := rapidSub
instance instHH1 : AddCommGroup HH := inferInstanceAs (AddCommGroup rapidSub)
instance instHH2 : Module ℝ HH := inferInstanceAs (Module ℝ rapidSub)
@[coe] def HH.fn (f : HH) : Space × Space → ℝ := (show rapidSub from f).1
instance instHH3 : CoeFun HH fun _ => Space × Space → ℝ := ⟨HH.fn⟩
def HH.mk (f : Space × Space → ℝ) (a : Rapid f) : HH := (⟨f, a⟩ : rapidSub)
@[ext] theorem HH.ext {f g : HH} (h : ∀ x, f x = g x) : f = g := Subtype.ext (funext h)
@[fun_prop] theorem HH.rapid (f : HH) : Rapid f.fn := (show rapidSub from f).2
@[simp] theorem HH.mk_fn (f a) : (HH.mk f a).fn = f := rfl
@[simp] theorem HH.add_apply (f g : HH) (x) : (f + g) x = f x + g x := rfl
@[simp] theorem HH.sub_apply (f g : HH) (x) : (f - g) x = f x - g x := rfl
@[simp] theorem HH.zero_apply (x) : (0 : HH) x = 0 := rfl
@[simp] theorem HH.smul_apply (c : ℝ) (f : HH) (x) : (c • f) x = c * f x := rfl
@[simp] theorem HH.sum_apply {ι} (s : Finset ι) (f : ι → HH) (x) : (∑ i ∈ s, f i) x = ∑ i ∈ s, f i x := by
  classical induction s using Finset.induction_on <;> simp [*]

def tens : H →ₗ[ℝ] H →ₗ[ℝ] HH := LinearMap.mk₂ ℝ (fun f g => HH.mk (fun x => f x.1 * g x.2) (by fun_prop))
  (by intros; ext; simp; ring) (by intros; ext; simp; ring) (by intros; ext; simp; ring) (by intros; ext; simp; /-> c✝ : ℝ;  m✝ n✝ : H;  x✝ : Space × Space  ⊢ ↑m✝ x✝.1 * (c✝ * ↑n✝ x✝.2) = c✝ * (↑m✝ x✝.1 * ↑n✝ x✝.2) -/ ring)
@[simp] theorem tens_apply (f g : H) (x) : tens f g x = f x.1 * g x.2 := rfl

open Classical in
def wform {E M : Type} [MeasureSpace E] [AddCommGroup M] [Module ℝ M] (w : E → ℝ) (A : M → E → ℝ)
    (ha : ∀ f g x, A (f + g) x = A f x + A g x) (hs : ∀ (c : ℝ) f x, A (c • f) x = c * A f x) : Bil M :=
  if h : ∀ f g, Integrable fun x => w x * (A f x * A g x) then
    LinearMap.mk₂ ℝ (fun f g => ∫ x, w x * (A f x * A g x))
      (by intros; rw [← integral_add (h _ _) (h _ _)]; simp only [ha]; congr 1; ext; /-> m₁✝ m₂✝ n✝ : M;  x✝ : E  ⊢ w x✝ * ((A m₁✝ x✝ + A m₂✝ x✝) * A n✝ x✝) = w x✝ * (A m₁✝ x✝ * A n✝ x✝) + w x✝ * (A m₂✝ x✝ * A n✝ x✝) -/ ring)
      (by intros; rw [← integral_smul]; simp only [hs, smul_eq_mul]; congr 1; ext; /-> c✝ : ℝ;  m✝ n✝ : M;  x✝ : E  ⊢ w x✝ * (c✝ * A m✝ x✝ * A n✝ x✝) = c✝ * (w x✝ * (A m✝ x✝ * A n✝ x✝)) -/ ring)
      (by intros; rw [← integral_add (h _ _) (h _ _)]; simp only [ha]; congr 1; ext; /-> m✝ n₁✝ n₂✝ : M;  x✝ : E  ⊢ w x✝ * (A m✝ x✝ * (A n₁✝ x✝ + A n₂✝ x✝)) = w x✝ * (A m✝ x✝ * A n₁✝ x✝) + w x✝ * (A m✝ x✝ * A n₂✝ x✝) -/ ring)
      (by intros; rw [← integral_smul]; simp only [hs, smul_eq_mul]; congr 1; ext; ring) else 0

def pot (w : Fn) : Bil H := wform w H.fn H.add_apply H.smul_apply
def pot2 (w : Space × Space → ℝ) : Bil HH := wform w HH.fn HH.add_apply HH.smul_apply
theorem H.pd_add (v) (f g : H) (x) : pd v (f + g).fn x = pd v f.fn x + pd v g.fn x :=
  QM.pd_add (f.diff x) (g.diff x)
theorem H.pd_smul (v) (c : ℝ) (f : H) (x) : pd v (c • f).fn x = c * pd v f.fn x := by
  have := pd_mul (v := v) (differentiableAt_const c) (f.diff x)
  --> this : pd v (fun y => c * ↑f y) x = pd v (fun x => c) x * ↑f x + c * pd v (↑f) x
  simp only [pd_const, zero_mul, zero_add] at this; /-> this : pd v (fun y => c * ↑f y) x = c * pd v (↑f) x -/ exact this
def kin : Bil H := ∑ k : Fin 3, wform (fun _ => 1 / 2) (fun f : H => pd (unit k) f.fn) (H.pd_add _) (H.pd_smul _)
def ov : Bil H := pot fun _ => 1
def ov2 : Bil HH := pot2 fun _ => 1

theorem pot_apply {w : Fn} (hw : Weight w) (f g : H) : pot w f g = ∫ x, w x * (f x * g x) := by
  rw [pot, wform, dif_pos (by intros; fun_prop)]; /-> ⊢ ((LinearMap.mk₂ ℝ (fun f g => ∫ (x : Space), w x * (↑f x * ↑g x)) ⋯ ⋯ ⋯ ⋯) f) g = ∫ (x : Space), w x * (↑f x * ↑g x) -/ rfl
theorem pot2_apply {w} (hw : Weight w) (f g : HH) : pot2 w f g = ∫ x, w x * (f x * g x) := by
  rw [pot2, wform, dif_pos (by intros; fun_prop)]; /-> ⊢ ((LinearMap.mk₂ ℝ (fun f g => …) ⋯ ⋯ ⋯ ⋯) f) g = ∫ (x : Space × Space), w x * (↑f x * ↑g x) -/ rfl
theorem ov_apply (f g : H) : ov f g = ∫ x, f x * g x := by
  rw [ov, pot_apply (by fun_prop)]; /-> ⊢ ∫ (x : Space), 1 * (↑f x * ↑g x) = ∫ (x : Space), ↑f x * ↑g x -/ simp
theorem ov2_apply (f g : HH) : ov2 f g = ∫ x, f x * g x := by
  rw [ov2, pot2_apply (by fun_prop)]; /-> ⊢ ∫ (x : Space × Space), 1 * (↑f x * ↑g x) = ∫ (x : Space × Space), ↑f x * ↑g x -/ simp
theorem kin_apply (f g : H) : kin f g = (∫ x, ∑ k, pd (unit k) f.fn x * pd (unit k) g.fn x) / 2 := by
  rw [integral_finsetSum _ (by intros; /-> i✝ : Fin 3;  a✝ : i✝ ∈ univ  ⊢ Integrable (fun x => pd (unit i✝) (↑f) x * pd (unit i✝) (↑g) x) volume -/ fun_prop)]
  --> ⊢ (kin f) g = (∑ i, ∫ (a : Space), pd (unit i) (↑f) a * pd (unit i) (↑g) a) / 2
  simp only [kin, LinearMap.sum_apply, sum_div]
  --> ⊢ ∑ d, ((wform (fun x => 1 / 2) (fun f => pd (unit d) ↑f) ⋯ ⋯) f) g = ∑ i, (∫ (a : Space), …) / 2
  refine sum_congr rfl fun k _ => ?_
  --> k : Fin 3;  x✝ : k ∈ univ
  --> ⊢ ((wform (fun x => 1 / 2) (fun f => pd (unit k) ↑f) ⋯ ⋯) f) g = (∫ (a : Space), pd (unit k) (↑f) a * pd (unit k) (↑g) a) / 2
  rw [wform, dif_pos (by intros; fun_prop), LinearMap.mk₂_apply, integral_const_mul]; /-> ⊢ 1 / 2 * ∫ (a : Space), … = (∫ (a : Space), pd (unit k) (↑f) a * pd (unit k) (↑g) a) / 2 -/ ring
theorem wform_comm {E M : Type} [MeasureSpace E] [AddCommGroup M] [Module ℝ M] (w : E → ℝ) (A : M → E → ℝ)
    (ha hs f g) : wform w A ha hs f g = wform w A ha hs g f := by
  unfold wform; /-> ⊢ ((if h : ∀ (f g : M), Integrable (fun x => w x * (A f x * A g x)) volume then LinearMap.mk₂ ℝ (fun f g => ∫ (x : E), w x * (A f x * A g x)) ⋯ ⋯ ⋯ ⋯ else 0) f) g = ((if h : ∀ (f g : M), Integrable (fun x => w x * (A f x * A g x)) volume then LinearMap.mk₂ ℝ (fun f g => ∫ (x : E), w x * (A f x * A g x)) ⋯ ⋯ ⋯ ⋯ else 0) g) f -/ split_ifs <;> simp [mul_comm]
theorem pot_comm (w f g) : pot w f g = pot w g f := wform_comm ..
theorem pot2_comm (w f g) : pot2 w f g = pot2 w g f := wform_comm ..
theorem ov_comm (f g) : ov f g = ov g f := pot_comm ..
theorem ov2_comm (f g) : ov2 f g = ov2 g f := pot2_comm ..
theorem kin_comm (f g) : kin f g = kin g f := by simp [kin_apply, mul_comm]
theorem ov_nonneg (f) : 0 ≤ ov f f := by rw [ov_apply]; /-> ⊢ 0 ≤ ∫ (x : Space), ↑f x * ↑f x -/ exact integral_nonneg fun _ => mul_self_nonneg _
theorem kin_nonneg (f) : 0 ≤ kin f f := by
  rw [kin_apply]; /-> ⊢ 0 ≤ (∫ (x : Space), ∑ k, pd (unit k) (↑f) x * pd (unit k) (↑f) x) / 2 -/ exact div_nonneg (integral_nonneg fun _ => sum_nonneg fun _ _ => mul_self_nonneg _) zero_le_two
theorem ov2_tens (f g u v : H) : ov2 (tens f g) (tens u v) = ov f u * ov g v := by
  rw [ov2_apply, ov_apply, ov_apply, ← integral_prod_mul]; congr 1; ext; simp; /-> x✝ : Space × Space  ⊢ ↑f x✝.1 * ↑g x✝.2 * (↑u x✝.1 * ↑v x✝.2) = ↑f x✝.1 * ↑u x✝.1 * (↑g x✝.2 * ↑v x✝.2) -/ ring
theorem ov_zero {f : H} (h : ov f f = 0) : f = 0 := by
  rw [ov_apply, integral_eq_zero_iff_of_nonneg (fun _ => mul_self_nonneg _) (by fun_prop : Rapid fun x => f x * f x).integrable] at h
  --> h : (fun x => ↑f x * ↑f x) =ᵐ[volume] 0
  ext x
  --> x : Space  ⊢ ↑f x = ↑0 x
  simpa using congrFun ((Continuous.ae_eq_iff_eq volume (f := fun x => f x * f x) (by fun_prop) continuous_zero).1 h) x

section
variable {M : Type} [AddCommGroup M] [Module ℝ M]
/-- A linear combination. -/
def lc (n : ℕ) (c : ℕ → ℝ) (f : ℕ → M) : M := ∑ i ∈ range n, c i • f i
theorem lc_map (A : M →ₗ[ℝ] ℝ) (n c f) : A (lc n c f) = ∑ i ∈ range n, c i * A (f i) := by simp [lc]
theorem lc_left {N : Type} [AddCommGroup N] [Module ℝ N] (B : M →ₗ[ℝ] N →ₗ[ℝ] ℝ) (n c f g) :
    B (lc n c f) g = ∑ i ∈ range n, c i * B (f i) g := by simp [lc]
theorem lc_congr {n c d} {f g : ℕ → M} (h : ∀ i < n, c i = d i) (h' : ∀ i < n, f i = g i) : lc n c f = lc n d g :=
  sum_congr rfl fun i hi => by rw [h i (mem_range.1 hi), h' i (mem_range.1 hi)]
theorem scongr {A : Type} [AddCommMonoid A] {n : ℕ} {f g : ℕ → A} (h : ∀ i < n, f i = g i) :
    ∑ i ∈ range n, f i = ∑ i ∈ range n, g i := sum_congr rfl fun i hi => h i (mem_range.1 hi)
theorem sle {n : ℕ} {f g : ℕ → ℝ} (h : ∀ i < n, f i ≤ g i) :
    ∑ i ∈ range n, f i ≤ ∑ i ∈ range n, g i := sum_le_sum fun i hi => h i (mem_range.1 hi)
theorem bil_sum {ι} (B : Bil M) (s : Finset ι) (a b : ι → ℝ) (f g : ι → M) :
    B (∑ i ∈ s, a i • f i) (∑ i ∈ s, b i • g i) = ∑ i ∈ s, ∑ j ∈ s, B (f i) (g j) * (a i * b j) := by
  rw [map_sum B, LinearMap.sum_apply]
  --> ⊢ ∑ d ∈ s, (B (a d • f d)) (∑ i ∈ s, b i • g i) = ∑ i ∈ s, ∑ j ∈ s, (B (f i)) (g j) * (a i * b j)
  refine sum_congr rfl fun i _ => ?_
  --> i : ι;  x✝ : i ∈ s  ⊢ (B (a i • f i)) (∑ i ∈ s, b i • g i) = ∑ j ∈ s, (B (f i)) (g j) * (a i * b j)
  rw [map_sum]; refine sum_congr rfl fun j _ => ?_
  --> j : ι;  x✝ : j ∈ s  ⊢ (B (a i • f i)) (b j • g j) = (B (f i)) (g j) * (a i * b j)
  simp; /-> ⊢ b j * (a i * (B (f i)) (g j)) = (B (f i)) (g j) * (a i * b j) -/ ring
end

def ON (L : ℕ) (φ : ℕ → H) : Prop := ∀ p < L, ∀ q < L, ov (φ p) (φ q) = if p = q then 1 else 0
theorem ON.coef {L φ} (h : ON L φ) (c) {p} (hp : p < L) : ov (φ p) (lc L c φ) = c p := by
  rw [lc_map, scongr fun q hq => by rw [h p hp q hq]]; /-> ⊢ (∑ i ∈ range L, c i * if p = i then 1 else 0) = c p -/ simp [hp]
theorem ON.lc {L φ} (h : ON L φ) (c d) : ov (lc L c φ) (lc L d φ) = ∑ p ∈ range L, c p * d p := by
  rw [lc_left]; /-> ⊢ ∑ i ∈ range L, c i * (ov (φ i)) (BB.lc L d φ) = ∑ p ∈ range L, c p * d p -/ exact scongr fun p hp => by rw [h.coef _ hp]
theorem ON.mono {L K φ} (h : ON L φ) (hK : K ≤ L) : ON K φ := fun p hp q hq => h p (by omega) q (by omega)
theorem ON.bessel {L φ} (h : ON L φ) (f : H) : ∑ p ∈ range L, ov f (φ p) ^ 2 ≤ ov f f := by
  have := ov_nonneg (f - BB.lc L (fun p => ov f (φ p)) φ)
  --> this : 0 ≤ (ov (f - BB.lc L (fun p => (ov f) (φ p)) φ)) (f - BB.lc L (fun p => (ov f) (φ p)) φ)
  simp only [map_sub, LinearMap.sub_apply, h.lc] at this
  --> this : 0 ≤ (ov f) f - (ov (BB.lc L (fun p => (ov f) (φ p)) φ)) f - ((ov f) (BB.lc L (fun p => (ov f) (φ p)) φ) - ∑ p ∈ range L, (ov f) (φ p) * (ov f) (φ p))
  rw [ov_comm (BB.lc _ _ _), lc_map] at this
  --> this : 0 ≤ (ov f) f - ∑ i ∈ range L, (ov f) (φ i) * (ov f) (φ i) - (∑ i ∈ range L, (ov f) (φ i) * (ov f) (φ i) - …)
  simp only [sq]; /-> ⊢ ∑ x ∈ range L, (ov f) (φ x) * (ov f) (φ x) ≤ (ov f) f -/ linarith
end BB
end
end

-- Module Ga
section
noncomputable section
namespace BB
open QM Finset Real
open Numerics hiding psd
theorem pz_pos (x) : 0 < pz x := lt_max_of_lt_right (by norm_num)
theorem F0_eq (t) : F0 t = boys 0 t := by
  unfold F0; split_ifs with h; /-> h : t < 123e-11  ⊢ boys 0 t = boys 0 t -/ · rfl
  --> h : ¬t < 123e-11  ⊢ Fe √t = boys 0 t
  have t0 : 0 < t := by linarith
  have s0 := Real.sqrt_pos.2 t0
  --> s0 : 0 < √t
  have := (softCoulomb_eq_erf (√t) (r := 1) one_ne_zero).symm.trans (softCoulomb_eq_boys (√t) 1)
  --> this : erf (√t * 1) / 1 = 2 * √t / √π * boys 0 (√t ^ 2 * 1 ^ 2)
  simp only [mul_one, div_one, one_pow, Real.sq_sqrt t0.le] at this
  --> this : erf √t = 2 * √t / √π * boys 0 t
  rw [Fe, this]; /-> ⊢ √π * (2 * √t / √π * boys 0 t) / (2 * √t) = boys 0 t -/ field_simp
def gs (a : ℝ) (P x : Space) : ℝ := Real.exp (-a * ‖x - P‖ ^ 2)
variable {a b : ℝ} {P Q : Space}
theorem gs_trial (h : 0 < a) (P) : Trial (gs a P) := by unfold gs; fun_prop (disch := assumption)
@[fun_prop] theorem gs_diff (a P) : Differentiable ℝ (gs a P) := by
  unfold gs; exact ((((differentiable_id (𝕜 := ℝ)).sub_const P).norm_sq ℝ).const_mul (-a)).exp
theorem gs_pos (a P x) : 0 < gs a P x := Real.exp_pos _
theorem nsq (x : Space) : ‖x‖ ^ 2 = x 0 ^ 2 + x 1 ^ 2 + x 2 ^ 2 := by
  simp [EuclideanSpace.norm_sq_eq, Fin.sum_univ_three]
theorem pd_gs (a P k x) : pd (unit k) (gs a P) x = -2 * a * (x k - P k) * gs a P x := by
  have : gs a P = gto a P 0 := by funext x; simp [gs, gto]
  rw [this, pd_gto]; fin_cases k <;> simp [gto, Fin.prod_univ_three] <;> ring
theorem gs_herm (a P x) : hermiteGauss a 0 (P - x) = gs a P x := by rw [hermiteGauss_zero, norm_sub_rev, gs]
theorem gs_int (h : 0 < a) (P) : ∫ x, gs a P x = sp a := by
  have := hermiteGauss_gaussian (l := 0) (P := P) (C := 0) h le_rfl
  simp only [gs_herm] at this; simpa [gs, sp] using this
theorem rm_pos (h : 0 < a) (h' : 0 < b) : 0 < rm a b := by unfold rm; positivity
theorem gs_mul (h : 0 < a + b) (P Q x) : gs a P x * gs b Q x =
    gE a b (‖P - Q‖ ^ 2) * gs (a + b) ((a / (a + b)) • P + (b / (a + b)) • Q) x := by
  simp only [gs, gE, rm, ← Real.exp_add, nsq]; congr 1
  --> ⊢ -a * ((x - P).ofLp 0 ^ 2 + (x - P).ofLp 1 ^ 2 + (x - P).ofLp 2 ^ 2) + -b * ((x - Q).ofLp 0 ^ 2 + (x - Q).ofLp 1 ^ 2 + (x - Q).ofLp 2 ^ 2) = -(a * b / (a + b)) * ((P - Q).ofLp 0 ^ 2 + (P - Q).ofLp 1 ^ 2 + (P - Q).ofLp 2 ^ 2) + -(a + b) * ((x - …).ofLp 0 ^ 2 + (x - ((a / (a + b)) • P + (b / (a + b)) • Q)).ofLp 1 ^ 2 + (x - ((a / (a + b)) • P + (b / (a + b)) • Q)).ofLp 2 ^ 2)
  simp only [PiLp.sub_apply, PiLp.add_apply, PiLp.smul_apply, smul_eq_mul]; field_simp; ring

structure Rad (K : ℝ → ℝ) (m : ℝ → ℝ → ℝ) : Prop where
  w : Weight fun x : Space => K ‖x‖
  eq : ∀ a, 0 < a → ∀ P : Space, ∫ x, K ‖x‖ * gs a P x = m a (‖P‖ ^ 2)
variable {K : ℝ → ℝ} {m : ℝ → ℝ → ℝ}
theorem Rad.w1 (h : Rad K m) (C : Space) : Weight fun x : Space => K ‖x - C‖ :=
  h.w.comp (A := fun x : Space => x - C) (by fun_prop)
theorem Rad.w2 (h : Rad K m) : Weight fun x : Space × Space => K ‖x.1 - x.2‖ :=
  h.w.comp (A := fun x : Space × Space => x.1 - x.2) (by fun_prop)
theorem Rad.at (h : Rad K m) (ha : 0 < a) (P C) : ∫ x, K ‖x - C‖ * gs a P x = m a (‖P - C‖ ^ 2) := by
  rw [← h.eq a ha, ← integral_sub_right_eq_self (fun x => K ‖x‖ * gs a (P - C) x) C]; /-> ⊢ ∫ (x : Space), K ‖x - C‖ * gs a P x = ∫ (x : Space), K ‖x - C‖ * gs a (P - C) (x - C) ∂volume -/ simp [gs]
theorem rad_one : Rad (fun _ => 1) fun a _ => sp a := ⟨by fun_prop, fun a h P => by simpa using gs_int h P⟩
theorem rad_inv : Rad (fun r => 1 / r) gV := ⟨by fun_prop, fun a h P => by
  --> ⊢ ∫ (x : Space), 1 / ‖x‖ * gs a P x = gV a (‖P‖ ^ 2)
  have := hermiteGauss_coulomb (l := 0) (P := P) (C := 0) h
  --> this : ∫ (x : Space), 1 / ‖x - 0‖ * hermiteGauss a 0 (P - x) = 2 * π / a * hermiteCoulomb 0 a 0 (P - 0)
  simp only [gs_herm, sub_zero] at this
  --> this : ∫ (x : Space), 1 / ‖x‖ * gs a P x = 2 * π / a * hermiteCoulomb 0 a 0 P
  rw [this, gV, F0_eq]; simp only [hermiteCoulomb, hermiteGauss_zero, Numerics.boys]; congr 2; funext t; /-> t : ℝ  ⊢ (-2 * (a * t ^ 2)) ^ 0 * rexp (-(a * t ^ 2) * ‖P‖ ^ 2) = t ^ (2 * 0) * rexp (-(a * ‖P‖ ^ 2) * t ^ 2) -/ ring_nf⟩
theorem Rad.gauss (h : Rad K m) {c : ℝ} (hc : 0 < c) :
    Rad (fun r => K r * Real.exp (-c * r ^ 2)) fun a d => gE a c d * m (a + c) ((a / (a + c)) ^ 2 * d) := by
  refine ⟨h.w.mul_slow (by have := (gs_trial hc 0).slow; unfold gs at this; simpa using this), fun a ha P => ?_⟩
  --> a : ℝ;  ha : 0 < a;  P : Space
  --> ⊢ ∫ (x : Space), K ‖x‖ * rexp (-c * ‖x‖ ^ 2) * gs a P x = gE a c (‖P‖ ^ 2) * m (a + c) ((a / (a + c)) ^ 2 * ‖P‖ ^ 2)
  have e (x : Space) : K ‖x‖ * Real.exp (-c * ‖x‖ ^ 2) * gs a P x = gE a c (‖P‖ ^ 2) * (K ‖x‖ * gs (a + c) ((a / (a + c)) • P) x) := by
    have := gs_mul (add_pos ha hc) P 0 x
    --> this : gs a P x * gs c 0 x = gE a c (‖P - 0‖ ^ 2) * gs (a + c) ((a / (a + c)) • P + (c / (a + c)) • 0) x
    rw [gs.eq_1 c] at this; simp only [sub_zero, smul_zero, add_zero] at this; /-> this : gs a P x * rexp (-c * ‖x‖ ^ 2) = gE a c (‖P‖ ^ 2) * gs (a + c) ((a / (a + c)) • P) x -/ linear_combination K ‖x‖ * this
  simp only [e, integral_const_mul, h.eq _ (add_pos ha hc), norm_smul, mul_pow, Real.norm_eq_abs, sq_abs]

def wn (n : ℕ) (r : ℝ) := r ^ n * (1 / r)
theorem wn_two (n r) : wn (n + 2) r = r ^ (n + 1) := by
  by_cases h : r = 0; /-> h : r = 0 -/ · simp [h, wn]
  --> h : ¬r = 0
  unfold wn; field_simp; /-> ⊢ r ^ (n + 2) = r * r ^ (n + 1) -/ ring
def mA (a : ℝ) (P : Space) (n : ℕ) := ∫ x : Space, wn n ‖x‖ * gs a P x
def mB (a : ℝ) (P : Space) (n : ℕ) := ∫ x : Space, wn n ‖x‖ * ((∑ k, x k * P k) * gs a P x)
theorem wn_int (n) {f : Fn} (h : Rapid f) : Integrable fun x : Space => wn n ‖x‖ * f x := by unfold wn; /-> ⊢ Integrable (fun x => ‖x‖ ^ n * (1 / ‖x‖) * f x) volume -/ fun_prop
theorem ae_ne0 : ∀ᵐ x : Space, x ≠ 0 := by simp [ae_iff]
theorem stein (ha : 0 < a) (P Q : Space) (c : ℝ) (n : ℕ) (hg : ∀ k, Slow fun x : Space => wn n ‖x‖ * (c * x k + Q k))
    (h : Fn) (hh : Weight h)
    (e : ∀ x : Space, ‖x‖ ≠ 0 → wn n ‖x‖ * ((n - 1) * (c + (∑ k, x k * Q k) / ‖x‖ ^ 2) + 3 * c) = h x) :
    2 * a * ∫ x, wn n ‖x‖ * ((∑ k, (c * x k + Q k) * (x k - P k)) * gs a P x) = ∫ x, h x * gs a P x := by
  have T := gs_trial ha P
  --> T : Trial (gs a P)
  have := by_parts_singular (g := fun k (x : Space) => wn n ‖x‖ * (c * x k + Q k)) unit {()} (fun _ x => x)
    (fun _ _ => ⟨by fun_prop, ae_ne0⟩) hg hh T fun x hx => by
      --> x : Space;  hx : ∀ j ∈ {()}, x ≠ 0
      --> ⊢ (∀ (a : Fin 3), ContDiffAt ℝ 1 (fun x => wn n ‖x‖ * (c * x.ofLp a + Q.ofLp a)) x) ∧ ∑ a, pd (unit a) (fun x => wn n ‖x‖ * (c * x.ofLp a + Q.ofLp a)) x = h x
      have x0 : x ≠ 0 := hx () (by simp)
      have r0 : ‖x‖ ≠ 0 := norm_ne_zero_iff.2 x0
      have c1 : ContDiffAt ℝ 1 (fun x : Space => ‖x‖) x := contDiffAt_norm ℝ x0
      have c2 : ContDiffAt ℝ 1 (fun x : Space => wn n ‖x‖) x := (c1.pow n).mul (contDiffAt_const.div c1 r0)
      have d : HasDerivAt (wn n) ((n - 1) * wn n ‖x‖ / ‖x‖) ‖x‖ := by
        refine ((hasDerivAt_pow n ‖x‖).mul ((hasDerivAt_const _ (1 : ℝ)).div (hasDerivAt_id' ‖x‖) r0)).congr_deriv ?_
        --> ⊢ ↑n * ‖x‖ ^ (n - 1) * ((fun x => 1) / fun x => x) ‖x‖ + ‖x‖ ^ n * ((0 * ‖x‖ - 1 * 1) / ‖x‖ ^ 2) = (↑n - 1) * wn n ‖x‖ / ‖x‖
        rcases n with _ | n <;> simp [wn] <;> field_simp; /-> hg : ∀ (k : Fin 3), Slow fun x => wn (n + 1) ‖x‖ * (c * x.ofLp k + Q.ofLp k);  e : ∀ (x : Space), ‖x‖ ≠ 0 → wn (n + 1) ‖x‖ * ((↑(n + 1) - 1) * … + 3 * c) = h x;  c2 : ContDiffAt ℝ 1 (fun x => wn (n + 1) ‖x‖) x  ⊢ (↑n + 1) * ‖x‖ ^ n * ‖x‖ + -‖x‖ ^ (n + 1) = ↑n * ‖x‖ ^ (n + 1) -/ ring
      refine ⟨fun k => c2.mul (by fun_prop), ?_⟩
      --> ⊢ ∑ a, pd (unit a) (fun x => wn n ‖x‖ * (c * x.ofLp a + Q.ofLp a)) x = h x
      have p (k : Fin 3) : pd (unit k) (fun x : Space => wn n ‖x‖ * (c * x k + Q k)) x =
          wn n ‖x‖ * ((n - 1) * (x k * (c * x k + Q k) / ‖x‖ ^ 2) + c) := by
        have p1 := pd_norm k x0
        --> p1 : pd (unit k) (fun y => ‖y - 0‖) x = (x.ofLp k - WithLp.ofLp 0 k) / ‖x - 0‖
        simp only [sub_zero, PiLp.zero_apply] at p1
        --> p1 : pd (unit k) (fun y => ‖y‖) x = x.ofLp k / ‖x‖
        have p2 : pd (unit k) (fun x : Space => c * x k + Q k) x = c := pd_of_line (by fun_prop) (by
          --> ⊢ HasDerivAt (fun t => c * (x + t • unit k).ofLp k + Q.ofLp k) c 0
          simpa [unit] using (((hasDerivAt_id (0 : ℝ)).const_add (x k)).const_mul c))
        rw [pd_mul (c2.differentiableAt one_ne_zero) (by fun_prop), pd_comp (f := fun x : Space => ‖x‖) d (c1.differentiableAt one_ne_zero), p1, p2]
        --> ⊢ (↑n - 1) * wn n ‖x‖ / ‖x‖ * (x.ofLp k / ‖x‖) * (c * x.ofLp k + Q.ofLp k) + wn n ‖x‖ * c = …
        ring
      simp only [p, ← e x r0, Fin.sum_univ_three]; field_simp; rw [nsq]; ring
  --> this : ∑ a_1, ∫ (x : Space), wn n ‖x‖ * (c * x.ofLp a_1 + Q.ofLp a_1) * pd (unit a_1) (gs a P) x = -∫ (x : Space), h x * gs a P x
  rw [← integral_finsetSum _ fun k _ => ((Rapid.pd T _).slow_mul (hg k)).integrable] at this
  --> this : ∫ (a_1 : Space), ∑ i, wn n ‖a_1‖ * (c * a_1.ofLp i + Q.ofLp i) * pd (unit i) (gs a P) a_1 = -∫ (x : Space), h x * gs a P x
  rw [← neg_inj, ← this, ← integral_const_mul, ← integral_neg]; congr 1; funext x
  --> x : Space
  --> ⊢ -(2 * a * (wn n ‖x‖ * …)) = ∑ i, wn n ‖x‖ * (c * x.ofLp i + Q.ofLp i) * pd (unit i) (gs a P) x
  simp only [pd_gs, Fin.sum_univ_three]; ring
theorem mAB (ha : 0 < a) (P n) : mA a P (n + 2) = mB a P n + (n + 2) * (1 / (2 * a)) * mA a P n ∧
    mB a P (n + 2) = ‖P‖ ^ 2 * mA a P (n + 2) + (n + 1) * (1 / (2 * a)) * mB a P n := by
  have T := (gs_trial ha P).rapid
  --> T : Rapid (gs a P)
  have T' : Rapid fun x : Space => (∑ k, x k * P k) * gs a P x := T.slow_mul (by fun_prop)
  have s1 := stein ha P 0 1 n (fun k => Slow.mono (g := fun x : Space => ‖x‖ ^ n) (by fun_prop) (by unfold wn; fun_prop) fun x => by
    --> k : Fin 3;  x : Space  ⊢ |wn n ‖x‖ * (1 * x.ofLp k + WithLp.ofLp 0 k)| ≤ ‖x‖ ^ n
    have := div_le_one_of_le₀ (PiLp.norm_apply_le x k) (norm_nonneg _)
    --> this : ‖x.ofLp k‖ / ‖x‖ ≤ 1
    simp [wn, abs_mul, mul_assoc]; /-> ⊢ ‖x‖ ^ n * (‖x‖⁻¹ * |x.ofLp k|) ≤ ‖x‖ ^ n -/ exact mul_le_of_le_one_right (by positivity) (by rwa [inv_mul_eq_div]))
    (fun x => (n + 2) * wn n ‖x‖) (by unfold wn; fun_prop) (fun x _ => by simp; /-> x : Space;  x✝ : ‖x‖ ≠ 0  ⊢ wn n ‖x‖ * (↑n - 1 + 3) = (↑n + 2) * wn n ‖x‖ -/ ring)
  --> s1 : 2 * a * ∫ (x : Space), wn n ‖x‖ * ((∑ k, (1 * x.ofLp k + WithLp.ofLp 0 k) * (x.ofLp k - P.ofLp k)) * gs a P x) = ∫ (x : Space), (↑n + 2) * wn n ‖x‖ * gs a P x
  have s2 := stein ha P P 0 (n + 2) (fun k => by simp only [wn_two]; /-> k : Fin 3  ⊢ Slow fun x => ‖x‖ ^ (n + 1) * (0 * x.ofLp k + P.ofLp k) -/ fun_prop)
    (fun x => (n + 1) * (wn n ‖x‖ * ∑ k, x k * P k)) (by unfold wn; fun_prop) (fun x _ => by simp [wn]; field_simp; /-> x : Space;  x✝ : ‖x‖ ≠ 0  ⊢ ‖x‖ ^ (n + 2) * (↑n + 2 - 1) * ∑ x_1, x.ofLp x_1 * P.ofLp x_1 = (‖x‖ ^ 2 * ∑ x_1, x.ofLp x_1 * P.ofLp x_1) * (↑n + 1) * ‖x‖ ^ n -/ ring)
  --> s2 : 2 * a * ∫ (x : Space), wn (n + 2) ‖x‖ * ((∑ k, (0 * x.ofLp k + P.ofLp k) * (x.ofLp k - P.ofLp k)) * gs a P x) = ∫ (x : Space), (↑n + 1) * (wn n ‖x‖ * ∑ k, x.ofLp k * P.ofLp k) * gs a P x
  have e1 : 2 * a * (mA a P (n + 2) - mB a P n) = (n + 2) * mA a P n := by
    rw [mA, mB, mA, ← integral_sub (wn_int _ T) (wn_int _ T'), ← integral_const_mul ((n : ℝ) + 2)]
    --> ⊢ 2 * a * ∫ (a_1 : Space), wn (n + 2) ‖a_1‖ * gs a P a_1 - wn n ‖a_1‖ * ((∑ k, a_1.ofLp k * P.ofLp k) * gs a P a_1) = ∫ (a_1 : Space), (↑n + 2) * (wn n ‖a_1‖ * gs a P a_1)
    refine Eq.trans ?_ (s1.trans (by simp only [mul_assoc])); congr 2; funext x
    --> x : Space
    --> ⊢ wn (n + 2) ‖x‖ * gs a P x - wn n ‖x‖ * ((∑ k, x.ofLp k * P.ofLp k) * gs a P x) = wn n ‖x‖ * ((∑ k, (1 * x.ofLp k + WithLp.ofLp 0 k) * (x.ofLp k - P.ofLp k)) * gs a P x)
    simp [wn, pow_add _ n 2, nsq, Fin.sum_univ_three]; /-> ⊢ ‖x‖ ^ n * (x.ofLp 0 ^ 2 + x.ofLp 1 ^ 2 + x.ofLp 2 ^ 2) * ‖x‖⁻¹ * gs a P x - ‖x‖ ^ n * ‖x‖⁻¹ * ((x.ofLp 0 * P.ofLp 0 + x.ofLp 1 * P.ofLp 1 + x.ofLp 2 * P.ofLp 2) * gs a P x) = ‖x‖ ^ n * ‖x‖⁻¹ * ((x.ofLp 0 * (x.ofLp 0 - P.ofLp 0) + x.ofLp 1 * (x.ofLp 1 - P.ofLp 1) + x.ofLp 2 * (x.ofLp 2 - P.ofLp 2)) * gs a P x) -/ ring
  have e2 : 2 * a * (mB a P (n + 2) - ‖P‖ ^ 2 * mA a P (n + 2)) = (n + 1) * mB a P n := by
    rw [mA, mB, mB, ← integral_const_mul (‖P‖ ^ 2), ← integral_sub (wn_int _ T') ((wn_int _ T).const_mul _), ← integral_const_mul ((n : ℝ) + 1)]
    --> ⊢ 2 * a * ∫ (a_1 : Space), wn (n + 2) ‖a_1‖ * ((∑ k, a_1.ofLp k * P.ofLp k) * gs a P a_1) - ‖P‖ ^ 2 * (wn (n + 2) ‖a_1‖ * gs a P a_1) = ∫ (a_1 : Space), (↑n + 1) * (wn n ‖a_1‖ * ((∑ k, a_1.ofLp k * P.ofLp k) * gs a P a_1))
    refine Eq.trans ?_ (s2.trans (by simp only [mul_assoc])); congr 2; funext x
    --> x : Space
    --> ⊢ wn (n + 2) ‖x‖ * ((∑ k, x.ofLp k * P.ofLp k) * gs a P x) - ‖P‖ ^ 2 * (wn (n + 2) ‖x‖ * gs a P x) = wn (n + 2) ‖x‖ * ((∑ k, (0 * x.ofLp k + P.ofLp k) * (x.ofLp k - P.ofLp k)) * gs a P x)
    simp [nsq, Fin.sum_univ_three]; /-> ⊢ wn (n + 2) ‖x‖ * ((x.ofLp 0 * P.ofLp 0 + x.ofLp 1 * P.ofLp 1 + x.ofLp 2 * P.ofLp 2) * gs a P x) - (P.ofLp 0 ^ 2 + P.ofLp 1 ^ 2 + P.ofLp 2 ^ 2) * (wn (n + 2) ‖x‖ * gs a P x) = wn (n + 2) ‖x‖ * ((P.ofLp 0 * (x.ofLp 0 - P.ofLp 0) + P.ofLp 1 * (x.ofLp 1 - P.ofLp 1) + P.ofLp 2 * (x.ofLp 2 - P.ofLp 2)) * gs a P x) -/ ring
  constructor <;> field_simp <;> linarith
theorem mB_zero (ha : 0 < a) (P) : mB a P 0 = ‖P‖ ^ 2 * (gV a (‖P‖ ^ 2) - 2 * π / a * boys 1 (a * ‖P‖ ^ 2)) ∧ mB a P 1 = ‖P‖ ^ 2 * sp a := by
  have T := (gs_trial ha P).rapid
  --> T : Rapid (gs a P)
  have e (k : Fin 3) (p X) : hermiteGauss p (Pi.single k 1) X = -2 * p * X k * Real.exp (-p * ‖X‖ ^ 2) := by
    have d0 (x) : qm_gauss_derivative 0 p x = 1 := by rw [qm_gauss_derivative]; /-> ⊢ (if 0 = 0 then 1 else -2 * p * if 0 = 1 then x else x * qm_gauss_derivative (0 - 1) p x + ↑(0 - 1) * qm_gauss_derivative (0 - 2) p x) = 1 -/ simp
    have d1 (x) : qm_gauss_derivative 1 p x = -2 * p * x := by rw [qm_gauss_derivative]; /-> ⊢ (if 1 = 0 then 1 else -2 * p * if 1 = 1 then x else x * qm_gauss_derivative (1 - 1) p x + ↑(1 - 1) * qm_gauss_derivative (1 - 2) p x) = -2 * p * x -/ simp
    fin_cases k <;> simp [hermiteGauss, Fin.prod_univ_three, d0, d1]
  have e1 (n) : mB a P n = ‖P‖ ^ 2 * mA a P n + ∑ k, P k / (2 * a) * ∫ x, wn n ‖x‖ * hermiteGauss a (Pi.single k 1) (P - x) := by
    have I (k : Fin 3) := (wn_int n (f := fun x => hermiteGauss a (Pi.single k 1) (P - x)) (by fun_prop (disch := assumption))).const_mul (P k / (2 * a))
    --> I : ∀ (k : Fin 3), Integrable (fun x => P.ofLp k / (2 * a) * (wn n ‖x‖ * hermiteGauss a (Pi.single k 1) (P - x))) volume
    simp only [mA, mB, ← integral_const_mul]
    --> ⊢ ∫ (x : Space), wn n ‖x‖ * ((∑ x_1, x.ofLp x_1 * P.ofLp x_1) * gs a P x) = (∫ (a_1 : Space), ‖P‖ ^ 2 * (wn n ‖a_1‖ * gs a P a_1)) + ∑ x, ∫ (a_1 : Space), P.ofLp x / (2 * a) * (wn n ‖a_1‖ * hermiteGauss a (Pi.single x 1) (P - a_1))
    rw [← integral_finsetSum _ fun k _ => I k, ← integral_add ((wn_int _ T).const_mul _) (integrable_finsetSum _ fun k _ => I k)]
    --> ⊢ … = ∫ (a_1 : Space), ‖P‖ ^ 2 * (wn n ‖a_1‖ * gs a P a_1) + ∑ i, P.ofLp i / (2 * a) * (wn n ‖a_1‖ * hermiteGauss a (Pi.single i 1) (P - a_1))
    congr 1; funext x; simp only [e, gs, norm_sub_rev P, nsq P, Fin.sum_univ_three, PiLp.sub_apply]; field_simp; /-> x : Space  ⊢ wn n ‖x‖ * (x.ofLp 0 * P.ofLp 0 + x.ofLp 1 * P.ofLp 1 + x.ofLp 2 * P.ofLp 2) = wn n ‖x‖ * (P.ofLp 0 ^ 2 + P.ofLp 1 ^ 2 + P.ofLp 2 ^ 2 + (-(P.ofLp 0 * (P.ofLp 0 - x.ofLp 0)) + -(P.ofLp 1 * (P.ofLp 1 - x.ofLp 1)) + -(P.ofLp 2 * (P.ofLp 2 - x.ofLp 2)))) -/ ring
  constructor
  --> ⊢ mB a P 0 = ‖P‖ ^ 2 * (gV a (‖P‖ ^ 2) - 2 * π / a * boys 1 (a * ‖P‖ ^ 2))
  · have c (k : Fin 3) : ∫ x, 1 / ‖x‖ * hermiteGauss a (Pi.single k 1) (P - x) = 2 * π / a * (-2 * a * P k * boys 1 (a * ‖P‖ ^ 2)) := by
      have := hermiteGauss_coulomb (l := Pi.single k 1) (P := P) (C := 0) ha
      --> this : ∫ (x : Space), 1 / ‖x - 0‖ * hermiteGauss a (Pi.single k 1) (P - x) = 2 * π / a * hermiteCoulomb 0 a (Pi.single k 1) (P - 0)
      simp only [sub_zero] at this; rw [this, Numerics.boys, ← intervalIntegral.integral_const_mul (-2 * a * P k), hermiteCoulomb]
      --> this : ∫ (x : Space), 1 / ‖x‖ * … = 2 * π / a * hermiteCoulomb 0 a (Pi.single k 1) P
      --> ⊢ 2 * π / a * ∫ (w : ℝ) in 0..1, (-2 * (a * w ^ 2)) ^ 0 * hermiteGauss (a * w ^ 2) (Pi.single k 1) P = 2 * π / a * ∫ (x : ℝ) in 0..1, -2 * a * P.ofLp k * (x ^ (2 * 1) * rexp (-(a * ‖P‖ ^ 2) * x ^ 2))
      congr 2; funext t; rw [e]; /-> t : ℝ  ⊢ (-2 * (a * t ^ 2)) ^ 0 * (-2 * (a * t ^ 2) * P.ofLp k * rexp (-(a * t ^ 2) * ‖P‖ ^ 2)) = -2 * a * P.ofLp k * (t ^ (2 * 1) * rexp (-(a * ‖P‖ ^ 2) * t ^ 2)) -/ ring_nf
    simp only [e1, mA, wn, pow_zero, one_mul, c, rad_inv.eq a ha, Fin.sum_univ_three]
    --> ⊢ ‖P‖ ^ 2 * gV a (‖P‖ ^ 2) + (P.ofLp 0 / (2 * a) * (2 * π / a * (-2 * a * P.ofLp 0 * boys 1 (a * ‖P‖ ^ 2))) + P.ofLp 1 / (2 * a) * (2 * π / a * (-2 * a * P.ofLp 1 * boys 1 (a * ‖P‖ ^ 2))) + P.ofLp 2 / (2 * a) * (2 * π / a * (-2 * a * P.ofLp 2 * boys 1 (a * ‖P‖ ^ 2)))) = …
    generalize boys 1 _ = B; rw [nsq]; field_simp; /-> B : ℝ  ⊢ (P.ofLp 0 ^ 2 + P.ofLp 1 ^ 2 + P.ofLp 2 ^ 2) * gV a (P.ofLp 0 ^ 2 + P.ofLp 1 ^ 2 + P.ofLp 2 ^ 2) * a + 2 * π * B * (-P.ofLp 0 ^ 2 + -P.ofLp 1 ^ 2 + -P.ofLp 2 ^ 2) = (P.ofLp 0 ^ 2 + P.ofLp 1 ^ 2 + P.ofLp 2 ^ 2) * (gV a (P.ofLp 0 ^ 2 + P.ofLp 1 ^ 2 + P.ofLp 2 ^ 2) * a - 2 * π * B) -/ ring
  --> ⊢ mB a P 1 = ‖P‖ ^ 2 * sp a
  · have u (f : Fn) : ∫ x, wn 1 ‖x‖ * f x = ∫ x, f x := integral_congr_ae (ae_ne0.mono fun x h => by simp [wn, h])
    have c (k : Fin 3) : ∫ x, hermiteGauss a (Pi.single k 1) (P - x) = 0 := by
      simpa [e k 0] using hermiteGauss_gaussian (l := Pi.single k 1) (P := P) (C := 0) ha le_rfl
    simp [e1, mA, u, c, gs_int ha]
theorem mA_all (ha : 0 < a) (P) : mA a P 0 = gV a (‖P‖ ^ 2) ∧ mA a P 1 = sp a ∧ mA a P 2 = gR a (‖P‖ ^ 2) ∧
    mA a P 3 = (‖P‖ ^ 2 + 3 * (1 / (2 * a))) * sp a := by
  have h0 : mA a P 0 = gV a (‖P‖ ^ 2) := by simp only [mA, wn, pow_zero, one_mul, rad_inv.eq a ha]
  have h1 : mA a P 1 = sp a := (integral_congr_ae (ae_ne0.mono fun x h => by simp [wn, h])).trans (gs_int ha P)
  refine ⟨h0, h1, ?_, ?_⟩
  --> ⊢ mA a P 2 = gR a (‖P‖ ^ 2)
  · rw [(mAB ha P 0).1, (mB_zero ha P).1, h0, gR, gR0, gV, F0_eq]
    --> ⊢ ‖P‖ ^ 2 * (2 * π / a * boys 0 (a * ‖P‖ ^ 2) - 2 * π / a * boys 1 (a * ‖P‖ ^ 2)) + (↑0 + 2) * (1 / (2 * a)) * (2 * π / a * boys 0 (a * ‖P‖ ^ 2)) = (‖P‖ ^ 2 + 1 / (2 * a)) * (2 * π / a * boys 0 (a * ‖P‖ ^ 2)) + π / a ^ 2 * rexp (-(a * ‖P‖ ^ 2))
    have := boys_succ 0 (a * ‖P‖ ^ 2)
    --> this : (2 * ↑0 + 1) * boys 0 (a * ‖P‖ ^ 2) = 2 * (a * ‖P‖ ^ 2) * boys (0 + 1) (a * ‖P‖ ^ 2) + rexp (-(a * ‖P‖ ^ 2))
    simp only [Nat.cast_zero, mul_zero, zero_add, one_mul] at this ⊢; rw [this]; field_simp; /-> this : boys 0 (a * ‖P‖ ^ 2) = 2 * (a * ‖P‖ ^ 2) * boys 1 (a * ‖P‖ ^ 2) + rexp (-(a * ‖P‖ ^ 2))  ⊢ 2 * (‖P‖ ^ 2 * a * (‖P‖ ^ 2 * 2 * a * boys 1 (‖P‖ ^ 2 * a) + rexp (-(‖P‖ ^ 2 * a)) - boys 1 (‖P‖ ^ 2 * a)) + (‖P‖ ^ 2 * 2 * a * boys 1 (‖P‖ ^ 2 * a) + rexp (-(‖P‖ ^ 2 * a)))) = (‖P‖ ^ 2 * 2 * a * boys 1 (‖P‖ ^ 2 * a) + rexp (-(‖P‖ ^ 2 * a))) * (‖P‖ ^ 2 * 2 * a + 1) + rexp (-(‖P‖ ^ 2 * a)) -/ ring
  --> ⊢ mA a P 3 = (‖P‖ ^ 2 + 3 * (1 / (2 * a))) * sp a
  · rw [(mAB ha P 1).1, (mB_zero ha P).2, h1]; push_cast; /-> ⊢ ‖P‖ ^ 2 * sp a + (1 + 2) * (1 / (2 * a)) * sp a = (‖P‖ ^ 2 + 3 * (1 / (2 * a))) * sp a -/ ring
theorem mA_pow (a P n) : ∫ x, ‖x‖ ^ (n + 1) * gs a P x = mA a P (n + 2) := by simp only [mA, wn_two]
theorem rad_r : Rad (fun r => r) gR := ⟨by fun_prop, fun a h P => by simpa using (mA_pow a P 0).trans (mA_all h P).2.2.1⟩
theorem rad_sq : Rad (fun r => r ^ 2) fun a d => (d + 3 * (1 / (2 * a))) * sp a :=
  ⟨by fun_prop, fun a h P => (mA_pow a P 1).trans (mA_all h P).2.2.2⟩
def rho (r : ℝ) := ∑ i ∈ range 6, cP i * r ^ (i + 1)
theorem rad_rho : Rad rho gP := ⟨by unfold rho; fun_prop, fun a h P => by
  --> ⊢ ∫ (x : Space), rho ‖x‖ * gs a P x = gP a (‖P‖ ^ 2)
  have T := (gs_trial h P).rapid
  --> T : Rapid (gs a P)
  have r (n : ℕ) : mA a P (n + 4) = (‖P‖ ^ 2 + (2 * n + 5) * (1 / (2 * a))) * mA a P (n + 2) - (n + 1) * (n + 2) * (1 / (2 * a)) ^ 2 * mA a P n := by
    rw [(mAB h P (n + 2)).1, (mAB h P n).2, (mAB h P n).1]; push_cast; /-> ⊢ ‖P‖ ^ 2 * (mB a P n + (↑n + 2) * (1 / (2 * a)) * mA a P n) + (↑n + 1) * (1 / (2 * a)) * mB a P n + (↑n + 2 + 2) * (1 / (2 * a)) * (mB a P n + (↑n + 2) * (1 / (2 * a)) * mA a P n) = … * (mB a P n + (↑n + 2) * (1 / (2 * a)) * mA a P n) - … -/ ring
  obtain ⟨h0, h1, h2, h3⟩ := mA_all h P
  --> h0 : mA a P 0 = gV a (‖P‖ ^ 2);  h1 : mA a P 1 = sp a;  h2 : mA a P 2 = gR a (‖P‖ ^ 2)
  --> h3 : mA a P 3 = (‖P‖ ^ 2 + 3 * (1 / (2 * a))) * sp a
  simp only [rho, sum_mul, mul_assoc]
  --> ⊢ ∫ (x : Space), ∑ x_1 ∈ range 6, cP x_1 * (‖x‖ ^ (x_1 + 1) * gs a P x) = gP a (‖P‖ ^ 2)
  rw [integral_finsetSum _ fun i _ => ((T.slow_mul (by fun_prop)).integrable).const_mul _]
  --> ⊢ ∑ i ∈ range 6, ∫ (a_1 : Space), cP i * (‖a_1‖ ^ (i + 1) * gs a P a_1) = gP a (‖P‖ ^ 2)
  simp only [integral_const_mul, mA_pow]
  --> ⊢ ∑ x ∈ range 6, cP x * mA a P (x + 2) = gP a (‖P‖ ^ 2)
  simp only [sum_range_succ, sum_range_zero, Nat.reduceAdd, r, h0, h1, h2, h3, gP, gR]; push_cast; ring⟩

structure Ga where
  (w a x y z : ℝ)
  pos : 0 < a
def Ga.c (g : Ga) : Space := !₂[g.x, g.y, g.z]
def Ga.h (g : Ga) : H := g.w • H.mk (gs g.a g.c) (gs_trial g.pos _) (gs_diff _ _)
theorem Ga.h_apply (g : Ga) (x) : g.h x = g.w * gs g.a g.c x := rfl
def Ga.d (g h : Ga) := dd g.x g.y g.z h.x h.y h.z
theorem dd_eq (x y z u v w) : ‖(!₂[x, y, z] - !₂[u, v, w] : Space)‖ ^ 2 = dd x y z u v w := by simp [nsq, dd]
theorem Ga.d_eq (g h : Ga) : ‖g.c - h.c‖ ^ 2 = g.d h := dd_eq ..
def Ga.mul (g h : Ga) : Ga := ⟨g.w * h.w * gE g.a h.a (g.d h), g.a + h.a, ce g.a g.x h.a h.x, ce g.a g.y h.a h.y,
  ce g.a g.z h.a h.z, add_pos g.pos h.pos⟩
theorem Ga.mul_apply (g h : Ga) (x) : g.h x * h.h x = (g.mul h).h x := by
  have : (g.a / (g.a + h.a)) • g.c + (h.a / (g.a + h.a)) • h.c = (g.mul h).c := by
    ext k; /-> k : Fin 3  ⊢ ((g.a / (g.a + h.a)) • g.c + (h.a / (g.a + h.a)) • h.c).ofLp k = (g.mul h).c.ofLp k -/ fin_cases k <;> simp [Ga.c, Ga.mul, ce] <;> ring
  simp only [Ga.h_apply]; rw [mul_mul_mul_comm, gs_mul (add_pos g.pos h.pos), this, Ga.d_eq, ← mul_assoc]; /-> ⊢ g.w * h.w * gE g.a h.a (g.d h) * gs (g.a + h.a) (g.mul h).c x = (g.mul h).w * gs (g.mul h).a (g.mul h).c x -/ rfl
def Ga.mo (g : Ga) (m : ℝ → ℝ → ℝ) (X Y Z : ℝ) := g.w * m g.a (dd g.x g.y g.z X Y Z)
theorem Rad.ga (r : Rad K m) (g : Ga) (X Y Z) : ∫ x, K ‖x - !₂[X, Y, Z]‖ * g.h x = g.mo m X Y Z := by
  simp only [Ga.h_apply, mul_left_comm _ g.w, integral_const_mul, r.at g.pos, Ga.c, dd_eq, Ga.mo]
theorem Rad.pot (r : Rad K m) (g h : Ga) (X Y Z) : pot (fun x => K ‖x - !₂[X, Y, Z]‖) g.h h.h = (g.mul h).mo m X Y Z := by
  simp only [pot_apply (r.w1 _), Ga.mul_apply, r.ga]
theorem ov_ga (g h : Ga) : ov g.h h.h = g.w * h.w * gS g.a h.a (g.d h) := by
  have := rad_one.ga (g.mul h) 0 0 0
  --> this : ∫ (x : Space), 1 * ↑(g.mul h).h x = (g.mul h).mo (fun a x => sp a) 0 0 0
  simp only [one_mul] at this; simp only [ov_apply, Ga.mul_apply, this]; simp only [Ga.mo, Ga.mul, gS]; /-> this : ∫ (x : Space), ↑(g.mul h).h x = (g.mul h).mo (fun a x => sp a) 0 0 0  ⊢ g.w * h.w * gE g.a h.a (g.d h) * sp (g.a + h.a) = g.w * h.w * (gE g.a h.a (g.d h) * sp (g.a + h.a)) -/ ring
theorem kin_ga (g h : Ga) : kin g.h h.h = g.w * h.w * gT g.a h.a (g.d h) := by
  have : kin g.h h.h = g.a * h.a * (pot (fun x => ‖x - g.c‖ ^ 2) g.h h.h + pot (fun x => ‖x - h.c‖ ^ 2) g.h h.h - g.d h * ov g.h h.h) := by
    rw [kin_apply, pot_apply (by fun_prop), pot_apply (by fun_prop), ov_apply, ← integral_const_mul, ← integral_add (by fun_prop) (by fun_prop),
      ← integral_sub (by fun_prop) (by fun_prop), ← integral_const_mul, ← integral_div]
    --> ⊢ ∫ (a : Space), (∑ k, pd (unit k) (↑g.h) a * pd (unit k) (↑h.h) a) / 2 = ∫ (a : Space), g.a * h.a * (‖a - g.c‖ ^ 2 * (↑g.h a * ↑h.h a) + ‖a - h.c‖ ^ 2 * (↑g.h a * ↑h.h a) - g.d h * (↑g.h a * ↑h.h a))
    congr 1; funext x
    --> x : Space
    --> ⊢ (∑ k, pd (unit k) (↑g.h) x * pd (unit k) (↑h.h) x) / 2 = g.a * h.a * (‖x - g.c‖ ^ 2 * (↑g.h x * ↑h.h x) + ‖x - h.c‖ ^ 2 * (↑g.h x * ↑h.h x) - g.d h * (↑g.h x * ↑h.h x))
    simp only [Ga.h, H.pd_smul, H.smul_apply, H.mk_fn, pd_gs, ← Ga.d_eq, nsq, Fin.sum_univ_three, PiLp.sub_apply]; ring
  have p := add_pos g.pos h.pos
  --> p : 0 < g.a + h.a
  rw [this, ov_ga, Ga.c, Ga.c, rad_sq.pot, rad_sq.pot]; simp only [Ga.mo, Ga.mul, gT, gS]
  generalize gE _ _ _ = E
  --> E : ℝ  ⊢ (long)
  simp only [Ga.d, dd, ce, rm]; field_simp; ring

def hmul : H →ₗ[ℝ] H →ₗ[ℝ] H := LinearMap.mk₂ ℝ (fun f g => H.mk (fun x => f x * g x) (by fun_prop) (by fun_prop))
  (by intros; ext; simp; ring) (by intros; ext; simp; ring) (by intros; ext; simp; ring) (by intros; ext; simp; /-> m✝ n✝ : H  ⊢ ↑m✝ x✝ * (c✝ * ↑n✝ x✝) = c✝ * (↑m✝ x✝ * ↑n✝ x✝) -/ ring)
@[simp] theorem hmul_apply (f g : H) (x) : hmul f g x = f x * g x := rfl
theorem hmul_comm (f g) : hmul f g = hmul g f := by ext; /-> x✝ : Space  ⊢ ↑((hmul f) g) x✝ = ↑((hmul g) f) x✝ -/ simp [mul_comm]
theorem hmul_ga (g h : Ga) : hmul g.h h.h = (g.mul h).h := H.ext (g.mul_apply h)
theorem Rad.int (r : Rad K m) (F : HH) : Integrable fun x : Space × Space => K ‖x.1 - x.2‖ * F x :=
  (r.w2.mul_rapid F.rapid).integrable
def Rad.I (r : Rad K m) : Bil H := tens.compr₂
  { toFun := fun F => ∫ x : Space × Space, K ‖x.1 - x.2‖ * F x
    map_add' := fun F G => by simp only [HH.add_apply, mul_add]; /-> ⊢ ∫ (x : Space × Space), K ‖x.1 - x.2‖ * ↑F x + K ‖x.1 - x.2‖ * ↑G x = (∫ (x : Space × Space), K ‖x.1 - x.2‖ * ↑F x) + ∫ (x : Space × Space), K ‖x.1 - x.2‖ * ↑G x -/ exact integral_add (r.int F) (r.int G)
    map_smul' := fun c F => by simp [mul_left_comm _ c, integral_const_mul] }
theorem Rad.I_apply (r : Rad K m) (f g) : r.I f g = ∫ x : Space × Space, K ‖x.1 - x.2‖ * (f x.1 * g x.2) := rfl
theorem Rad.I_comm (r : Rad K m) (f g) : r.I f g = r.I g f := by
  rw [r.I_apply, r.I_apply]; refine (integral_prod_swap _).symm.trans ?_
  --> ⊢ ∫ (z : Space × Space), K ‖z.swap.1 - z.swap.2‖ * (↑f z.swap.1 * ↑g z.swap.2) ∂volume.prod volume = ∫ (x : Space × Space), K ‖x.1 - x.2‖ * (↑g x.1 * ↑f x.2)
  congr 1; funext x; /-> x : Space × Space  ⊢ K ‖x.swap.1 - x.swap.2‖ * (↑f x.swap.1 * ↑g x.swap.2) = K ‖x.1 - x.2‖ * (↑g x.1 * ↑f x.2) -/ simp [norm_sub_rev x.1, mul_comm]
theorem Rad.I_left (r : Rad K m) (g : Ga) (f) : r.I g.h f = ∫ y, g.w * m g.a (‖y - g.c‖ ^ 2) * f y := by
  rw [r.I_apply]; refine (integral_prod_symm _ (r.int (tens g.h f))).trans ?_
  --> ⊢ ∫ (y : Space) (x : Space), K ‖(x, y).1 - (x, y).2‖ * ↑((tens g.h) f) (x, y) = …
  congr 1; funext y; rw [norm_sub_rev y, ← r.at g.pos, ← integral_const_mul, ← integral_mul_const]
  --> y : Space  ⊢ ∫ (x : Space), … = ∫ (a : Space), g.w * (K ‖a - y‖ * gs g.a g.c a) * ↑f y
  congr 1; funext x; simp only [tens_apply, Ga.h_apply]; /-> x : Space  ⊢ K ‖x - y‖ * (g.w * gs g.a g.c x * ↑f y) = g.w * (K ‖x - y‖ * gs g.a g.c x) * ↑f y -/ ring
theorem Rad.I_ga (r : Rad K m) (g h : Ga) : r.I g.h h.h = g.w * h.w * (sp (g.a + h.a) * m (rm g.a h.a) (g.d h)) := by
  have := hermiteGauss_interaction (l := 0) (m := 0) (P := g.c) (Q := h.c) g.pos h.pos r.w
  --> this : ∫ (x : Space) (y : Space), hermiteGauss g.a 0 (g.c - x) * hermiteGauss h.a 0 (h.c - y) * K ‖x - y‖ = (-1) ^ (0 0 + 0 1 + 0 2) * √(π / (g.a + h.a)) ^ 3 * ∫ (x : Space), K ‖x - h.c‖ * hermiteGauss (g.a * h.a / (g.a + h.a)) (0 + 0) (g.c - x)
  simp only [add_zero, gs_herm, Pi.zero_apply, pow_zero, one_mul] at this
  --> this : ∫ (x : Space) (y : Space), gs g.a g.c x * gs h.a h.c y * K ‖x - y‖ = √(π / (g.a + h.a)) ^ 3 * ∫ (x : Space), K ‖x - h.c‖ * gs (g.a * h.a / (g.a + h.a)) g.c x
  rw [← Ga.d_eq, ← r.at (rm_pos g.pos h.pos), sp, rm, ← this, r.I_apply]
  --> ⊢ ∫ (x : Space × Space), K ‖x.1 - x.2‖ * (↑g.h x.1 * ↑h.h x.2) = g.w * h.w * ∫ (x : Space) (y : Space), gs g.a g.c x * gs h.a h.c y * K ‖x - y‖
  refine (integral_prod _ (r.int (tens g.h h.h))).trans ?_
  --> ⊢ ∫ (x : Space) (y : Space), K ‖(x, y).1 - (x, y).2‖ * ↑((tens g.h) h.h) (x, y) = …
  simp only [← integral_const_mul]; congr 1; funext x; congr 1; funext y; simp only [tens_apply, Ga.h_apply]; /-> x y : Space  ⊢ K ‖x - y‖ * (g.w * gs g.a g.c x * (h.w * gs h.a h.c y)) = g.w * h.w * (gs g.a g.c x * gs h.a h.c y * K ‖x - y‖) -/ ring
theorem Rad.pot2 (r : Rad K m) (f g u v) : pot2 (fun x => K ‖x.1 - x.2‖) (tens f g) (tens u v) = r.I (hmul f u) (hmul g v) := by
  rw [pot2_apply r.w2, r.I_apply]; congr 1; funext x; simp only [tens_apply, hmul_apply]; /-> x : Space × Space  ⊢ K ‖x.1 - x.2‖ * (↑f x.1 * ↑g x.2 * (↑u x.1 * ↑v x.2)) = K ‖x.1 - x.2‖ * (↑f x.1 * ↑u x.1 * (↑g x.2 * ↑v x.2)) -/ ring
def JJ : Bil H := (1 / (2 * π)) • rad_inv.I
theorem JJ_apply (f g) : JJ f g = 1 / (2 * π) * rad_inv.I f g := rfl
theorem JJ_comm (f g) : JJ f g = JJ g f := by rw [JJ_apply, JJ_apply, Rad.I_comm]
theorem JJ_ga (g h : Ga) : JJ g.h h.h = g.w * h.w * gJ g.a h.a (g.d h) := by
  rw [JJ_apply, Rad.I_ga, gV, gJ]; /-> ⊢ 1 / (2 * π) * (g.w * h.w * (sp (g.a + h.a) * (2 * π / rm g.a h.a * F0 (rm g.a h.a * g.d h)))) = g.w * h.w * (sp (g.a + h.a) / rm g.a h.a * F0 (rm g.a h.a * g.d h)) -/ field_simp
def Gsp : Submodule ℝ H := Submodule.span ℝ (Set.range Ga.h)
theorem Ga.mem (g : Ga) : g.h ∈ Gsp := Submodule.subset_span ⟨g, rfl⟩
theorem lc_mem {f : ℕ → H} (h : ∀ i, f i ∈ Gsp) (n c) : lc n c f ∈ Gsp := Submodule.sum_mem _ fun i _ => Gsp.smul_mem _ (h i)
end BB
end
end

-- Module Sap
section
noncomputable section
namespace BB
open QM Finset Real
open Numerics hiding psd
theorem de_eq (i j) : de i j = if i = j then 1 else 0 := by simp [de]
abbrev V := ℕ → ℕ → ℝ
abbrev Mx := ℕ → ℕ → ℕ → ℝ
abbrev Fam := ℕ → ℕ → H
theorem memo4 (E : Mx) : (fun s i j => if s = 0 then E 0 i j else if s = 1 then E 1 i j else if s = 2 then E 2 i j
    else if s = 3 then E 3 i j else E s i j) = E := by funext s i j; /-> s i j : ℕ  ⊢ (if s = 0 then E 0 i j else …) = E s i j -/ split_ifs <;> simp [*]
def ad (n m : ℕ → ℕ) (s : ℕ) := n s + m s
def rs {α} (f : ℕ → α) (s : ℕ) := f (sw s)
def madd (A B : Mx) : Mx := fun s i j => A s i j + B s i j
def msub (A B : Mx) : Mx := fun s i j => A s i j - B s i j
def msc (c : ℝ) (A : Mx) : Mx := fun s i j => c * A s i j
def msum (n : ℕ) (A : ℕ → Mx) : Mx := fun s i j => ∑ a ∈ range n, A a s i j
def tp (A : Mx) : Mx := fun s i j => A s j i
def mm (n : ℕ → ℕ) (A B : Mx) : Mx := fun s i j => ∑ k ∈ range (n s), A s i k * B s j k
def hcat (n : ℕ → ℕ) (A B : Mx) : Mx := fun s i j => if j < n s then A s i j else B s i (j - n s)
def vcat (n : ℕ → ℕ) (A B : Mx) : Mx := fun s i j => if i < n s then A s i j else B s (i - n s) j
def cat (n : ℕ → ℕ) (x y : V) : V := fun s i => if i < n s then x s i else y s (i - n s)
def dot (n : ℕ → ℕ) : Bil V := LinearMap.mk₂ ℝ (fun x y => ∑ s ∈ range 4, ∑ i ∈ range (n s), x s i * y s i)
  (by intros; simp [add_mul, sum_add_distrib]) (by intros; /-> c✝ : ℝ;  m✝ n✝ : V  ⊢ ∑ s ∈ range 4, ∑ i ∈ range (n s), (c✝ • m✝) s i * n✝ s i = c✝ • ∑ s ∈ range 4, ∑ i ∈ range (n s), m✝ s i * n✝ s i -/ simp [mul_sum, mul_assoc])
  (by intros; simp [mul_add, sum_add_distrib]) (by intros; /-> c✝ : ℝ;  m✝ n✝ : V  ⊢ ∑ s ∈ range 4, ∑ i ∈ range (n s), m✝ s i * (c✝ • n✝) s i = c✝ • ∑ s ∈ range 4, ∑ i ∈ range (n s), m✝ s i * n✝ s i -/ simp [mul_sum, mul_left_comm])
theorem dot_apply (n x y) : dot n x y = ∑ s ∈ range 4, ∑ i ∈ range (n s), x s i * y s i := rfl
theorem dot_comm (n x y) : dot n x y = dot n y x := by simp only [dot_apply, mul_comm]
def ap (n : ℕ → ℕ) (A : Mx) (x : V) : V := fun s j => ∑ i ∈ range (n s), x s i * A s i j
def bf (n m : ℕ → ℕ) (A : Mx) (x y : V) := dot m (ap n A x) y
section
variable (n m a b : ℕ → ℕ) (A B : Mx) (x y z : V)
theorem bf_apply : bf n m A x y = ∑ s ∈ range 4, ∑ i ∈ range (n s), ∑ j ∈ range (m s), x s i * A s i j * y s j := by
  simp only [bf, dot_apply, ap, sum_mul]; /-> ⊢ ∑ x_1 ∈ range 4, ∑ i ∈ range (m x_1), ∑ i_1 ∈ range (n x_1), x x_1 i_1 * A x_1 i_1 i * y x_1 i = … -/ exact sum_congr rfl fun _ _ => sum_comm
theorem ap_madd : ap n (madd A B) x = ap n A x + ap n B x := by funext s j; /-> s j : ℕ  ⊢ ap n (madd A B) x s j = (ap n A x + ap n B x) s j -/ simp [ap, madd, mul_add, sum_add_distrib]
theorem ap_msub : ap n (msub A B) x = ap n A x - ap n B x := by funext s j; /-> s j : ℕ  ⊢ ap n (msub A B) x s j = (ap n A x - ap n B x) s j -/ simp [ap, msub, mul_sub]
theorem ap_msc (c) : ap n (msc c A) x = c • ap n A x := by funext s j; /-> s j : ℕ  ⊢ ap n (msc c A) x s j = (c • ap n A x) s j -/ simp [ap, msc, mul_sum, mul_left_comm]
theorem ap_msum (k C) : ap n (msum k C) x = ∑ a ∈ range k, ap n (C a) x := by
  funext s j; simp only [ap, msum, mul_sum, Finset.sum_apply]; /-> s j : ℕ  ⊢ ∑ i ∈ range (n s), ∑ i_1 ∈ range k, x s i * C i_1 s i j = ∑ c ∈ range k, ∑ i ∈ range (n s), x s i * C c s i j -/ exact sum_comm
theorem ap_mO : ap n mO x = 0 := by funext s j; /-> s j : ℕ  ⊢ ap n mO x s j = 0 s j -/ simp [ap, mO]
theorem ap_mm : ap n (mm m A B) x = ap m (tp B) (ap n A x) := by
  funext s j; simp only [ap, mm, tp, mul_sum, sum_mul, mul_assoc]; /-> s j : ℕ  ⊢ ∑ i ∈ range (n s), ∑ i_1 ∈ range (m s), x s i * (A s i i_1 * B s j i_1) = ∑ i ∈ range (m s), ∑ x_1 ∈ range (n s), x s x_1 * (A s x_1 i * B s j i) -/ exact sum_comm
theorem tp_tp : tp (tp A) = A := rfl
theorem ap_vcat : ap (ad n m) (vcat n A B) (cat n x y) = ap n A x + ap m B y := by
  funext s j; simp only [ap, ad, sum_range_add, Pi.add_apply]; /-> s j : ℕ  ⊢ ∑ i ∈ range (n s), cat n x y s i * vcat n A B s i j + ∑ x_1 ∈ range (m s), cat n x y s (n s + x_1) * vcat n A B s (n s + x_1) j = ∑ i ∈ range (n s), x s i * A s i j + ∑ i ∈ range (m s), y s i * B s i j -/ congr 1 <;> refine sum_congr rfl fun i h => ?_ <;> simp [cat, vcat, mem_range.1 h]
theorem bf_madd : bf n m (madd A B) x y = bf n m A x y + bf n m B x y := by simp [bf, ap_madd]
theorem bf_msub : bf n m (msub A B) x y = bf n m A x y - bf n m B x y := by simp [bf, ap_msub]
theorem bf_msc (c) : bf n m (msc c A) x y = c * bf n m A x y := by simp [bf, ap_msc]
theorem bf_msum (k C) : bf n m (msum k C) x y = ∑ a ∈ range k, bf n m (C a) x y := by simp [bf, ap_msum]
theorem bf_mO : bf n m mO x y = 0 := by simp [bf, ap_mO]
theorem bf_tp : bf n m (tp A) x y = bf m n A y x := by
  simp only [bf_apply, tp]; /-> ⊢ ∑ s ∈ range 4, ∑ i ∈ range (n s), ∑ j ∈ range (m s), x s i * A s j i * y s j = ∑ s ∈ range 4, ∑ i ∈ range (m s), ∑ j ∈ range (n s), y s i * A s i j * x s j -/ refine sum_congr rfl fun _ _ => sum_comm.trans (sum_congr rfl fun _ _ => sum_congr rfl fun _ _ => by ring)
theorem bf_mm : bf a b (mm m A B) x y = bf b m B y (ap a A x) := by rw [bf, ap_mm, ← bf, bf_tp]
theorem bf_mm' : bf a b (mm m A B) x y = bf a m A x (ap b B y) := by rw [bf_mm, bf, bf, dot_comm]
theorem bf_vcat : bf (ad n m) b (vcat n A B) (cat n x y) z = bf n b A x z + bf m b B y z := by simp [bf, ap_vcat]
theorem bf_hcat : bf a (ad n m) (hcat n A B) z (cat n x y) = bf a n A z x + bf a m B z y := by
  rw [← bf_tp, ← bf_tp n, ← bf_tp m, ← bf_vcat]; /-> ⊢ bf (ad n m) a (tp (hcat n A B)) (cat n x y) z = bf (ad n m) a (vcat n (tp A) (tp B)) (cat n x y) z -/ rfl
theorem bf_mI : bf n n mI x y = dot n x y := by
  rw [bf_apply, dot_apply]; refine sum_congr rfl fun _ _ => sum_congr rfl fun i h => ?_; /-> x✝¹ : ℕ;  x✝ : x✝¹ ∈ range 4;  i : ℕ;  h : i ∈ range (n x✝¹)  ⊢ ∑ j ∈ range (n x✝¹), x x✝¹ i * mI x✝¹ i j * y x✝¹ j = x x✝¹ i * y x✝¹ i -/ simp [mI, de_eq, mem_range.1 h]
end
theorem psd_bf {n : ℕ → ℕ} {A : Mx} (h : ∀ s, s < 4 → Numerics.psd (n s) fun i j => A s i j) (x) : 0 ≤ bf n n A x x := by
  rw [bf_apply]; /-> ⊢ 0 ≤ ∑ s ∈ range 4, ∑ i ∈ range (n s), ∑ j ∈ range (n s), x s i * A s i j * x s j -/ exact sum_nonneg fun s hs => h s (mem_range.1 hs) (x s)
def vec (n : ℕ → ℕ) (F : Fam) : V →ₗ[ℝ] H where
  toFun x := ∑ s ∈ range 4, ∑ i ∈ range (n s), x s i • F s i
  map_add' := by intros; /-> x✝ y✝ : V  ⊢ ∑ s ∈ range 4, ∑ i ∈ range (n s), (x✝ + y✝) s i • F s i = ∑ s ∈ range 4, ∑ i ∈ range (n s), x✝ s i • F s i + ∑ s ∈ range 4, ∑ i ∈ range (n s), y✝ s i • F s i -/ simp [add_smul, sum_add_distrib]
  map_smul' := by intros; /-> m✝ : ℝ;  x✝ : V  ⊢ ∑ s ∈ range 4, ∑ i ∈ range (n s), (m✝ • x✝) s i • F s i = (RingHom.id ℝ) m✝ • ∑ s ∈ range 4, ∑ i ∈ range (n s), x✝ s i • F s i -/ simp [smul_sum, mul_smul]
theorem vec_apply (n F x) : vec n F x = ∑ s ∈ range 4, ∑ i ∈ range (n s), x s i • F s i := rfl
theorem vec_mem {F : Fam} (h : ∀ s i, F s i ∈ Gsp) (n x) : vec n F x ∈ Gsp :=
  by rw [vec_apply]; /-> ⊢ ∑ s ∈ range 4, ∑ i ∈ range (n s), x s i • F s i ∈ Gsp -/ exact Submodule.sum_mem _ fun s _ => Submodule.sum_mem _ fun i _ => Gsp.smul_mem _ (h s i)
def tr (n : ℕ → ℕ) (C : Mx) (F : Fam) : Fam := fun s k => lc (n s) (C s k) (F s)
theorem vec_tr (n m C F x) : vec m F (ap n C x) = vec n (tr m C F) x := by
  simp only [vec_apply, tr, lc, ap, smul_sum, sum_smul, mul_smul]; /-> ⊢ ∑ x_1 ∈ range 4, ∑ i ∈ range (m x_1), ∑ x_2 ∈ range (n x_1), x x_1 x_2 • C x_1 x_2 i • F x_1 i = ∑ x_1 ∈ range 4, ∑ i ∈ range (n x_1), ∑ x_2 ∈ range (m x_1), x x_1 i • C x_1 i x_2 • F x_1 x_2 -/ exact sum_congr rfl fun _ _ => sum_comm
theorem tr_tr (n m A B F) : tr m (mm n A (tp B)) F = tr n A (tr m B F) := by
  funext s k; simp only [tr, lc, mm, tp, smul_sum, sum_smul, mul_smul]; /-> s k : ℕ  ⊢ ∑ i ∈ range (m s), ∑ x ∈ range (n s), A s k x • B s x i • F s i = ∑ i ∈ range (n s), ∑ x ∈ range (m s), A s k i • B s i x • F s x -/ exact sum_comm
theorem tr_pad (n m A F) : tr (ad n m) (hcat n A mO) F = tr n A F := by
  funext s k; simp only [tr, lc, ad, sum_range_add]; /-> s k : ℕ  ⊢ ∑ i ∈ range (n s), hcat n A mO s k i • F s i + ∑ x ∈ range (m s), hcat n A mO s k (n s + x) • F s (n s + x) = ∑ i ∈ range (n s), A s k i • F s i -/ simp +contextual [hcat, mO, sum_ite_of_true]
def an (B : Bil H) (F : Fam) (f : H) : V := fun s i => B f (F s i)
theorem dot_an (B n F f x) : dot n (an B F f) x = B f (vec n F x) := by simp [dot_apply, an, vec_apply, mul_comm]
def Gm (B : Bil H) (F G : Fam) (M : Mx) := ∀ s < 4, ∀ t < 4, ∀ i j, B (F s i) (G t j) = if s = t then M s i j else 0
section
variable {B B' : Bil H} {F G : Fam} {M M' : Mx}
theorem Gm.at (h : Gm B F G M) {s} (hs : s < 4) (i j) : B (F s i) (G s j) = M s i j := by simpa using h s hs s hs i j
theorem Gm.bf (h : Gm B F G M) (n m x y) : bf n m M x y = B (vec n F x) (vec m G y) := by
  rw [bf_apply, vec_apply n]; simp only [map_sum, LinearMap.sum_apply]
  --> ⊢ ∑ s ∈ range 4, ∑ i ∈ range (n s), ∑ j ∈ range (m s), x s i * M s i j * y s j = ∑ x_1 ∈ range 4, ∑ d ∈ range (n x_1), (B (x x_1 d • F x_1 d)) ((vec m G) y)
  refine sum_congr rfl fun s hs => sum_congr rfl fun i _ => ?_
  --> s : ℕ;  hs : s ∈ range 4;  i : ℕ;  x✝ : i ∈ range (n s)
  --> ⊢ ∑ j ∈ range (m s), x s i * M s i j * y s j = (B (x s i • F s i)) ((vec m G) y)
  rw [vec_apply, map_sum, sum_eq_single_of_mem s hs fun t ht e => by simp [h s (mem_range.1 hs) t (mem_range.1 ht), e.symm]]
  --> ⊢ ∑ j ∈ range (m s), x s i * M s i j * y s j = (B (x s i • F s i)) (∑ i ∈ range (m s), y s i • G s i)
  simp only [map_sum, map_smul, LinearMap.smul_apply, h.at (mem_range.1 hs), smul_eq_mul]; /-> ⊢ ∑ j ∈ range (m s), x s i * M s i j * y s j = ∑ x_1 ∈ range (m s), y s x_1 * (x s i * M s i x_1) -/ exact sum_congr rfl fun _ _ => by ring
theorem Gm.right (h : Gm B F G M) (m C) : Gm B F (tr m C G) (mm m M C) := fun s hs t ht i j => by
  --> ⊢ (B (F s i)) (tr m C G t j) = if s = t then mm m M C s i j else 0
  simp only [tr, lc_map, h s hs t ht, mm]; /-> ⊢ (∑ x ∈ range (m t), C t j x * if s = t then M s i x else 0) = if s = t then ∑ k ∈ range (m s), M s i k * C s j k else 0 -/ split_ifs with e <;> simp [e, mul_comm]
theorem Gm.left (h : Gm B F G M) (m C) : Gm B (tr m C F) G (mm m C (tp M)) := fun s hs t ht i j => by
  --> ⊢ (B (tr m C F s i)) (G t j) = if s = t then mm m C (tp M) s i j else 0
  simp only [tr, lc_left, h s hs t ht, mm, tp]; /-> ⊢ (∑ x ∈ range (m s), C s i x * if s = t then M s x j else 0) = if s = t then ∑ k ∈ range (m s), C s i k * M s k j else 0 -/ split_ifs with e <;> simp
theorem Gm.both (h : Gm B F G M) (n m C D) : Gm B (tr n C F) (tr m D G) (mm n C (mm m D M)) := by
  convert (h.right m D).left n C using 2; funext s i j; /-> s i j : ℕ  ⊢ mm m D M s i j = tp (mm m M D) s i j -/ simp only [mm, tp, mul_comm]
theorem Gm.swap (h : Gm B F G M) (c : ∀ f g, B f g = B g f) : Gm B G F (tp M) := fun s hs t ht i j => by
  --> ⊢ (B (G s i)) (F t j) = if s = t then tp M s i j else 0
  rw [c, h t ht s hs]; /-> ⊢ (if t = s then M t j i else 0) = if s = t then tp M s i j else 0 -/ by_cases e : s = t <;> simp [e, tp, eq_comm]
end
theorem sw_lt (s) : sw s < 4 := Nat.mod_lt _ (by norm_num)
theorem Gm.rs {B F G M} (h : Gm B F G M) : Gm B (rs F) (rs G) (rs M) := fun s hs t ht i j => by
  --> ⊢ (B (BB.rs F s i)) (BB.rs G t j) = if s = t then BB.rs M s i j else 0
  have : sw s = sw t ↔ s = t := by unfold sw; /-> ⊢ (s + 2) % 4 = (t + 2) % 4 ↔ s = t -/ omega
  simpa only [this, BB.rs] using h _ (sw_lt s) _ (sw_lt t) i j

def En (N T : ℕ) (n pa po : ℕ → ℕ) (ix : ℕ → ℕ → ℕ) := (∀ p, p < N → pa p < T ∧ po p < n (pa p) ∧ ix (pa p) (po p) = p) ∧
  ∀ s, s < T → ∀ i, i < n s → ix s i < N ∧ pa (ix s i) = s ∧ po (ix s i) = i
section
variable {N T : ℕ} {n pa po : ℕ → ℕ} {ix : ℕ → ℕ → ℕ}
theorem En.sum (h : En N T n pa po ix) (f : ℕ → ℕ → ℝ) : ∑ p ∈ range N, f (pa p) (po p) = ∑ s ∈ range T, ∑ i ∈ range (n s), f s i := by
  rw [sum_sigma']
  --> ⊢ ∑ p ∈ range N, f (pa p) (po p) = ∑ x ∈ (range T).sigma fun s => range (n s), f x.fst x.snd
  refine sum_nbij' (fun p => ⟨pa p, po p⟩) (fun x => ix x.1 x.2) ?_ ?_ ?_ ?_ (fun _ _ => rfl) <;> simp only [mem_sigma, mem_range]
  --> ⊢ ∀ a < N, pa a < T ∧ po a < n (pa a)
  · exact fun p hp => ⟨(h.1 p hp).1, (h.1 p hp).2.1⟩
  --> ⊢ ∀ (a : (_ : ℕ) × ℕ), a.fst < T ∧ a.snd < n a.fst → ix a.fst a.snd < N
  · exact fun x hx => (h.2 _ hx.1 _ hx.2).1
  --> ⊢ ∀ a < N, ix (pa a) (po a) = a
  · exact fun p hp => (h.1 p hp).2.2
  --> ⊢ ∀ (a : (_ : ℕ) × ℕ), a.fst < T ∧ a.snd < n a.fst → ⟨pa (ix a.fst a.snd), po (ix a.fst a.snd)⟩ = a
  · intro x hx; /-> x : (_ : ℕ) × ℕ;  hx : x.fst < T ∧ x.snd < n x.fst  ⊢ ⟨pa (ix x.fst x.snd), po (ix x.fst x.snd)⟩ = x -/ rw [(h.2 _ hx.1 _ hx.2).2.1, (h.2 _ hx.1 _ hx.2).2.2]
theorem En.sum' (h : En N T n pa po ix) (f : ℕ → ℝ) : ∑ p ∈ range N, f p = ∑ s ∈ range T, ∑ i ∈ range (n s), f (ix s i) := by
  rw [← h.sum]; /-> ⊢ ∑ p ∈ range N, f p = ∑ p ∈ range N, f (ix (pa p) (po p)) -/ exact sum_congr rfl fun p hp => by rw [(h.1 p (mem_range.1 hp)).2.2]
theorem En.row (h : En N T n pa po ix) {s} (hs : s < T) (f : ℕ → ℕ → ℝ) :
    ∑ q ∈ range N, (if s = pa q then f (pa q) (po q) else 0) = ∑ j ∈ range (n s), f s j := by
  rw [h.sum fun t j => if s = t then f t j else 0]; /-> ⊢ (∑ s_1 ∈ range T, ∑ i ∈ range (n s_1), if s = s_1 then f s_1 i else 0) = ∑ j ∈ range (n s), f s j -/ simp [hs]
def flm (pa po : ℕ → ℕ) (M : Mx) (p q : ℕ) := if pa p = pa q then M (pa p) (po p) (po q) else 0
theorem En.sum2 (h : En N T n pa po ix) (M : Mx) (c : ℕ → ℕ → ℝ) : ∑ p ∈ range N, ∑ q ∈ range N, flm pa po M p q * c p q =
    ∑ s ∈ range T, ∑ i ∈ range (n s), ∑ j ∈ range (n s), M s i j * c (ix s i) (ix s j) := by
  rw [← h.sum]; refine sum_congr rfl fun p hp => ?_
  --> p : ℕ;  hp : p ∈ range N
  --> ⊢ … = ∑ j ∈ range (n (pa p)), M (pa p) (po p) j * c (ix (pa p) (po p)) (ix (pa p) j)
  obtain ⟨a, -, e⟩ := h.1 p (mem_range.1 hp)
  --> a : pa p < T;  e : ix (pa p) (po p) = p
  rw [← h.row a fun t j => M (pa p) (po p) j * c (ix (pa p) (po p)) (ix t j)]
  --> ⊢ … = ∑ q ∈ range N, if pa p = pa q then M (pa p) (po p) (po q) * c (ix (pa p) (po p)) (ix (pa q) (po q)) else 0
  exact sum_congr rfl fun q hq => by rw [e, (h.1 q (mem_range.1 hq)).2.2, flm, ite_mul, zero_mul]
def Gsch (n : ℕ → ℕ) (S G : Mx) := ∀ s i k, G s i k = if i < n s ∧ k < n s then
  (de i k - ∑ j ∈ range i, (∑ l ∈ range (n s), G s j l * S s l i) * G s j k) / √(S s i i - ∑ j ∈ range i, (∑ l ∈ range (n s), G s j l * S s l i) ^ 2) else 0
theorem gs_on {F S G} (h : En N 4 n pa po ix) (g : Gm ov F F S) (e : Gsch n S G) (p : ∀ s, s < 4 → ∀ i, i < n s → 0 < G s i i) :
    ON N fun p => tr n G F (pa p) (po p) := by
  have key (s) (hs : s < 4) : ∀ i ≤ n s, ON i (tr n G F s) := by
    intro i; induction i with
    --> ⊢ 0 ≤ n s → ON 0 (tr n G F s)
    | zero => intro _ p hp; /-> a✝ : 0 ≤ n s;  p : ℕ;  hp : p < 0  ⊢ ∀ q < 0, (ov (tr n G F s p)) (tr n G F s q) = if p = q then 1 else 0 -/ omega
    | succ i ih =>
      --> i : ℕ;  ih : i ≤ n s → ON i (tr n G F s)  ⊢ i + 1 ≤ n s → ON (i + 1) (tr n G F s)
      intro (hi : i < n s); have o := ih hi.le
      --> hi : i < n s;  o : ON i (tr n G F s)
      set v := tr n G F s with hv
      --> ⊢ ON (i + 1) v
      obtain ⟨c, hc⟩ : ∃ c : ℕ → ℝ, ∀ j, ∑ l ∈ range (n s), G s j l * S s l i = c j := ⟨_, fun _ => rfl⟩
      have c1 (j) : ov (v j) (F s i) = c j := by simp only [hv, tr, lc_left, g.at hs, hc]
      have e' := e s i; simp only [hc] at e'
      --> e' : ∀ (k : ℕ), G s i k = if i < n s ∧ k < n s then (de i k - ∑ x ∈ range i, c x * G s x k) / √(S s i i - ∑ x ∈ range i, c x ^ 2) else 0
      generalize hR : S s i i - ∑ j ∈ range i, c j ^ 2 = R at e'
      --> R : ℝ;  hR : S s i i - ∑ j ∈ range i, c j ^ 2 = R
      --> e' : ∀ (k : ℕ), G s i k = if i < n s ∧ k < n s then (de i k - ∑ x ∈ range i, c x * G s x k) / √R else 0
      have R0 : √R ≠ 0 := fun z => by have := p s hs i hi; rw [e', z] at this; /-> z : √R = 0;  this : 0 < if i < n s ∧ i < n s then (de i i - ∑ x ∈ range i, c x * G s x i) / 0 else 0  ⊢ False -/ simp at this
      have Rp := Real.sqrt_ne_zero'.1 R0
      --> Rp : 0 < R
      have vi : v i = (√R)⁻¹ • (F s i - lc i c v) := by
        have : F s i = ∑ k ∈ range (n s), de i k • F s k := by simp [de_eq, hi]
        rw [this]; simp only [hv, tr, lc, smul_sum]; rw [sum_comm, ← sum_sub_distrib, smul_sum]
        --> ⊢ ∑ i_1 ∈ range (n s), G s i i_1 • F s i_1 = ∑ x ∈ range (n s), (√R)⁻¹ • (de i x • F s x - ∑ x_1 ∈ range i, c x_1 • G s x_1 x • F s x)
        refine sum_congr rfl fun k hk => ?_
        --> k : ℕ;  hk : k ∈ range (n s)
        --> ⊢ G s i k • F s k = (√R)⁻¹ • (de i k • F s k - ∑ x ∈ range i, c x • G s x k • F s k)
        rw [e', if_pos ⟨hi, mem_range.1 hk⟩]; /-> ⊢ ((de i k - ∑ x ∈ range i, c x * G s x k) / √R) • F s k = … -/ simp only [div_eq_inv_mul, mul_smul, sub_smul, sum_smul]
      have z (j) (hj : j < i) : ov (v j) (v i) = 0 := by rw [vi]; /-> ⊢ (ov (v j)) ((√R)⁻¹ • (F s i - lc i c v)) = 0 -/ simp [c1, o.coef c hj]
      have u : ov (v i) (v i) = 1 := by
        have a : ov (lc i c v) (F s i) = ∑ j ∈ range i, c j * c j := by simp only [lc_left, c1]
        rw [vi]; simp only [map_smul, map_sub, LinearMap.smul_apply, LinearMap.sub_apply, smul_eq_mul, g.at hs, o.lc, ov_comm (F s i) (lc i c v), a]
        --> ⊢ (√R)⁻¹ * ((√R)⁻¹ * (S s i i - ∑ j ∈ range i, c j * c j) - (√R)⁻¹ * (∑ j ∈ range i, c j * c j - ∑ j ∈ range i, c j * c j)) = 1
        simp only [← sq]; field_simp; rw [Real.sq_sqrt Rp.le]; /-> ⊢ S s i i - ∑ x ∈ range i, c x ^ 2 - (∑ x ∈ range i, c x ^ 2) * (1 - 1) = R -/ linarith
      intro a ha b hb
      --> a : ℕ;  ha : a < i + 1;  b : ℕ;  hb : b < i + 1  ⊢ (ov (v a)) (v b) = if a = b then 1 else 0
      rcases Nat.lt_succ_iff_lt_or_eq.1 ha with ha | rfl <;> rcases Nat.lt_succ_iff_lt_or_eq.1 hb with hb | rfl
      --> ha : a < i;  hb : b < i
      · exact o a ha b hb
      --> hi : b < n s;  ih : b ≤ n s → ON b v;  o : ON b v
      --> hc : ∀ (j : ℕ), ∑ l ∈ range (n s), G s j l * S s l b = c j;  c1 : ∀ (j : ℕ), (ov (v j)) (F s b) = c j
      --> hR : S s b b - ∑ j ∈ range b, c j ^ 2 = R
      --> e' : ∀ (k : ℕ), G s b k = if b < n s ∧ k < n s then (de b k - ∑ x ∈ range b, c x * G s x k) / √R else 0
      --> vi : v b = (√R)⁻¹ • (F s b - lc b c v);  z : ∀ j < b, (ov (v j)) (v b) = 0;  u : (ov (v b)) (v b) = 1
      --> ha✝ : a < b + 1;  hb : b < b + 1;  ha : a < b
      · simp [z a ha, ha.ne]
      --> hi : a < n s;  ih : a ≤ n s → ON a v;  o : ON a v
      --> hc : ∀ (j : ℕ), ∑ l ∈ range (n s), G s j l * S s l a = c j;  c1 : ∀ (j : ℕ), (ov (v j)) (F s a) = c j
      --> hR : S s a a - ∑ j ∈ range a, c j ^ 2 = R
      --> e' : ∀ (k : ℕ), G s a k = if a < n s ∧ k < n s then (de a k - ∑ x ∈ range a, c x * G s x k) / √R else 0
      --> vi : v a = (√R)⁻¹ • (F s a - lc a c v);  z : ∀ j < a, (ov (v j)) (v a) = 0;  u : (ov (v a)) (v a) = 1
      --> ha : a < a + 1;  hb✝ : b < a + 1;  hb : b < a
      · rw [ov_comm]; /-> ⊢ (ov (v b)) (v a) = if a = b then 1 else 0 -/ simp [z b hb, hb.ne']
      --> hi : b < n s;  ih : b ≤ n s → ON b v;  o : ON b v
      --> hc : ∀ (j : ℕ), ∑ l ∈ range (n s), G s j l * S s l b = c j;  c1 : ∀ (j : ℕ), (ov (v j)) (F s b) = c j
      --> hR : S s b b - ∑ j ∈ range b, c j ^ 2 = R
      --> e' : ∀ (k : ℕ), G s b k = if b < n s ∧ k < n s then (de b k - ∑ x ∈ range b, c x * G s x k) / √R else 0
      --> vi : v b = (√R)⁻¹ • (F s b - lc b c v);  z : ∀ j < b, (ov (v j)) (v b) = 0;  u : (ov (v b)) (v b) = 1
      --> ha hb : b < b + 1  ⊢ (ov (v b)) (v b) = if b = b then 1 else 0
      · simp [u]
  intro a ha b hb
  --> a : ℕ;  ha : a < N;  b : ℕ;  hb : b < N
  --> ⊢ (ov ((fun p => tr n G F (pa p) (po p)) a)) ((fun p => tr n G F (pa p) (po p)) b) = if a = b then 1 else 0
  obtain ⟨a1, a2, a3⟩ := h.1 a ha; obtain ⟨b1, b2, b3⟩ := h.1 b hb
  --> a1 : pa a < 4;  a2 : po a < n (pa a);  a3 : ix (pa a) (po a) = a;  b1 : pa b < 4
  --> b2 : po b < n (pa b);  b3 : ix (pa b) (po b) = b
  by_cases q : pa a = pa b
  --> q : pa a = pa b
  · beta_reduce; rw [q] at a2 a3 ⊢; rw [key _ b1 _ le_rfl _ a2 _ b2]
    --> a2 : po a < n (pa b);  a3 : ix (pa b) (po a) = a
    --> ⊢ (if po a = po b then 1 else 0) = if a = b then 1 else 0
    exact if_congr ⟨fun r => by rw [← a3, r, b3], fun r => by rw [r]⟩ rfl rfl
  --> q : ¬pa a = pa b
  · beta_reduce; /-> ⊢ (ov (tr n G F (pa a) (po a))) (tr n G F (pa b) (po b)) = if a = b then 1 else 0 -/ rw [g.both n n G G _ a1 _ b1, if_neg q, if_neg fun r => q (by rw [r])]
end

theorem sx_eq (k) : sx k = if k % 2 = 0 then 1 else -1 := by unfold sx; /-> ⊢ (if k % 2 = 0 then 1 else -1.0) = if k % 2 = 0 then 1 else -1 -/ norm_num
theorem sx_sq (k) : sx k ^ 2 = 1 := by rw [sx_eq]; /-> ⊢ (if k % 2 = 0 then 1 else -1) ^ 2 = 1 -/ split_ifs <;> norm_num
theorem s4 {α} [AddCommMonoid α] (f : ℕ → α) : ∑ k ∈ range 4, f k = f 0 + f 1 + f 2 + f 3 := by simp [sum_range_succ]
def im (k : ℕ) (g : Ga) : Ga := ⟨g.w, g.a, sx k * g.x, sx (k / 2) * g.y, g.z, g.pos⟩
theorem im_im {k l} (hk : k < 4) (hl : l < 4) (g) : im k (im l g) = im (xr k l) g := by
  interval_cases k <;> interval_cases l <;> simp [im, xr, sx_eq]
theorem im_d (k g h) : (im k g).d (im k h) = g.d h := by simp only [Ga.d, im, dd, ← mul_sub, mul_pow, sx_sq, one_mul]
theorem im_mul (k g h) : (im k g).mul (im k h) = im k (g.mul h) := by
  simp only [Ga.mul, im_d]; simp only [im, ce, Ga.mk.injEq, true_and, and_true]; /-> ⊢ (g.a * (sx k * g.x) + h.a * (sx k * h.x)) / (g.a + h.a) = sx k * ((g.a * g.x + h.a * h.x) / (g.a + h.a)) ∧ (g.a * (sx (k / 2) * g.y) + h.a * (sx (k / 2) * h.y)) / (g.a + h.a) = sx (k / 2) * ((g.a * g.y + h.a * h.y) / (g.a + h.a)) -/ constructor <;> ring
def sap (s : ℕ) (g : Ga) : H := lc 4 (ch s) fun k => (im k g).h
abbrev F5 := ℝ → ℝ → ℝ → ℝ → ℝ → ℝ
abbrev F10 := ℝ → ℝ → ℝ → ℝ → ℝ → F5
def ev {α} (f : ℝ → ℝ → ℝ → ℝ → ℝ → α) (g : Ga) := f g.w g.a g.x g.y g.z
structure Fo (t : ℕ) (B : Bil H) (f : F10) : Prop where
  eq : ∀ g h : Ga, B g.h h.h = ev (ev f g) h
  inv : ∀ k < 4, ∀ g h : Ga, B (im k g).h (im k h).h = ch t k * B g.h h.h
theorem xr_lt (a b) : xr a b < 4 := by unfold xr; omega
theorem im_xr {k l} (hk : k < 4) (hl : l < 4) (g) : im l g = im k (im (xr k l) g) := by
  rw [im_im hk (xr_lt _ _)]; congr 1; /-> ⊢ l = xr k (xr k l) -/ interval_cases k <;> interval_cases l <;> rfl
theorem Fo.sap {t B f} (F : Fo t B f) (ht : t < 4) {s u} (hs : s < 4) (hu : u < 4) (g h) :
    B (sap s g) (sap u h) = if xr s t = u then 4 * ∑ k ∈ range 4, ch u k * B g.h (im k h).h else 0 := by
  have e : B (BB.sap s g) (BB.sap u h) = ∑ k ∈ range 4, ch s k * ∑ l ∈ range 4, ch u l * (ch t k * B g.h (im (xr k l) h).h) := by
    rw [BB.sap, lc_left]; refine sum_congr rfl fun k hk => ?_; rw [BB.sap, lc_map]; congr 1; refine sum_congr rfl fun l hl => ?_
    --> k : ℕ;  hk : k ∈ range 4;  l : ℕ;  hl : l ∈ range 4
    --> ⊢ ch u l * (B (im k g).h) (im l h).h = ch u l * (ch t k * (B g.h) (im (xr k l) h).h)
    rw [im_xr (mem_range.1 hk) (mem_range.1 hl) h, F.inv k (mem_range.1 hk)]
  have a (x : ℕ → ℝ) : ∑ k ∈ range 4, ch s k * ∑ l ∈ range 4, ch u l * (ch t k * x (xr k l)) =
      (∑ k ∈ range 4, ch s k * ch t k * ch u k) * ∑ l ∈ range 4, ch u l * x l := by
    generalize ch s = p; generalize ch t = q; simp only [s4]; /-> p q : ℕ → ℝ  ⊢ (long) -/ interval_cases u <;> simp [xr, ch, sx_eq] <;> ring
  have b : ∑ k ∈ range 4, ch s k * ch t k * ch u k = if xr s t = u then 4 else 0 := by
    have : ∀ s < 4, ∀ t < 4, ∀ u < 4, let c (s k : ℕ) : ℤ := (if s * k % 2 = 0 then 1 else -1) * (if s / 2 * (k / 2) % 2 = 0 then 1 else -1)
      ∑ k ∈ range 4, c s k * c t k * c u k = if (s + t) % 2 + (s / 2 + t / 2) % 2 * 2 = u then 4 else 0 := by decide +kernel
    have := congrArg (Int.cast (R := ℝ)) (this s hs t ht u hu)
    --> this : ↑(∑ k ∈ range 4, (fun s k => …) s k * (fun s k => (if s * k % 2 = 0 then 1 else -1) * if s / 2 * (k / 2) % 2 = 0 then 1 else -1) t k * (fun s k => (if s * k % 2 = 0 then 1 else -1) * if s / 2 * (k / 2) % 2 = 0 then 1 else -1) u k) = ↑(if … then 4 else 0)
    push_cast at this; simp only [ch, sx_eq, xr]; exact this
  rw [e, a fun l => B g.h (im l h).h, b, ite_mul, zero_mul]
theorem Fo.ofd {B : Bil H} (m : ℝ → ℝ → ℝ → ℝ) (e : ∀ g h : Ga, B g.h h.h = g.w * h.w * m g.a h.a (g.d h)) :
    Fo 0 B fun w a x y z v b X Y Z => w * v * m a b (dd x y z X Y Z) :=
  ⟨e, fun k _ g h => by rw [e, e, im_d]; /-> ⊢ (im k g).w * (im k h).w * m (im k g).a (im k h).a (g.d h) = ch 0 k * (g.w * h.w * m g.a h.a (g.d h)) -/ simp [ch, sx_eq, im]⟩
theorem fo_ov : Fo 0 ov fS := Fo.ofd gS ov_ga
theorem fo_kin : Fo 0 kin fT := Fo.ofd gT kin_ga
theorem fo_JJ : Fo 0 JJ fJ := Fo.ofd gJ JJ_ga
theorem ch0 (k) : ch 0 k = 1 := by simp [ch, sx_eq]
theorem Fo.ofMul {t} {B : Bil H} (l : F5) (e : ∀ g h : Ga, B g.h h.h = ev l (g.mul h)) (i : ∀ k < 4, ∀ g, ev l (im k g) = ch t k * ev l g) :
    Fo t B fun w a x y z v b X Y Z => l (w * v * gE a b (dd x y z X Y Z)) (a + b) (ce a x b X) (ce a y b Y) (ce a z b Z) :=
  ⟨e, fun k hk g h => by rw [e, e, im_mul, i k hk]⟩
theorem red_red (a b k) : red a b (red a b k) = red a b k := by unfold red; /-> ⊢ ((if a = 0 then 0 else ((if a = 0 then 0 else k % 2) + if b = 0 then 0 else k / 2 * 2) % 2) + if b = 0 then 0 else ((if a = 0 then 0 else k % 2) + if b = 0 then 0 else k / 2 * 2) / 2 * 2) = (if a = 0 then 0 else k % 2) + if b = 0 then 0 else k / 2 * 2 -/ split_ifs <;> omega
theorem Fo.red {B f} (F : Fo 0 B f) {a b k} (hk : k < 4) {g h : Ga} (ha : a = 0 → g.x = 0 ∨ h.x = 0) (hb : b = 0 → g.y = 0 ∨ h.y = 0) :
    B g.h (im (red a b k) h).h = B g.h (im k h).h := by
  have m (l) (hl : l < 4) (u : Ga) (e : im l g = g ∨ im l u = u) : B g.h (im l u).h = B g.h u.h := by
    rcases e with e | e; /-> e : im l g = g -/ · simpa [e, ch0] using F.inv l hl g u
    --> e : im l u = u
    rw [e]
  have x (z : a = 0) (k) (hk : k < 4) : B g.h (im (xr 1 k) h).h = B g.h (im k h).h := by
    rw [← im_im (by norm_num) hk]; refine m 1 (by norm_num) _ ((ha z).imp (fun e => ?_) fun e => by simp [im, sx_eq, e])
    --> e : g.x = 0  ⊢ im 1 g = g
    cases g; simp only at e; simp [im, sx_eq, e]
  have y (z : b = 0) (k) (hk : k < 4) : B g.h (im (xr 2 k) h).h = B g.h (im k h).h := by
    rw [← im_im (by norm_num) hk]; refine m 2 (by norm_num) _ ((hb z).imp (fun e => ?_) fun e => by simp [im, sx_eq, e])
    --> e : g.y = 0  ⊢ im 2 g = g
    cases g; simp only at e; simp [im, sx_eq, e]
  have x0 (z) : B g.h (im 1 h).h = _ := x z 0 (by norm_num)
  --> x0 : a = 0 → (B g.h) (im 1 h).h = (B g.h) (im 0 h).h
  have x2 (z) : B g.h (im 3 h).h = _ := x z 2 (by norm_num)
  --> x2 : a = 0 → (B g.h) (im 3 h).h = (B g.h) (im 2 h).h
  have y0 (z) : B g.h (im 2 h).h = _ := y z 0 (by norm_num)
  --> y0 : b = 0 → (B g.h) (im 2 h).h = (B g.h) (im 0 h).h
  have y1 (z) : B g.h (im 3 h).h = _ := y z 1 (by norm_num)
  --> y1 : b = 0 → (B g.h) (im 3 h).h = (B g.h) (im 1 h).h
  unfold Numerics.red; split_ifs with p q q
  --> p : a = 0;  q : b = 0  ⊢ (B g.h) (im (0 + 0) h).h = (B g.h) (im k h).h
  · interval_cases k <;> simp [x0 p, x2 p, y0 q]
  --> p : a = 0;  q : ¬b = 0  ⊢ (B g.h) (im (0 + k / 2 * 2) h).h = (B g.h) (im k h).h
  · interval_cases k <;> simp [x0 p, x2 p]
  --> p : ¬a = 0;  q : b = 0  ⊢ (B g.h) (im (k % 2 + 0) h).h = (B g.h) (im k h).h
  · interval_cases k <;> simp [y0 q, y1 q]
  --> p : ¬a = 0;  q : ¬b = 0  ⊢ (B g.h) (im (k % 2 + k / 2 * 2) h).h = (B g.h) (im k h).h
  · rw [Nat.mod_add_div']
structure Orb where
  T : ℕ
  g : ℕ → ℕ → Ga
  (fx fy : ℕ → ℕ)
  ls : ℕ → ℕ → ℕ
  hx : ∀ o t, fx o = 0 → (g o t).x = 0
  hy : ∀ o t, fy o = 0 → (g o t).y = 0
theorem nz_eq {x} (h : nz x = 0) : x = 0 := by simpa [nz] using h
def Orb.one (w a x y z : ℕ → ℕ → ℝ) (h : ∀ o, 0 < a o 0) (ls : ℕ → ℕ → ℕ) : Orb :=
  ⟨1, fun o _ => ⟨w o 0, a o 0, x o 0, y o 0, z o 0, h o⟩, fun o => nz (x o 0), fun o => nz (y o 0), ls, fun _ _ => nz_eq, fun _ _ => nz_eq⟩
def Orb.sp (O : Orb) (s o : ℕ) : H := ∑ t ∈ range O.T, sap s (O.g o t)
def Orb.f (O : Orb) : Fam := fun s i => O.sp s (O.ls s i)
theorem Orb.mem (O : Orb) (s i) : O.f s i ∈ Gsp := by unfold Orb.f Orb.sp sap; /-> ⊢ (∑ t ∈ range O.T, lc 4 (ch s) fun k => (im k (O.g (O.ls s i) t)).h) ∈ Gsp -/ exact Submodule.sum_mem _ fun _ _ => lc_mem (fun _ => Ga.mem _) _ _
def rawE (f : F10) (O P : Orb) (o p k : ℕ) := ∑ t ∈ range O.T, ∑ u ∈ range P.T, ev (ev f (O.g o t)) (im k (P.g p u))
def rdo (O P : Orb) (o p k : ℕ) := red (O.fx o * P.fx p) (O.fy o * P.fy p) k
theorem Fo.orb' {t B f} (F : Fo t B f) (ht : t < 4) (O P : Orb) {s u} (hs : s < 4) (hu : u < 4) (o p) :
    B (O.sp s o) (P.sp u p) = if xr s t = u then 4 * ∑ k ∈ range 4, ch u k * rawE f O P o p k else 0 := by
  rw [Orb.sp, map_sum, LinearMap.sum_apply]; simp only [Orb.sp, map_sum, F.sap ht hs hu, rawE, F.eq]
  --> ⊢ (∑ d ∈ range O.T, ∑ x ∈ range P.T, if xr s t = u then 4 * ∑ x_1 ∈ range 4, ch u x_1 * ev (ev f (O.g o d)) (im x_1 (P.g p x)) else 0) = if xr s t = u then 4 * ∑ k ∈ range 4, ch u k * ∑ t ∈ range O.T, ∑ u ∈ range P.T, ev (ev f (O.g o t)) (im k (P.g p u)) else 0
  split_ifs; /-> h✝ : xr s t = u  ⊢ ∑ x ∈ range O.T, ∑ x_1 ∈ range P.T, 4 * ∑ x_2 ∈ range 4, ch u x_2 * ev (ev f (O.g o x)) (im x_2 (P.g p x_1)) = … -/ · simp only [s4, ← mul_sum, sum_add_distrib]
  --> h✝ : ¬xr s t = u  ⊢ ∑ x ∈ range O.T, ∑ x ∈ range P.T, 0 = 0
  simp
theorem Fo.orb {B f} (F : Fo 0 B f) (O P : Orb) {s u} (hs : s < 4) (hu : u < 4) (o p) (R : ℕ → ℝ)
    (r : ∀ k, rdo O P o p k = k → R k = rawE f O P o p k) :
    B (O.sp s o) (P.sp u p) = if s = u then 4 * ∑ k ∈ range 4, ch s k * R (rdo O P o p k) else 0 := by
  rw [F.orb' (by norm_num) O P hs hu, show xr s 0 = s by unfold xr; /-> ⊢ (s + 0) % 2 + (s / 2 + 0 / 2) % 2 * 2 = s -/ omega]
  --> ⊢ (if s = u then 4 * ∑ k ∈ range 4, ch u k * rawE f O P o p k else 0) = …
  split_ifs with e; swap; /-> e : ¬s = u  ⊢ 0 = 0 -/ · rfl
  --> e : s = u
  --> ⊢ 4 * ∑ k ∈ range 4, ch u k * rawE f O P o p k = 4 * ∑ k ∈ range 4, ch s k * R (rdo O P o p k)
  subst e; congr 1; refine sum_congr rfl fun k hk => ?_
  --> hu : s < 4;  k : ℕ;  hk : k ∈ range 4  ⊢ ch s k * rawE f O P o p k = ch s k * R (rdo O P o p k)
  rw [r (rdo O P o p k) (red_red ..)]; congr 1; refine sum_congr rfl fun t _ => sum_congr rfl fun v _ => ?_
  --> t : ℕ;  x✝¹ : t ∈ range O.T;  v : ℕ;  x✝ : v ∈ range P.T
  --> ⊢ ev (ev f (O.g o t)) (im k (P.g p v)) = ev (ev f (O.g o t)) (im (rdo O P o p k) (P.g p v))
  rw [← F.eq, ← F.eq]; /-> ⊢ (B (O.g o t).h) (im k (P.g p v)).h = (B (O.g o t).h) (im (rdo O P o p k) (P.g p v)).h -/ exact (F.red (mem_range.1 hk) (fun z => (mul_eq_zero.1 z).imp (O.hx _ _) (P.hx _ _)) fun z => (mul_eq_zero.1 z).imp (O.hy _ _) (P.hy _ _)).symm
theorem Fo.gram {B f} (F : Fo 0 B f) (O P : Orb) : Gm B O.f P.f fun s i j => 4 * ∑ k ∈ range 4, ch s k *
    (fun k => if rdo O P (O.ls s i) (P.ls s j) k = k then rawE f O P (O.ls s i) (P.ls s j) k else 0) (rdo O P (O.ls s i) (P.ls s j) k) := fun s hs u hu i j => by
  --> ⊢ (B (O.f s i)) (P.f u j) = if s = u then (fun s i j => 4 * ∑ k ∈ range 4, ch s k * (fun k => if rdo O P (O.ls s i) (P.ls s j) k = k then rawE f O P (O.ls s i) (P.ls s j) k else 0) (rdo O P (O.ls s i) (P.ls s j) k)) s i j else 0
  refine (F.orb O P hs hu _ _ (fun k => if rdo O P (O.ls s i) (P.ls u j) k = k then rawE f O P (O.ls s i) (P.ls u j) k else 0) fun k h => if_pos h).trans ?_
  --> ⊢ (if s = u then 4 * ∑ k ∈ range 4, ch s k * if rdo O P (O.ls s i) (P.ls u j) (rdo O P (O.ls s i) (P.ls u j) k) = rdo O P (O.ls s i) (P.ls u j) k then rawE f O P (O.ls s i) (P.ls u j) (rdo O P (O.ls s i) (P.ls u j) k) else 0 else 0) = …
  by_cases e : s = u; /-> e : s = u -/ · subst e; /-> hu : s < 4  ⊢ (if s = s then 4 * ∑ k ∈ range 4, ch s k * if rdo O P (O.ls s i) (P.ls s j) (rdo O P (O.ls s i) (P.ls s j) k) = rdo O P (O.ls s i) (P.ls s j) k then rawE f O P (O.ls s i) (P.ls s j) (rdo O P (O.ls s i) (P.ls s j) k) else 0 else 0) = if s = s then … else 0 -/ rfl
  --> e : ¬s = u
  rw [if_neg e, if_neg e]
def gramG (f : F10) (O P : Orb) (a b s o p : ℕ) := 4 * ∑ k ∈ range 4, ch s k *
    (fun k => if b ≤ a ∧ rdo O P o p k = k then rawE f O P o p k else 0) (rdo O P o p k)
theorem Fo.gramS' {B f} (F : Fo 0 B f) (c : ∀ f g, B f g = B g f) (O P : Orb) (a b : ℕ → ℕ) : Gm B O.f P.f fun s i j =>
    (fun o p => if b p ≤ a o then gramG f O P (a o) (b p) s o p else gramG f P O (b p) (a o) s p o) (O.ls s i) (P.ls s j) := fun s hs u hu i j => by
  --> ⊢ (B (O.f s i)) (P.f u j) = if s = u then (fun s i j => (fun o p => if b p ≤ a o then gramG f O P (a o) (b p) s o p else gramG f P O (b p) (a o) s p o) (O.ls s i) (P.ls s j)) s i j else 0
  have k (O P : Orb) (a b o p) (h : b ≤ a) : B (O.sp s o) (P.sp s p) = gramG f O P a b s o p :=
    (F.orb O P hs hs o p (fun k => if b ≤ a ∧ rdo O P o p k = k then rawE f O P o p k else 0) fun k e => if_pos ⟨h, e⟩).trans (if_pos rfl)
  by_cases e : s = u
  --> e : s = u
  · subst e; rw [if_pos rfl]; beta_reduce; split_ifs with h; /-> hu : s < 4;  h : b (P.ls s j) ≤ a (O.ls s i)  ⊢ (B (O.f s i)) (P.f s j) = gramG f O P (a (O.ls s i)) (b (P.ls s j)) s (O.ls s i) (P.ls s j) -/ · exact k _ _ _ _ _ _ h
    --> hu : s < 4;  h : ¬b (P.ls s j) ≤ a (O.ls s i)
    --> ⊢ (B (O.f s i)) (P.f s j) = gramG f P O (b (P.ls s j)) (a (O.ls s i)) s (P.ls s j) (O.ls s i)
    rw [c]; /-> ⊢ (B (P.f s j)) (O.f s i) = gramG f P O (b (P.ls s j)) (a (O.ls s i)) s (P.ls s j) (O.ls s i) -/ exact k _ _ _ _ _ _ (by omega)
  --> e : ¬s = u
  rw [F.gram O P s hs u hu, if_neg e, if_neg e]
theorem Fo.gramS {B f} (F : Fo 0 B f) (c : ∀ f g, B f g = B g f) (O : Orb) : Gm B O.f O.f fun s i j =>
    (fun o p => if p ≤ o then gramG f O O o p s o p else gramG f O O p o s p o) (O.ls s i) (O.ls s j) := F.gramS' c O O id id
theorem Fo.gram2 {B f} (F : Fo 2 B f) (O : Orb) : Gm B (rs O.f) O.f fun s i j =>
    4 * ∑ k ∈ range 4, ch s k * rawE f O O (O.ls (sw s) i) (O.ls s j) k := fun s hs u hu i j => by
  --> ⊢ (B (rs O.f s i)) (O.f u j) = if s = u then (fun s i j => 4 * ∑ k ∈ range 4, ch s k * rawE f O O (O.ls (sw s) i) (O.ls s j) k) s i j else 0
  refine (F.orb' (by norm_num) O O (sw_lt s) hu _ _).trans ?_
  --> ⊢ (if xr (sw s) 2 = u then 4 * ∑ k ∈ range 4, ch u k * rawE f O O (O.ls (sw s) i) (O.ls u j) k else 0) = …
  rw [show xr (sw s) 2 = s by interval_cases s <;> rfl]; /-> ⊢ (if s = u then … else 0) = … -/ split_ifs with e <;> simp [e]
theorem half_sum (n) (t : ℕ → ℕ → ℝ) (h : ∀ i j, t i j = t j i) :
    ∑ i ∈ range n, ∑ j ∈ range n, t i j = ∑ i ∈ range n, (t i i + 2 * ∑ j ∈ range i, t i j) := by
  induction n with
  | zero => simp
  | succ n ih => rw [sum_range_succ _ n, sum_range_succ (fun i => t i i + _), ← ih]; simp only [sum_range_succ, sum_add_distrib, h _ n]; ring
end BB
end
end

-- Module Fk
section
noncomputable section
namespace BB
open QM Finset Real

abbrev Occ := Multiset ℕ

def Sm (L : ℕ) : ℕ → (Occ → ℝ) → ℝ
  | 0, f => f 0
  | k+1, f => Sm L k (fun ν => ∑ p ∈ range L, f (p ::ₘ ν)) / (k+1)

variable {L k : ℕ}
theorem Sm_add (f g : Occ → ℝ) : Sm L k (fun ν => f ν + g ν) = Sm L k f + Sm L k g := by
  induction k generalizing f g with
  --> ⊢ (Sm L 0 fun ν => f ν + g ν) = Sm L 0 f + Sm L 0 g
  | zero => rfl
  --> ih : ∀ (f g : Occ → ℝ), (Sm L k fun ν => f ν + g ν) = Sm L k f + Sm L k g
  --> ⊢ (Sm L (k + 1) fun ν => f ν + g ν) = Sm L (k + 1) f + Sm L (k + 1) g
  | succ k ih => simp only [Sm, sum_add_distrib, ih, add_div]
theorem Sm_mul (a : ℝ) (f : Occ → ℝ) : Sm L k (fun ν => a * f ν) = a * Sm L k f := by
  induction k generalizing f with
  --> ⊢ (Sm L 0 fun ν => a * f ν) = a * Sm L 0 f
  | zero => rfl
  --> ih : ∀ (f : Occ → ℝ), (Sm L k fun ν => a * f ν) = a * Sm L k f
  --> ⊢ (Sm L (k + 1) fun ν => a * f ν) = a * Sm L (k + 1) f
  | succ k ih => simp only [Sm, ← mul_sum, ih, mul_div_assoc]
theorem Sm_zero : Sm L k (fun _ => 0) = 0 := by simpa using Sm_mul (L := L) (k := k) 0 fun _ => 0
theorem Sm_sub (f g : Occ → ℝ) : Sm L k (fun ν => f ν - g ν) = Sm L k f - Sm L k g := by
  rw [eq_sub_iff_add_eq, ← Sm_add]; /-> ⊢ (Sm L k fun ν => f ν - g ν + g ν) = Sm L k f -/ simp
theorem Sm_sum {ι} (s : Finset ι) (f : ι → Occ → ℝ) : Sm L k (fun ν => ∑ i ∈ s, f i ν) = ∑ i ∈ s, Sm L k (f i) := by
  classical induction s using Finset.induction_on <;> simp [*, Sm_zero, Sm_add]
def Ok (L k : ℕ) (ν : Occ) : Prop := ν.card = k ∧ ∀ p ∈ ν, p < L
theorem Ok.cons {ν p} (h : Ok L k ν) (hp : p < L) : Ok L (k+1) (p ::ₘ ν) := ⟨by simp [h.1], by simpa [hp] using h.2⟩
theorem Sm_mono {f g : Occ → ℝ} (h : ∀ ν, Ok L k ν → f ν ≤ g ν) : Sm L k f ≤ Sm L k g := by
  induction k generalizing f g with
  --> h : ∀ (ν : Occ), Ok L 0 ν → f ν ≤ g ν  ⊢ Sm L 0 f ≤ Sm L 0 g
  | zero => exact h 0 (by simp [Ok])
  --> ih : ∀ {f g : Occ → ℝ}, (∀ (ν : Occ), Ok L k ν → f ν ≤ g ν) → Sm L k f ≤ Sm L k g
  --> h : ∀ (ν : Occ), Ok L (k + 1) ν → f ν ≤ g ν  ⊢ Sm L (k + 1) f ≤ Sm L (k + 1) g
  | succ k ih => exact div_le_div_of_nonneg_right (ih fun ν hν => sle fun p hp => h _ (hν.cons hp)) (by positivity)
theorem Sm_congr {f g : Occ → ℝ} (h : ∀ ν, Ok L k ν → f ν = g ν) : Sm L k f = Sm L k g :=
  le_antisymm (Sm_mono fun ν a => (h ν a).le) (Sm_mono fun ν a => (h ν a).ge)
theorem Sm_nonneg {f : Occ → ℝ} (h : ∀ ν, Ok L k ν → 0 ≤ f ν) : 0 ≤ Sm L k f := Sm_zero.symm.le.trans (Sm_mono h)
theorem Sm_count {p} (hp : p < L) (f : Occ → ℝ) :
    Sm L (k+1) (fun ν => ν.count p * f ν) = Sm L k fun ν => f (p ::ₘ ν) := by
  have e (f : Occ → ℝ) (ν : Occ) : ∑ q ∈ range L, (q ::ₘ ν).count p * f (q ::ₘ ν) =
      ν.count p * ∑ q ∈ range L, f (q ::ₘ ν) + f (p ::ₘ ν) := by
    simp [Multiset.count_cons, add_mul, sum_add_distrib, hp, mul_sum]
  induction k generalizing f with
  --> ⊢ (Sm L (0 + 1) fun ν => ↑(Multiset.count p ν) * f ν) = Sm L 0 fun ν => f (p ::ₘ ν)
  | zero => simp only [Sm, e]; /-> ⊢ (↑(Multiset.count p 0) * ∑ q ∈ range L, f (q ::ₘ 0) + f (p ::ₘ 0)) / (↑0 + 1) = f (p ::ₘ 0) -/ simp
  | succ k ih =>
    --> ih : ∀ (f : Occ → ℝ), (Sm L (k + 1) fun ν => ↑(Multiset.count p ν) * f ν) = Sm L k fun ν => f (p ::ₘ ν)
    --> ⊢ (Sm L (k + 1 + 1) fun ν => ↑(Multiset.count p ν) * f ν) = Sm L (k + 1) fun ν => f (p ::ₘ ν)
    rw [Sm]; simp only [e]; rw [Sm_add, ih, Sm]; simp only [Multiset.cons_swap _ p]
    --> ⊢ ((Sm L k fun ν => ∑ x ∈ range L, f (p ::ₘ x ::ₘ ν)) + (Sm L k fun ν => ∑ x ∈ range L, f (p ::ₘ x ::ₘ ν)) / (↑k + 1)) / (↑(k + 1) + 1) = (Sm L k fun ν => ∑ x ∈ range L, f (p ::ₘ x ::ₘ ν)) / (↑k + 1)
    push_cast; /-> ⊢ … / (↑k + 1 + 1) = … -/ field_simp

def occOf {k L} (w : Fin k → Fin L) : Occ := ∑ i, {(w i).1}
def Wv (L : ℕ) (φ : ℕ → H) (k : ℕ) (c : Occ → ℝ) (x : Config k) : ℝ :=
  ∑ w : Fin k → Fin L, c (occOf w) * ∏ i, φ (w i) (x i)
variable {φ : ℕ → H} {c d : Occ → ℝ}
@[fun_prop] theorem Wv_trial : Trial (Wv L φ k c) := by unfold Wv; /-> ⊢ Trial fun x => ∑ w, c (occOf w) * ∏ i, ↑(φ ↑(w i)) (x i) -/ fun_prop
theorem Wv_diff : Differentiable ℝ (Wv L φ k c) := by
  unfold Wv
  --> ⊢ Differentiable ℝ fun x => ∑ w, c (occOf w) * ∏ i, ↑(φ ↑(w i)) (x i)
  refine Differentiable.fun_sum fun w _ => Differentiable.const_mul (fun x => ?_) _
  --> w : Fin k → Fin L;  x✝ : w ∈ univ;  x : Config k
  --> ⊢ DifferentiableAt ℝ (fun x => ∏ i, ↑(φ ↑(w i)) (x i)) x
  exact (HasFDerivAt.finsetProd (g := fun i (x : Config k) => φ (w i) (x i)) fun i _ =>
    (((φ (w i)).diff _).comp x (differentiableAt_apply i x)).hasFDerivAt).differentiableAt
theorem Wv_symm (σ : Equiv.Perm (Fin k)) (x : Config k) : Wv L φ k c (x ∘ σ) = Wv L φ k c x := by
  symm
  --> ⊢ Wv L φ k c x = Wv L φ k c (x ∘ ⇑σ)
  refine Fintype.sum_equiv (Equiv.arrowCongr σ.symm (.refl _)) _ _ fun w => ?_
  --> w : Fin k → Fin L
  --> ⊢ c (occOf w) * ∏ i, ↑(φ ↑(w i)) (x i) = c (occOf (((Equiv.symm σ).arrowCongr (Equiv.refl (Fin L))) w)) * ∏ i, ↑(φ ↑(((Equiv.symm σ).arrowCongr (Equiv.refl (Fin L))) w i)) ((x ∘ ⇑σ) i)
  rw [occOf, ← Equiv.sum_comp σ, ← Equiv.prod_comp σ]; /-> ⊢ c (∑ i, {↑(w (σ i))}) * ∏ i, ↑(φ ↑(w (σ i))) (x (σ i)) = … -/ rfl
def orb (L : ℕ) (φ : ℕ → H) (c : Occ → ℝ) (ν : Occ) : H := lc L (fun p => c (p ::ₘ ν)) φ
def gem (L : ℕ) (φ : ℕ → H) (c : Occ → ℝ) (ν : Occ) : HH :=
  ∑ p ∈ range L ×ˢ range L, c (p.1 ::ₘ p.2 ::ₘ ν) • tens (φ p.1) (φ p.2)
theorem Wv_ins (i : Fin (k+1)) (y : Space) (z : Config k) :
    Wv L φ (k+1) c (i.insertNth y z) = lc L (fun p => Wv L φ k (fun ν => c (p ::ₘ ν)) z) φ y := by
  simp only [lc, H.sum_apply, H.smul_apply, Wv]
  --> ⊢ ∑ w, c (occOf w) * ∏ i_1, ↑(φ ↑(w i_1)) (i.insertNth y z i_1) = ∑ i ∈ range L, (∑ x, c (i ::ₘ occOf x) * ∏ i, ↑(φ ↑(x i)) (z i)) * ↑(φ i) y
  rw [← (Fin.insertNthEquiv (fun _ => Fin L) i).sum_comp, Fintype.sum_prod_type, Finset.sum_range]
  --> ⊢ ∑ x, ∑ y_1, c (occOf ((Fin.insertNthEquiv (fun x => Fin L) i) (x, y_1))) * ∏ i_1, ↑(φ ↑((Fin.insertNthEquiv (fun x => Fin L) i) (x, y_1) i_1)) (i.insertNth y z i_1) = ∑ i, (∑ x, c (↑i ::ₘ occOf x) * ∏ i, ↑(φ ↑(x i)) (z i)) * ↑(φ ↑i) y
  refine sum_congr rfl fun p _ => ?_
  --> p : Fin L;  x✝ : p ∈ univ
  --> ⊢ ∑ y_1, c (occOf (… (p, y_1))) * ∏ i_1, ↑(φ ↑(… (p, y_1) i_1)) (i.insertNth y z i_1) = (∑ x, c (↑p ::ₘ occOf x) * ∏ i, ↑(φ ↑(x i)) (z i)) * ↑(φ ↑p) y
  rw [sum_mul]; refine sum_congr rfl fun w _ => ?_
  --> w : Fin k → Fin L;  x✝ : w ∈ univ
  --> ⊢ c (occOf (… (p, w))) * ∏ i_1, ↑(φ ↑(… (p, w) i_1)) (i.insertNth y z i_1) = (c (↑p ::ₘ occOf w) * ∏ i, ↑(φ ↑(w i)) (z i)) * ↑(φ ↑p) y
  simp [occOf, Fin.sum_univ_succAbove _ i, Fin.prod_univ_succAbove _ i]; /-> ⊢ c (↑p ::ₘ ∑ x, {↑(w x)}) * (↑(φ ↑p) y * ∏ x, ↑(φ ↑(w x)) (z x)) = (c (↑p ::ₘ ∑ x, {↑(w x)}) * ∏ x, ↑(φ ↑(w x)) (z x)) * ↑(φ ↑p) y -/ ring

theorem int_ins {ψ : Config (k+1) → ℝ} (h : Integrable ψ) (i : Fin (k+1)) :
    Integrable (fun z : Config k => ∫ y : Space, ψ (i.insertNth y z)) ∧
    ∫ x, ψ x = ∫ z : Config k, ∫ y : Space, ψ (i.insertNth y z) := by
  have m := (volume_preserving_piFinSuccAbove (fun _ : Fin (k+1) => Space) i).symm
  --> m : MeasurePreserving (⇑(MeasurableEquiv.piFinSuccAbove (fun x => Space) i).symm) volume volume
  have I := m.integrable_comp_of_integrable h
  --> I : Integrable (ψ ∘ ⇑(MeasurableEquiv.piFinSuccAbove (fun x => Space) i).symm) volume
  exact ⟨I.integral_prod_right, (m.integral_comp' ψ).symm.trans (integral_prod_symm _ I)⟩

theorem Wv_ov (h : ON L φ) (c d) : ∫ x, Wv L φ k c x * Wv L φ k d x = k.factorial * Sm L k fun ν => c ν * d ν := by
  induction k generalizing c d with
  --> ⊢ ∫ (x : Config 0), Wv L φ 0 c x * Wv L φ 0 d x = ↑(Nat.factorial 0) * Sm L 0 fun ν => c ν * d ν
  | zero => simp [Wv, Sm, occOf, Measure.real, volume_pi]
  | succ k ih =>
    --> ih : ∀ (c d : Occ → ℝ), ∫ (x : Config k), Wv L φ k c x * Wv L φ k d x = ↑k.factorial * Sm L k fun ν => c ν * d ν
    --> ⊢ ∫ (x : Config (k + 1)), Wv L φ (k + 1) c x * Wv L φ (k + 1) d x = ↑(k + 1).factorial * Sm L (k + 1) fun ν => c ν * d ν
    rw [(int_ins (by fun_prop) 0).2]
    --> ⊢ ∫ (z : Config k) (y : Space), Wv L φ (k + 1) c (Fin.insertNth 0 y z) * Wv L φ (k + 1) d (Fin.insertNth 0 y z) = …
    simp only [Wv_ins, ← ov_apply, h.lc]
    --> ⊢ ∫ (z : Config k), ∑ p ∈ range L, Wv L φ k (fun ν => c (p ::ₘ ν)) z * Wv L φ k (fun ν => d (p ::ₘ ν)) z = …
    rw [integral_finsetSum _ (by intros; /-> a✝ : i✝ ∈ range L  ⊢ Integrable (fun z => Wv L φ k (fun ν => c (i✝ ::ₘ ν)) z * Wv L φ k (fun ν => d (i✝ ::ₘ ν)) z) volume -/ fun_prop)]
    --> ⊢ ∑ i ∈ range L, ∫ (a : Config k), Wv L φ k (fun ν => c (i ::ₘ ν)) a * Wv L φ k (fun ν => d (i ::ₘ ν)) a = …
    simp only [ih, Sm, Sm_sum, ← mul_sum, Nat.factorial_succ]; push_cast; /-> ⊢ (↑k.factorial * ∑ i ∈ range L, Sm L k fun ν => c (i ::ₘ ν) * d (i ::ₘ ν)) = (↑k + 1) * ↑k.factorial * ((∑ i ∈ range L, Sm L k fun ν => c (i ::ₘ ν) * d (i ::ₘ ν)) / (↑k + 1)) -/ field_simp

theorem Wv_bil {ι} {M : Type} [AddCommGroup M] [Module ℝ M] (h : ON L φ) (B : Bil M) (s : Finset ι) (m : ι → M) (c : ι → Occ → ℝ) :
    ∫ z, B (∑ t ∈ s, Wv L φ k (c t) z • m t) (∑ t ∈ s, Wv L φ k (c t) z • m t) =
      k.factorial * Sm L k fun ν => B (∑ t ∈ s, c t ν • m t) (∑ t ∈ s, c t ν • m t) := by
  simp only [bil_sum, Sm_sum, Sm_mul, mul_sum]
  --> ⊢ ∫ (z : Config k), ∑ i ∈ s, ∑ j ∈ s, (B (m i)) (m j) * (Wv L φ k (c i) z * Wv L φ k (c j) z) = ∑ x ∈ s, ∑ i ∈ s, ↑k.factorial * ((B (m x)) (m i) * Sm L k fun ν => c x ν * c i ν)
  rw [integral_finsetSum _ (by intros; fun_prop)]; refine sum_congr rfl fun _ _ => ?_
  --> x✝¹ : ι;  x✝ : x✝¹ ∈ s
  --> ⊢ ∫ (a : Config k), ∑ j ∈ s, (B (m x✝¹)) (m j) * (Wv L φ k (c x✝¹) a * Wv L φ k (c j) a) = ∑ i ∈ s, ↑k.factorial * ((B (m x✝¹)) (m i) * Sm L k fun ν => c x✝¹ ν * c i ν)
  rw [integral_finsetSum _ (by intros; fun_prop)]; refine sum_congr rfl fun _ _ => ?_
  --> x✝² : x✝³ ∈ s
  --> ⊢ ∫ (a : Config k), (B (m x✝³)) (m x✝¹) * (Wv L φ k (c x✝³) a * Wv L φ k (c x✝¹) a) = ↑k.factorial * ((B (m x✝³)) (m x✝¹) * Sm L k fun ν => c x✝³ ν * c x✝¹ ν)
  rw [integral_const_mul, Wv_ov h]; /-> ⊢ (B (m x✝³)) (m x✝¹) * (↑k.factorial * Sm L k fun ν => c x✝³ ν * c x✝¹ ν) = … -/ ring

theorem Wv_pot (h : ON L φ) {v : Fn} (hv : Weight v) (i : Fin (k+1)) (hi : Weight fun x : Config (k+1) => v (x i)) :
    ∫ x, v (x i) * Wv L φ (k+1) c x ^ 2 = k.factorial * Sm L k fun ν => pot v (orb L φ c ν) (orb L φ c ν) := by
  rw [(int_ins (by fun_prop) i).2]
  --> ⊢ ∫ (z : Config k) (y : Space), v (i.insertNth y z i) * Wv L φ (k + 1) c (i.insertNth y z) ^ 2 = …
  simp only [Wv_ins, sq, Fin.insertNth_apply_same, ← pot_apply hv]
  --> ⊢ ∫ (z : Config k), ((pot v) (lc L (fun p => Wv L φ k (fun ν => c (p ::ₘ ν)) z) φ)) (lc L (fun p => Wv L φ k (fun ν => c (p ::ₘ ν)) z) φ) = …
  exact Wv_bil h _ _ _ _

theorem Wv_kin (h : ON L φ) (i : Fin (k+1)) :
    ∫ x, gradSqOf i (Wv L φ (k+1) c) x / 2 = k.factorial * Sm L k fun ν => kin (orb L φ c ν) (orb L φ c ν) := by
  rw [(int_ins (by fun_prop) i).2]
  --> ⊢ ∫ (z : Config k) (y : Space), gradSqOf i (Wv L φ (k + 1) c) (i.insertNth y z) / 2 = …
  have (j y) (z : Config k) : pd (unitOf i j) (Wv L φ (k+1) c) (i.insertNth y z) =
      pd (unit j) (lc L (fun p => Wv L φ k (fun ν => c (p ::ₘ ν)) z) φ).fn y := by
    refine pd_of_line (Wv_diff _) ?_
    --> ⊢ HasDerivAt (fun t => Wv L φ (k + 1) c (i.insertNth y z + t • unitOf i j)) (pd (unit j) … y) 0
    have e (t : ℝ) : (i.insertNth y z : Config (k+1)) + t • unitOf i j = i.insertNth (y + t • unit j) z := by
      rw [Fin.eq_insertNth_iff]; refine ⟨by simp [unitOf], ?_⟩
      --> ⊢ i.removeNth (i.insertNth y z + t • unitOf i j) = z
      funext m; /-> m : Fin k  ⊢ i.removeNth (i.insertNth y z + t • unitOf i j) m = z m -/ simp [unitOf, Fin.removeNth]
    simp only [e, Wv_ins]
    --> ⊢ HasDerivAt (fun t => ↑… (y + t • unit j)) (pd (unit j) (↑(lc L (fun p => Wv L φ k (fun ν => c (p ::ₘ ν)) z) φ)) y) 0
    exact ((H.diff _ y).hasFDerivAt.hasLineDerivAt _)
  simp only [gradSqOf, this, sq]
  --> ⊢ ∫ (z : Config k) (y : Space), (∑ x, pd (unit x) (↑(lc L (fun p => Wv L φ k (fun ν => c (p ::ₘ ν)) z) φ)) y * pd (unit x) (↑(lc L (fun p => Wv L φ k (fun ν => c (p ::ₘ ν)) z) φ)) y) / 2 = …
  refine Eq.trans ?_ (Wv_bil (k := k) h kin (range L) φ fun p ν => c (p ::ₘ ν))
  --> ⊢ … = ∫ (z : Config k), (kin (∑ t ∈ range L, Wv L φ k (fun ν => c (t ::ₘ ν)) z • φ t)) (∑ t ∈ range L, Wv L φ k (fun ν => c (t ::ₘ ν)) z • φ t)
  congr 1; funext z; rw [integral_div, kin_apply]; /-> z : Config k  ⊢ (∫ (a : Space), ∑ x, pd (unit x) … a * pd (unit x) … a) / 2 = (∫ (x : Space), ∑ k_1, pd (unit k_1) (↑…) x * pd (unit k_1) (↑…) x) / 2 -/ rfl

theorem wint {V ψ : Config k → ℝ} (hV : Weight V) (h : Trial ψ) : Integrable fun x => V x * ψ x ^ 2 := by fun_prop
theorem Wv_pair (h : ON L φ) {w} (hw : Weight w) (i j : Fin (k+2)) (ne : j ≠ i) (hi : Weight fun x : Config (k+2) => w (x i, x j)) :
    ∫ x, w (x i, x j) * Wv L φ (k+2) c x ^ 2 = k.factorial * Sm L k fun ν => pot2 w (gem L φ c ν) (gem L φ c ν) := by
  obtain ⟨j, rfl⟩ := Fin.exists_succAbove_eq ne
  --> j : Fin (k + 1);  ne : i.succAbove j ≠ i;  hi : Weight fun x => w (x i, x (i.succAbove j))
  --> ⊢ ∫ (x : Config (k + 2)), w (x i, x (i.succAbove j)) * Wv L φ (k + 2) c x ^ 2 = …
  obtain ⟨a, b⟩ := int_ins (ψ := fun x => w (x i, x (i.succAbove j)) * Wv L φ (k+2) c x ^ 2) (wint hi Wv_trial) i
  --> a : Integrable (fun z => ∫ (y : Space), w (i.insertNth y z i, i.insertNth y z (i.succAbove j)) * Wv L φ (k + 2) c (i.insertNth y z) ^ 2) volume
  --> b : ∫ (x : Config (k + 1 + 1)), w (x i, x (i.succAbove j)) * Wv L φ (k + 2) c x ^ 2 = ∫ (z : Config (k + 1)) (y : Space), w (i.insertNth y z i, i.insertNth y z (i.succAbove j)) * Wv L φ (k + 2) c (i.insertNth y z) ^ 2
  rw [b, (int_ins a j).2]
  --> ⊢ ∫ (z : Config k) (y : Space) (y_1 : Space), w (i.insertNth y_1 (j.insertNth y z) i, i.insertNth y_1 (j.insertNth y z) (i.succAbove j)) * Wv L φ (k + 2) c (i.insertNth y_1 (j.insertNth y z)) ^ 2 = …
  refine Eq.trans ?_ (Wv_bil h (pot2 w) _ _ _)
  --> ⊢ … = ∫ (z : Config k), ((pot2 w) (∑ t ∈ range L ×ˢ range L, Wv L φ k (fun ν => c (t.1 ::ₘ t.2 ::ₘ ν)) z • (tens (φ t.1)) (φ t.2))) (∑ t ∈ range L ×ˢ range L, Wv L φ k (fun ν => c (t.1 ::ₘ t.2 ::ₘ ν)) z • (tens (φ t.1)) (φ t.2))
  congr 1; funext z
  --> z : Config k  ⊢ ∫ (y : Space) (y_1 : Space), … = …
  rw [pot2_apply hw]
  --> ⊢ … = ∫ (x : Space × Space), w x * (↑… x * ↑… x)
  refine Eq.trans ?_ (integral_prod_symm _ (by rw [← Measure.volume_eq_prod]; fun_prop)).symm
  --> ⊢ … = ∫ (y : Space) (x : Space), w (x, y) * (… (x, y) * … (x, y))
  congr 1; funext u; congr 1; funext y
  --> u y : Space
  --> ⊢ w (i.insertNth y (j.insertNth u z) i, i.insertNth y (j.insertNth u z) (i.succAbove j)) * Wv L φ (k + 2) c (i.insertNth y (j.insertNth u z)) ^ 2 = w (y, u) * (… (y, u) * … (y, u))
  simp only [← sq, Fin.insertNth_apply_same, Fin.insertNth_apply_succAbove, Wv_ins, lc, H.sum_apply, HH.sum_apply,
    H.smul_apply, HH.smul_apply, tens_apply, sum_product, sum_mul]
  --> ⊢ w (y, u) * (∑ i ∈ range L, ∑ i_1 ∈ range L, Wv L φ k (fun ν => c (i ::ₘ i_1 ::ₘ ν)) z * ↑(φ i_1) u * ↑(φ i) y) ^ 2 = w (y, u) * (∑ i ∈ range L, ∑ i_1 ∈ range L, Wv L φ k (fun ν => c (i ::ₘ i_1 ::ₘ ν)) z * (↑(φ i) y * ↑(φ i_1) u)) ^ 2
  congr 2; /-> ⊢ ∑ i ∈ range L, … = ∑ i ∈ range L, … -/ exact scongr fun _ _ => scongr fun _ _ => by ring

def fockE (L : ℕ) (φ : ℕ → H) (c : Occ → ℝ) (v : Fn) (w : Space × Space → ℝ) : ℝ :=
  Sm L 18 (fun ν => (kin + pot v) (orb L φ c ν) (orb L φ c ν)) + Sm L 17 (fun ν => pot2 w (gem L φ c ν) (gem L φ c ν)) / 2

theorem mass_one (i) : particles.mass i = 1 := by fin_cases i <;> rfl
theorem Wv_energy (h : ON L φ) {v : Fn} {w} (hv : Weight v) (hw : Weight w) (hi : ∀ i, Weight fun x : Config 19 => v (x i))
    (hj : ∀ i j, Weight fun x : Config 19 => w (x i, x j)) (C : ℝ) :
    ∫ x, (kinetic particles.mass (Wv L φ 19 c) x + (∑ i, (∑ j ∈ Iio i, w (x i, x j) + v (x i)) + C) * Wv L φ 19 c x ^ 2) =
      (19).factorial * (fockE L φ c v w + C * Sm L 19 fun ν => c ν * c ν) := by
  have I1 (i) : Integrable fun x => v (x i) * Wv L φ 19 c x ^ 2 := by have := hi i; /-> this : Weight fun x => v (x i) -/ fun_prop
  have I2 (i j) : Integrable fun x => w (x i, x j) * Wv L φ 19 c x ^ 2 := wint (hj i j) Wv_trial
  have I3 (i : Fin 19) := integrable_finsetSum (Iio i) fun j _ => I2 i j
  --> I3 : ∀ (i : Fin 19), Integrable (fun a => ∑ i_1 < i, w (a i, a i_1) * Wv L φ 19 c a ^ 2) volume
  have I4 := integrable_finsetSum univ fun i _ => I3 i
  --> I4 : Integrable (fun a => ∑ i, ∑ i_1 < i, w (a i, a i_1) * Wv L φ 19 c a ^ 2) volume
  have I5 := integrable_finsetSum univ fun i _ => I1 i
  --> I5 : Integrable (fun a => ∑ i, v (a i) * Wv L φ 19 c a ^ 2) volume
  have I6 : Integrable fun x => C * Wv L φ 19 c x ^ 2 := by fun_prop
  simp only [kinetic_eq, mass_one, mul_one, add_mul, sum_mul, sum_add_distrib]
  --> ⊢ ∫ (x : Fin 19 → Space), ∑ x_1, gradSqOf x_1 (Wv L φ 19 c) x / 2 + (∑ x_1, ∑ i < x_1, w (x x_1, x i) * Wv L φ 19 c x ^ 2 + ∑ i, v (x i) * Wv L φ 19 c x ^ 2 + C * Wv L φ 19 c x ^ 2) = …
  rw [integral_add (by fun_prop) (by exact (I4.add I5).add I6), integral_add (by exact I4.add I5) I6, integral_add I4 I5,
    integral_finsetSum _ fun i _ => I3 i, integral_finsetSum _ fun i _ => I1 i, integral_finsetSum _ (by intros; /-> i✝ : Fin 19;  a✝ : i✝ ∈ univ  ⊢ Integrable (fun a => gradSqOf i✝ (Wv L φ 19 c) a / 2) volume -/ fun_prop)]
  --> ⊢ (∑ i, ∫ (a : Fin 19 → Space), gradSqOf i (Wv L φ 19 c) a / 2) + (((∑ i, ∫ (a : Config 19), ∑ i_1 < i, w (a i, a i_1) * Wv L φ 19 c a ^ 2) + ∑ i, ∫ (a : Config 19), v (a i) * Wv L φ 19 c a ^ 2) + ∫ (a : Config 19), C * Wv L φ 19 c a ^ 2) = …
  have e (i : Fin 19) := (integral_finsetSum (Iio i) fun j _ => I2 i j).trans
    (sum_congr rfl fun j hh => Wv_pair (k := 17) h hw i j (mem_Iio.1 hh).ne (hj i j))
  --> e : ∀ (i : Fin 19), ∫ (a : Config 19), ∑ i_1 < i, w (a i, a i_1) * Wv L φ 19 c a ^ 2 = ∑ j < i, ↑(Nat.factorial 17) * Sm L 17 fun ν => ((pot2 w) (gem L φ c ν)) (gem L φ c ν)
  have s : ∑ i : Fin 19, ((i : ℕ) : ℝ) = 171 := by exact_mod_cast (by decide : ∑ i : Fin 19, (i : ℕ) = 171)
  simp only [e, Wv_kin (k := 18) h, Wv_pot (k := 18) h hv _ (hi _)]
  --> ⊢ (∑ x, ↑(Nat.factorial 18) * Sm L 18 fun ν => (kin (orb L φ c ν)) (orb L φ c ν)) + (((∑ x, ∑ j < x, ↑(Nat.factorial 17) * Sm L 17 fun ν => ((pot2 w) (gem L φ c ν)) (gem L φ c ν)) + ∑ x, ↑(Nat.factorial 18) * Sm L 18 fun ν => ((pot v) (orb L φ c ν)) (orb L φ c ν)) + …) = …
  simp only [integral_const_mul, sq, Wv_ov h, fockE, LinearMap.add_apply, Sm_add, sum_const, Fin.card_Iio, nsmul_eq_mul, ← sum_mul, s,
    card_univ, Fintype.card_fin]
  --> ⊢ ↑19 * (↑(Nat.factorial 18) * …) + (171 * (↑(Nat.factorial 17) * …) + ↑19 * (↑(Nat.factorial 18) * …) + C * (↑(Nat.factorial 19) * Sm L 19 fun ν => c ν * c ν)) = ↑(Nat.factorial 19) * (((Sm L 18 fun ν => (kin (orb L φ c ν)) (orb L φ c ν)) + Sm L 18 fun ν => ((pot v) (orb L φ c ν)) (orb L φ c ν)) + (Sm L 17 fun ν => ((pot2 w) (gem L φ c ν)) (gem L φ c ν)) / 2 + C * Sm L 19 fun ν => c ν * c ν)
  norm_num [Nat.factorial]; /-> ⊢ 19 * (6402373705728000 * …) + (171 * (355687428096000 * …) + 19 * (6402373705728000 * …) + C * (121645100408832000 * Sm L 19 fun ν => c ν * c ν)) = 121645100408832000 * … -/ ring

def vnuc (y : Space) : ℝ := -(nuclei.map fun n => n.1 / ‖y - n.2‖).sum
theorem pot_eq (x : Config 19) : particles.potential x =
    ∑ i, (∑ j ∈ Iio i, 1 / ‖x i - x j‖ + vnuc (x i)) + nuclearRepulsion nuclei := by
  have this (i : Fin 19) : (![-1, -1, -1, -1, -1, -1, -1, -1, -1, -1, -1, -1, -1, -1, -1, -1, -1, -1, -1] : Fin 19 → ℝ) i = -1 := by
    fin_cases i <;> rfl
  simp only [particles, moving, this]
  --> ⊢ ∑ x_1, (∑ x_2 < x_1, -1 * -1 / ‖x x_1 - x x_2‖ + (List.map (fun n => -1 * n.1 / ‖x x_1 - n.2‖) nuclei).sum) + nuclearRepulsion nuclei = …
  congr 1; refine sum_congr rfl fun i _ => ?_
  --> i : Fin 19;  x✝ : i ∈ univ
  --> ⊢ ∑ x_1 < i, -1 * -1 / ‖x i - x x_1‖ + (List.map (fun n => -1 * n.1 / ‖x i - n.2‖) nuclei).sum = ∑ j < i, 1 / ‖x i - x j‖ + vnuc (x i)
  congr 1
  --> ⊢ ∑ x_1 < i, -1 * -1 / ‖x i - x x_1‖ = ∑ j < i, 1 / ‖x i - x j‖
  · simp
  --> ⊢ (List.map (fun n => -1 * n.1 / ‖x i - n.2‖) nuclei).sum = vnuc (x i)
  · simp only [vnuc, nuclei, List.map, List.sum_cons, List.sum_nil]; ring
theorem reg : Regular particles := by
  refine Mild.regular ?_ (fun i => by simp [mass_one]) (sector_labels _ _)
  have : particles.potential = fun x => coulomb nuclei x + nuclearRepulsion nuclei := by
    funext x; rw [pot_eq]; rfl
  rw [this]; fun_prop
theorem allowed_iff (ψ) : particles.Allowed ψ ↔ ∀ i j : Fin 19, i ≠ j → ∀ x, ψ (x ∘ Equiv.swap i j) = ψ x := by
  have this (i : Fin 19) : (![0, 0, 0, 0, 0, 0, 0, 0, 0, 0, 0, 0, 0, 0, 0, 0, 0, 0, 0] : Fin 19 → ℕ) i = 0 := by fin_cases i <;> rfl
  simp only [particles, moving, this]; /-> ⊢ (∀ (i j : Fin 19), i ≠ j → True → ∀ (x : Fin 19 → Space), ψ (x ∘ ⇑(Equiv.swap i j)) = if 0 ∈ [0] then ψ x else -ψ x) ↔ … -/ simp
@[fun_prop] theorem vnuc_weight : Weight vnuc := by
  unfold vnuc; simp only [nuclei, List.map, List.sum_cons, List.sum_nil]; /-> ⊢ Weight fun y => -(5 / ‖y - !₂[0, 0, -3.365]‖ + (4 / ‖y - !₂[0, 0, 0.131]‖ + (7 / ‖y - !₂[0, 0, 2.955]‖ + (1 / ‖y - !₂[0, -1.903, -4.623]‖ + (1 / ‖y - !₂[0, 1.903, -4.623]‖ + (1 / ‖y - !₂[0, 0, 4.863]‖ + 0)))))) -/ fun_prop
theorem vnuc_weight' (i) : Weight fun x : Config 19 => vnuc (x i) := by
  unfold vnuc; simp only [nuclei, List.map, List.sum_cons, List.sum_nil]; /-> ⊢ Weight fun x => -(5 / ‖x i - !₂[0, 0, -3.365]‖ + (4 / ‖x i - !₂[0, 0, 0.131]‖ + (7 / ‖x i - !₂[0, 0, 2.955]‖ + (1 / ‖x i - !₂[0, -1.903, -4.623]‖ + (1 / ‖x i - !₂[0, 1.903, -4.623]‖ + (1 / ‖x i - !₂[0, 0, 4.863]‖ + 0)))))) -/ fun_prop

theorem upper_of_fock (h : ON L φ) {E : ℝ}
    (hE : fockE L φ c vnuc (fun x => 1 / ‖x.1 - x.2‖) < (E - nuclearRepulsion nuclei) * Sm L 19 fun ν => c ν * c ν) : ¬Claim E := by
  refine not_le.2 (reg.groundEnergy_lt (φ := Wv L φ 19 c) ((smoothable_labels _ _).admits Wv_trial
    ((allowed_iff _).2 fun i j _ x => Wv_symm _ x)) ?_)
  --> ⊢ particles.energy (Wv L φ 19 c) < E * ∫ (x : Config 19), Wv L φ 19 c x ^ 2
  simp only [Particles.energy, pot_eq]
  --> ⊢ ∫ (x : Fin 19 → Space), kinetic particles.mass (Wv L φ 19 c) x + (∑ i, (∑ j < i, 1 / ‖x i - x j‖ + vnuc (x i)) + nuclearRepulsion nuclei) * Wv L φ 19 c x ^ 2 < …
  rw [Wv_energy (w := fun x => 1 / ‖x.1 - x.2‖) h vnuc_weight (by fun_prop) vnuc_weight' (by intros; /-> i✝ j✝ : Fin 19  ⊢ Weight fun x => 1 / ‖(x i✝, x j✝).1 - (x i✝, x j✝).2‖ -/ fun_prop)]
  --> ⊢ ↑(Nat.factorial 19) * ((fockE L φ c vnuc fun x => 1 / ‖x.1 - x.2‖) + nuclearRepulsion nuclei * Sm L 19 fun ν => c ν * c ν) < …
  simp only [sq, Wv_ov h]
  --> ⊢ … < E * (↑(Nat.factorial 19) * Sm L 19 fun ν => c ν * c ν)
  rw [mul_left_comm]; /-> ⊢ … < ↑(Nat.factorial 19) * (E * Sm L 19 fun ν => c ν * c ν) -/ exact mul_lt_mul_of_pos_left (by linarith) (by positivity)
end BB
end
end

-- Module Nu
section
noncomputable section
namespace BB
open QM Finset Real
open Numerics hiding psd
section
variable {B B' : Bil H} {F G : Fam} {M M' : Mx}
theorem Gm.add (a : Gm B F G M) (b : Gm B' F G M') : Gm (B + B') F G (madd M M') := fun s hs t ht i j => by
  --> ⊢ ((B + B') (F s i)) (G t j) = if s = t then madd M M' s i j else 0
  simp only [LinearMap.add_apply, a s hs t ht, b s hs t ht, madd]; /-> ⊢ ((if s = t then M s i j else 0) + if s = t then M' s i j else 0) = if s = t then M s i j + M' s i j else 0 -/ split_ifs <;> simp
theorem Gm.sub (a : Gm B F G M) (b : Gm B' F G M') : Gm (B - B') F G (msub M M') := fun s hs t ht i j => by
  --> ⊢ ((B - B') (F s i)) (G t j) = if s = t then msub M M' s i j else 0
  simp only [LinearMap.sub_apply, a s hs t ht, b s hs t ht, msub]; /-> ⊢ ((if s = t then M s i j else 0) - if s = t then M' s i j else 0) = if s = t then M s i j - M' s i j else 0 -/ split_ifs <;> simp
theorem Gm.smul (a : Gm B F G M) (c : ℝ) : Gm (c • B) F G (msc c M) := fun s hs t ht i j => by
  --> ⊢ ((c • B) (F s i)) (G t j) = if s = t then msc c M s i j else 0
  simp only [LinearMap.smul_apply, a s hs t ht, msc]; /-> ⊢ (c • if s = t then M s i j else 0) = if s = t then c * M s i j else 0 -/ split_ifs <;> simp
theorem Gm.sum {B : ℕ → Bil H} {M : ℕ → Mx} (n) (a : ∀ A, Gm (B A) F G (M A)) : Gm (∑ A ∈ range n, B A) F G (msum n M) := fun s hs t ht i j => by
  --> ⊢ ((∑ A ∈ range n, B A) (F s i)) (G t j) = if s = t then msum n M s i j else 0
  simp only [LinearMap.sum_apply, a _ s hs t ht, msum]; /-> ⊢ (∑ x ∈ range n, if s = t then M x s i j else 0) = if s = t then ∑ a ∈ range n, M a s i j else 0 -/ split_ifs <;> simp
end
def nC (σ : ℝ) (A : ℕ) : Space := !₂[0, σ * yN A, zN A]
def PK (K : ℝ → ℝ) (σ : ℝ) (A : ℕ) : Bil H := (1/2 : ℝ) • (pot (fun x => K ‖x - nC 1 A‖) + σ • pot fun x => K ‖x - nC (-1) A‖)
theorem PK_apply (K σ A f g) : PK K σ A f g = (pot (fun x => K ‖x - nC 1 A‖) f g + σ * pot (fun x => K ‖x - nC (-1) A‖) f g) / 2 := by
  simp only [PK, LinearMap.smul_apply, LinearMap.add_apply, smul_eq_mul]; /-> ⊢ 1 / 2 * … = (((pot fun x => K ‖x - nC 1 A‖) f) g + σ * ((pot fun x => K ‖x - nC (-1) A‖) f) g) / 2 -/ ring
theorem PK_comm (K σ A f g) : PK K σ A f g = PK K σ A g f := by simp only [PK_apply, pot_comm _ f g]
theorem PK_ga {K m} (r : Rad K m) (σ A) (g h : Ga) : PK K σ A g.h h.h = ((g.mul h).mo m 0 (yN A) (zN A) + σ * (g.mul h).mo m 0 (-yN A) (zN A)) / 2 := by
  rw [PK_apply, nC, nC, r.pot, r.pot, one_mul, neg_one_mul]
def PV := PK (fun r => 1 / r) 1
def PR := PK (fun r => r) 1
def PO := PK (fun r => r) (-1)
theorem PV_comm (A f g) : PV A f g = PV A g f := PK_comm ..
theorem PR_comm (A f g) : PR A f g = PR A g f := PK_comm ..
theorem mo_im {k} (hk : k < 4) (g : Ga) (m Y Z) : (im k g).mo m 0 Y Z = g.mo m 0 (if k < 2 then Y else -Y) Z := by
  simp only [Ga.mo, im]; congr 2; /-> ⊢ dd (sx k * g.x) (sx (k / 2) * g.y) g.z 0 Y Z = dd g.x g.y g.z 0 (if k < 2 then Y else -Y) Z -/ interval_cases k <;> norm_num [dd, sx_eq] <;> ring
theorem fo_PK {K m} (r : Rad K m) (A) (l : F5) (e : ∀ g : Ga, ev l g = if A = 4 then (g.mo m 0 (yN A) (zN A) + g.mo m 0 (-yN A) (zN A)) / 2 else g.mo m 0 (yN A) (zN A)) :
    Fo 0 (PK K 1 A) fun w a x y z v b X Y Z => l (w * v * gE a b (dd x y z X Y Z)) (a + b) (ce a x b X) (ce a y b Y) (ce a z b Z) := by
  have e' (g) : ev l g = (g.mo m 0 (yN A) (zN A) + g.mo m 0 (-yN A) (zN A)) / 2 := by
    rw [e]; split_ifs with h; rfl; /-> h : ¬A = 4  ⊢ g.mo m 0 (yN A) (zN A) = (g.mo m 0 (yN A) (zN A) + g.mo m 0 (-yN A) (zN A)) / 2 -/ simp [yN, h]
  refine Fo.ofMul l (fun g h => by rw [PK_ga r, e', one_mul]) fun k hk g => ?_
  --> k : ℕ;  hk : k < 4;  g : Ga  ⊢ ev l (im k g) = ch 0 k * ev l g
  simp only [e', mo_im hk, ch0, neg_neg]; /-> ⊢ (g.mo m 0 (if k < 2 then yN A else -yN A) (zN A) + g.mo m 0 (if k < 2 then -yN A else yN A) (zN A)) / 2 = 1 * ((g.mo m 0 (yN A) (zN A) + g.mo m 0 (-yN A) (zN A)) / 2) -/ split_ifs <;> ring
theorem fo_PV (A) : Fo 0 (PV A) (fV A) := fo_PK rad_inv A (lV A) fun _ => rfl
theorem fo_PR (A) : Fo 0 (PR A) (fR A) := fo_PK rad_r A (lR A) fun _ => rfl
theorem fo_PO : Fo 2 (PO 4) fO := by
  have e (g : Ga) : ev lO g = (g.mo gR 0 (yN 4) (zN 4) - g.mo gR 0 (-yN 4) (zN 4)) / 2 := rfl
  refine Fo.ofMul lO (fun g h => by rw [PO, PK_ga rad_r, e]; ring) fun k hk g => ?_
  --> k : ℕ;  hk : k < 4;  g : Ga  ⊢ ev lO (im k g) = ch 2 k * ev lO g
  simp only [e, mo_im hk, neg_neg]; /-> ⊢ (g.mo gR 0 (if k < 2 then yN 4 else -yN 4) (zN 4) - g.mo gR 0 (if k < 2 then -yN 4 else yN 4) (zN 4)) / 2 = ch 2 k * ((g.mo gR 0 (yN 4) (zN 4) - g.mo gR 0 (-yN 4) (zN 4)) / 2) -/ interval_cases k <;> norm_num [ch, sx_eq] <;> ring
theorem nrm_dd (x y z u v w) : ‖(!₂[x, y, z] - !₂[u, v, w] : Space)‖ = √(dd x y z u v w) := by rw [← dd_eq, sqrt_sq (norm_nonneg _)]
theorem eNuc_eq : nuclearRepulsion nuclei = eNuc := by
  simp only [nuclei, nuclearRepulsion, List.map, List.sum_cons, List.sum_nil, nrm_dd, eNuc]; ring
theorem wI {w : Fn} (h : Weight w) (f g : H) : Integrable fun x => w x * (f x * g x) := (h.mul_rapid (hmul f g).rapid).integrable
theorem pot_vnuc (f g) : pot vnuc f g = -∑ A ∈ range 5, cN A * PV A f g := by
  have w (C) := rad_inv.w1 C
  --> w : ∀ (C : Space), Weight fun x => 1 / ‖x - C‖
  have i (C) := wI (w C) f g
  --> i : ∀ (C : Space), Integrable (fun x => 1 / ‖x - C‖ * (↑f x * ↑g x)) volume
  have e (x) : vnuc x * (f x * g x) = -∑ A ∈ range 5, cN A * ((1 / ‖x - nC 1 A‖ * (f x * g x) + 1 / ‖x - nC (-1) A‖ * (f x * g x)) / 2) := by
    simp [vnuc, nuclei, sum_range_succ, cN, nC, yN, zN, show (2.0 : ℝ) = 2 by norm_num]; ring
  rw [pot_apply vnuc_weight]; simp only [e]
  --> ⊢ ∫ (x : Space), -∑ A ∈ range 5, cN A * ((1 / ‖x - nC 1 A‖ * (↑f x * ↑g x) + 1 / ‖x - nC (-1) A‖ * (↑f x * ↑g x)) / 2) = -∑ A ∈ range 5, cN A * ((PV A) f) g
  rw [integral_neg, integral_finsetSum _ fun A _ => (((i _).fun_add (i _)).div_const _).const_mul _]
  --> ⊢ -∑ i ∈ range 5, ∫ (a : Space), cN i * ((1 / ‖a - nC 1 i‖ * (↑f a * ↑g a) + 1 / ‖a - nC (-1) i‖ * (↑f a * ↑g a)) / 2) = -∑ A ∈ range 5, cN A * ((PV A) f) g
  congr 2; funext A; /-> A : ℕ  ⊢ ∫ (a : Space), cN A * ((1 / ‖a - nC 1 A‖ * (↑f a * ↑g a) + 1 / ‖a - nC (-1) A‖ * (↑f a * ↑g a)) / 2) = cN A * ((PV A) f) g -/ rw [integral_const_mul, integral_div, integral_add (i _) (i _), PV, PK_apply, pot_apply (w _), pot_apply (w _), one_mul]
end BB
end
end

-- Module Eri
section
noncomputable section
namespace BB
open QM Finset Real
open Numerics hiding psd
abbrev NN := ℕ → ℕ → ℕ
def sF (l : NN) (c : Mx) (i : ℕ → NN) (F : Fam) : Fam := fun s j => lc (l s j) (c s j) fun t => F s (i s j t)
def sM (l : NN) (c : Mx) (i : ℕ → NN) (M : Mx) : Mx := fun s j x => ∑ t ∈ range (l s j), c s j t * M s (i s j t) x
theorem Gm.sp {B F G M} (g : Gm B F G M) (l c i) : Gm B (sF l c i F) G (sM l c i M) := fun s hs t ht a b => by
  --> ⊢ (B (sF l c i F s a)) (G t b) = if s = t then sM l c i M s a b else 0
  simp only [sF, lc_left, g s hs t ht, sM]; /-> ⊢ (∑ x ∈ range (l s a), c s a x * if s = t then M s (i s a x) b else 0) = if s = t then ∑ t ∈ range (l s a), c s a t * M s (i s a t) b else 0 -/ split_ifs <;> simp
def pO (O : Orb) (A B K : ℕ → ℕ) (ls : NN) : Orb := ⟨1, fun P _ => (O.g (A P) 0).mul (im (K P) (O.g (B P) 0)),
  fun P => O.fx (A P) + O.fx (B P), fun P => O.fy (A P) + O.fy (B P), ls,
  fun o _ h => by simp [Ga.mul, im, ce, O.hx (A o) 0 (by omega), O.hx (B o) 0 (by omega)],
  fun o _ h => by simp [Ga.mul, im, ce, O.hy (A o) 0 (by omega), O.hy (B o) 0 (by omega)]⟩
structure PL where
  n : ℕ → ℕ
  (A B I : NN)
def PL.Has (L : PL) (s a b : ℕ) := L.I a b < L.n s ∧ ((L.A s (L.I a b) = a ∧ L.B s (L.I a b) = b) ∨ (L.A s (L.I a b) = b ∧ L.B s (L.I a b) = a))
def PL.Is (L : PL) (θ : ℕ → H) (F : Fam) := ∀ s < 4, ∀ j < L.n s, F s j = hmul (θ (L.A s j)) (θ (L.B s j))
theorem PL.Is.at {L : PL} {θ F s a b} (h : L.Is θ F) (hs : s < 4) (k : L.Has s a b) : hmul (θ a) (θ b) = F s (L.I a b) := by
  rw [h s hs _ k.1]; rcases k.2 with ⟨x, y⟩ | ⟨x, y⟩ <;> rw [x, y]; /-> x : L.A s (L.I a b) = b;  y : L.B s (L.I a b) = a  ⊢ (hmul (θ a)) (θ b) = (hmul (θ b)) (θ a) -/ exact hmul_comm _ _
def uni (O : Orb) (φ : ℕ → H) (a : ℕ) : H := if a < 200 then φ a else O.f (a % 4) ((a - 200) / 4)
def Ex (N : ℕ) (m pa : ℕ → ℕ) (c : ℕ → ℕ → ℝ) (θ : ℕ → H) := ∀ p < N, θ p = lc (m (pa p)) (c p) fun t => θ (200 + 4 * t + pa p)
theorem uni_ex (O : Orb) (m C) {N n pa po ix} (e : En N 4 n pa po ix) (l : N ≤ 200) :
    Ex N m pa (fun p => C (pa p) (po p)) (uni O fun p => tr m C O.f (pa p) (po p)) := fun p hp => by
  --> ⊢ uni O (fun p => tr m C O.f (pa p) (po p)) p = lc (m (pa p)) ((fun p => C (pa p) (po p)) p) fun t => uni O (fun p => tr m C O.f (pa p) (po p)) (200 + 4 * t + pa p)
  have := (e.1 p hp).1
  --> this : pa p < 4
  rw [uni, if_pos (by omega), tr]; congr 1; funext t; rw [uni, if_neg (by omega)]; /-> t : ℕ  ⊢ O.f (pa p) t = O.f ((200 + 4 * t + pa p) % 4) ((200 + 4 * t + pa p - 200) / 4) -/ congr 1 <;> omega
theorem hmul_lc (n c f g) : hmul (lc n c f) g = lc n c fun t => hmul (f t) g := by
  simp only [lc, map_sum, map_smul, LinearMap.sum_apply, LinearMap.smul_apply]
def St2 (N : ℕ) (m pa : ℕ → ℕ) (L K : PL) := ∀ s, s < 4 → ∀ j, j < K.n s → K.A s j < N ∧ ∀ t, t < m (pa (K.A s j)) → L.Has s (200 + 4 * t + pa (K.A s j)) (K.B s j)
theorem Ex.at {N m pa c θ F s p b} {L : PL} (e : Ex N m pa c θ) (i : L.Is θ F) (hs : s < 4) (hp : p < N) (h : ∀ t, t < m (pa p) → L.Has s (200 + 4 * t + pa p) b) :
    hmul (θ p) (θ b) = lc (m (pa p)) (c p) fun t => F s (L.I (200 + 4 * t + pa p) b) := by
  rw [e p hp, hmul_lc]; /-> ⊢ (lc (m (pa p)) (c p) fun t => (hmul (θ (200 + 4 * t + pa p))) (θ b)) = … -/ exact sum_congr rfl fun t ht => congrArg _ (i.at hs (h t (mem_range.1 ht)))
theorem st2 {N m pa c θ F} {L K : PL} (e : Ex N m pa c θ) (i : L.Is θ F) (h : St2 N m pa L K) :
    K.Is θ (sF (fun s j => m (pa (K.A s j))) (fun s j => c (K.A s j)) (fun s j t => L.I (200 + 4 * t + pa (K.A s j)) (K.B s j)) F) :=
  fun s hs j hj => (e.at i hs (h s hs j hj).1 (h s hs j hj).2).symm
theorem sap_im {s m} (hs : s < 4) (hm : m < 4) (g) : sap s (im m g) = ch s m • sap s g := by
  simp (disch := omega) only [sap, lc, sum_range_succ, sum_range_zero, im_im]
  --> ⊢ 0 + ch s 0 • (im (xr 0 m) g).h + ch s 1 • (im (xr 1 m) g).h + ch s 2 • (im (xr 2 m) g).h + ch s 3 • (im (xr 3 m) g).h = ch s m • (0 + ch s 0 • (im 0 g).h + ch s 1 • (im 1 g).h + ch s 2 • (im 2 g).h + ch s 3 • (im 3 g).h)
  interval_cases s <;> interval_cases m <;> norm_num [ch, sx_eq, xr] <;> abel
theorem hmul_sap {s u} (hs : s < 4) (hu : u < 4) (g h) : hmul (sap s g) (sap u h) = lc 4 (ch u) fun k => sap (xr s u) (g.mul (im k h)) := by
  have e : hmul (sap s g) (sap u h) = lc 4 (ch s) fun l => lc 4 (ch u) fun k => (im l (g.mul (im (xr l k) h))).h := by
    rw [sap, hmul_lc]; refine sum_congr rfl fun l hl => congrArg _ ?_
    --> l : ℕ;  hl : l ∈ range 4
    --> ⊢ (fun t => (hmul (im t g).h) (sap u h)) l = (fun l => lc 4 (ch u) fun k => (im l (g.mul (im (xr l k) h))).h) l
    dsimp only; rw [hmul_comm, sap, hmul_lc]; refine sum_congr rfl fun k hk => congrArg _ ?_
    --> k : ℕ;  hk : k ∈ range 4
    --> ⊢ (fun t => (hmul (im t h).h) (im l g).h) k = (fun k => (im l (g.mul (im (xr l k) h))).h) k
    dsimp only; /-> ⊢ (hmul (im k h).h) (im l g).h = (im l (g.mul (im (xr l k) h))).h -/ rw [hmul_comm, hmul_ga, ← im_mul, ← im_xr (mem_range.1 hl) (mem_range.1 hk)]
  rw [e]; simp only [sap, lc, sum_range_succ, sum_range_zero]
  interval_cases s <;> interval_cases u <;> norm_num [ch, sx_eq, xr] <;> abel
def Orb.rd (O : Orb) (o k : ℕ) := red (O.fx o) (O.fy o) k
theorem Orb.im_rd (O : Orb) {o k l} (h : O.rd o k = O.rd o l) : im k (O.g o 0) = im l (O.g o 0) := by
  unfold Orb.rd red at h; unfold im; congr 1
  --> h : ((if O.fx o = 0 then 0 else k % 2) + if O.fy o = 0 then 0 else k / 2 * 2) = (if O.fx o = 0 then 0 else l % 2) + if O.fy o = 0 then 0 else l / 2 * 2
  --> ⊢ sx k * (O.g o 0).x = sx l * (O.g o 0).x
  · by_cases a : O.fx o = 0; /-> a : O.fx o = 0 -/ simp [O.hx o 0 a]
    --> a : ¬O.fx o = 0
    have : k % 2 = l % 2 := by split_ifs at h <;> omega
    simp only [sx, this]
  --> h : ((if O.fx o = 0 then 0 else k % 2) + if O.fy o = 0 then 0 else k / 2 * 2) = (if O.fx o = 0 then 0 else l % 2) + if O.fy o = 0 then 0 else l / 2 * 2
  --> ⊢ sx (k / 2) * (O.g o 0).y = sx (l / 2) * (O.g o 0).y
  · by_cases a : O.fy o = 0; /-> a : O.fy o = 0 -/ simp [O.hy o 0 a]
    --> a : ¬O.fy o = 0
    have : k / 2 = l / 2 := by split_ifs at h <;> omega
    rw [this]
theorem im_zero (g) : im 0 g = g := by simp [im, sx_eq]
def Mt (O : Orb) (A B K o u k m : ℕ) := m < 4 ∧ K < 4 ∧ ((A = o ∧ B = u ∧ O.rd o m = O.rd o 0 ∧ O.rd u (xr m K) = O.rd u k) ∨ (A = u ∧ B = o ∧ O.rd u m = O.rd u k ∧ O.rd o (xr m K) = O.rd o 0))
theorem Mt.eq {O A B K o u k m s} (h : Mt O A B K o u k m) (hs : s < 4) : sap s ((O.g o 0).mul (im k (O.g u 0))) = ch s m • sap s ((O.g A 0).mul (im K (O.g B 0))) := by
  rw [← sap_im hs h.1, ← im_mul, im_im h.1 h.2.1]
  --> ⊢ sap s ((O.g o 0).mul (im k (O.g u 0))) = sap s ((im m (O.g A 0)).mul (im (xr m K) (O.g B 0)))
  rcases h.2.2 with ⟨rfl, rfl, a, b⟩ | ⟨rfl, rfl, a, b⟩ <;> rw [O.im_rd a, O.im_rd b, im_zero]
  --> h : Mt O A B K B A k m;  a : O.rd A m = O.rd A k;  b : O.rd B (xr m K) = O.rd B 0
  --> ⊢ sap s ((O.g B 0).mul (im k (O.g A 0))) = sap s ((im k (O.g A 0)).mul (O.g B 0))
  simp only [sap, ← im_mul, ← hmul_ga]; congr 1; funext l; /-> l : ℕ  ⊢ (hmul (im l (O.g B 0)).h) (im l (im k (O.g A 0))).h = (hmul (im l (im k (O.g A 0))).h) (im l (O.g B 0)).h -/ exact hmul_comm _ _
def St1 (O : Orb) (A B K : ℕ → ℕ) (ls : NN) (L : PL) (i m : ℕ → NN) := ∀ s, s < 4 → ∀ j, j < L.n s → 200 ≤ L.A s j ∧ 200 ≤ L.B s j ∧ xr (L.A s j % 4) (L.B s j % 4) = s ∧
  ∀ t, t < 4 → Mt O (A (ls s (i s j t))) (B (ls s (i s j t))) (K (ls s (i s j t))) (O.ls (L.A s j % 4) ((L.A s j - 200) / 4)) (O.ls (L.B s j % 4) ((L.B s j - 200) / 4)) t (m s j t)
theorem Orb.f1 {O : Orb} (h : O.T = 1) (s i) : O.f s i = sap s (O.g (O.ls s i) 0) := by simp [Orb.f, Orb.sp, h]
theorem st1 {O : Orb} {A B K ls L i m} (T : O.T = 1) (h : St1 O A B K ls L i m) (φ) :
    L.Is (uni O φ) (sF (fun _ _ => 4) (fun s j t => ch (L.B s j % 4) t * ch s (m s j t)) i (pO O A B K ls).f) := fun s hs j hj => by
  --> ⊢ sF (fun x x_1 => 4) (fun s j t => ch (L.B s j % 4) t * ch s (m s j t)) i (pO O A B K ls).f s j = (hmul (uni O φ (L.A s j))) (uni O φ (L.B s j))
  obtain ⟨a, b, c, d⟩ := h s hs j hj
  --> a : 200 ≤ L.A s j;  b : 200 ≤ L.B s j;  c : xr (L.A s j % 4) (L.B s j % 4) = s
  --> d : ∀ t < 4, Mt O (A (ls s (i s j t))) (B (ls s (i s j t))) (K (ls s (i s j t))) (O.ls (L.A s j % 4) ((L.A s j - 200) / 4)) (O.ls (L.B s j % 4) ((L.B s j - 200) / 4)) t (m s j t)
  rw [uni, uni, if_neg (by omega), if_neg (by omega), Orb.f1 T, Orb.f1 T, hmul_sap (by omega) (by omega), c]
  --> ⊢ … = lc 4 (ch (L.B s j % 4)) fun k => sap s ((O.g (O.ls (L.A s j % 4) ((L.A s j - 200) / 4)) 0).mul (im k (O.g (O.ls (L.B s j % 4) ((L.B s j - 200) / 4)) 0)))
  simp only [sF, lc]
  --> ⊢ ∑ x ∈ range 4, (ch (L.B s j % 4) x * ch s (m s j x)) • (pO O A B K ls).f s (i s j x) = ∑ x ∈ range 4, ch (L.B s j % 4) x • sap s (… (im x …))
  refine Finset.sum_congr rfl fun t ht => ?_
  --> t : ℕ;  ht : t ∈ range 4
  --> ⊢ (ch (L.B s j % 4) t * ch s (m s j t)) • (pO O A B K ls).f s (i s j t) = ch (L.B s j % 4) t • sap s (… (im t …))
  rw [(d t (mem_range.1 ht)).eq hs, Orb.f1 rfl, mul_smul]; /-> ⊢ ch (L.B s j % 4) t • ch s (m s j t) • sap s ((pO O A B K ls).g ((pO O A B K ls).ls s (i s j t)) 0) = ch (L.B s j % 4) t • ch s (m s j t) • sap s ((O.g (A (ls s (i s j t))) 0).mul (im (K (ls s (i s j t))) (O.g (B (ls s (i s j t))) 0))) -/ rfl
end BB
end
end

-- Module Ub
def Ub.Facts : Prop :=
  (∀ «s» : ℕ, «s» < (4 : ℕ) → (∀ «i» : ℕ, «i» < (Numerics.«Uk» «s») → ((0 : ℝ) < (Numerics.«UGS» «s» «i» «i»)))) ∧
  ((∀ «p» : ℕ, «p» < (Numerics.«UN») → (((Numerics.«Upa» «p») < (4 : ℕ)) ∧ (((Numerics.«Upo» «p») < (Numerics.«Uk» (Numerics.«Upa» «p»))) ∧ ((Numerics.«Uix» … (the rest restates the numerics in Lean)
section
noncomputable section
namespace BB
open QM Finset Real
open Numerics hiding psd
-- GEN
def UO : Orb := Orb.one Uw Ua Ux Uy Uz (fun _ => pz_pos _) Uls
theorem US_eq : US = US_e := memo4 _
theorem US_gm : Gm ov UO.f UO.f US := by rw [US_eq]; /-> ⊢ Gm ov UO.f UO.f US_e -/ exact fo_ov.gramS ov_comm UO
theorem UT_eq : UT = UT_e := memo4 _
theorem UT_gm : Gm kin UO.f UO.f UT := by rw [UT_eq]; /-> ⊢ Gm kin UO.f UO.f UT_e -/ exact fo_kin.gramS kin_comm UO
theorem UV_gm (A) : Gm (PV A) UO.f UO.f (UV A) := (fo_PV A).gramS (PV_comm A) UO
theorem UXS_eq : UXS = (mm Um UX US) := (memo4 (UXS_e )).trans rfl
theorem USS_eq : USS = (mm Um UX UXS) := (memo4 (USS_e )).trans rfl
theorem Ugp (h : Ub.Facts) : ∀ s, s < 4 → ∀ i, i < Uk s → 0 < UGS s i i := h.1
theorem UC_eq : UC = (mm Uk UGS (tp UX)) := (memo4 (UC_e )).trans rfl
theorem Uen (h : Ub.Facts) : En UN 4 Uk Upa Upo Uix := h.2.1
theorem Ule (h : Ub.Facts) : UN ≤ 200 := h.2.2.1
def UF : Fam := tr Um UC UO.f
def Uφ (p : ℕ) : H := UF (Upa p) (Upo p)
theorem Uon (h : Ub.Facts) : ON UN Uφ := by
  unfold Uφ UF; rw [UC_eq, tr_tr]
  --> ⊢ ON UN fun p => tr Uk UGS (tr Um UX UO.f) (Upa p) (Upo p)
  refine gs_on (S := USS) (Uen h) ?_ (fun s i k => by rw [UGS]) (Ugp h)
  --> ⊢ Gm ov (tr Um UX UO.f) (tr Um UX UO.f) USS
  rw [USS_eq, UXS_eq]; /-> ⊢ Gm ov (tr Um UX UO.f) (tr Um UX UO.f) (mm Um UX (mm Um UX US)) -/ exact US_gm.both _ _ _ _
def UPO : Orb := pO UO UPA UPB UPK UPls
def U1L : PL := ⟨U1n, U1A, U1B, U1I⟩
theorem U1f (h : Ub.Facts) : St1 UO UPA UPB UPK UPls U1L U1i U1m := h.2.2.2.1
def U1F : Fam := sF U1l U1c U1i UPO.f
theorem U1is (b : Ub.Facts) (h : Ub.Facts) : U1L.Is (uni UO Uφ) U1F := st1 rfl (U1f h) _
def U2L : PL := ⟨U2n, U2A, U2B, U2I⟩
theorem U2f (h : Ub.Facts) : St2 UN Um Upa U1L U2L := h.2.2.2.2.1
theorem Uex (b : Ub.Facts) : Ex UN Um Upa Ucf (uni UO Uφ) := uni_ex UO Um UC (Uen b) (Ule b)
def U2F : Fam := sF U2l U2c U2i U1F
theorem U2is (b : Ub.Facts) (h : Ub.Facts) : U2L.Is (uni UO Uφ) U2F := st2 (Uex b) (U1is b h) (U2f h)
def U3L : PL := ⟨U3n, U3A, U3B, U3I⟩
theorem U3f (h : Ub.Facts) : St2 UN Um Upa U2L U3L := h.2.2.2.2.2.1
def U3F : Fam := sF U3l U3c U3i U2F
theorem U3is (b : Ub.Facts) (h : Ub.Facts) : U3L.Is (uni UO Uφ) U3F := st2 (Uex b) (U2is b h) (U3f h)
theorem UH_eq : UH = (msub UT (msum 5 fun A => (msc (cN A) (UV A)))) := (memo4 (UH_e )).trans rfl
theorem UH1_eq : UH1 = (mm Um UC UH) := (memo4 (UH1_e )).trans rfl
theorem UH2_eq : UH2 = (mm Um UC UH1) := (memo4 (UH2_e )).trans rfl
theorem Uhas (h : Ub.Facts) : ∀ p, p < UN → ∀ q, q < UN → U3L.Has (Usg p q) p q := h.2.2.2.2.2.2.1
theorem uok (h : Ub.Facts) : ∀ i, i < uN → uI (uH i) = i ∧ ∑ t ∈ range (uL i), uM i t = 19 ∧ ∀ t, t < uL i → uD i t < UN ∧ 0 < uF (uH i - uX (uD i t)) := h.2.2.2.2.2.2.2.1
theorem UG0_eq : UG0 = UG0_e := memo4 _
theorem UG0_gm : Gm rad_inv.I UPO.f UPO.f UG0 := by rw [UG0_eq]; /-> ⊢ Gm rad_inv.I UPO.f UPO.f UG0_e -/ exact (Fo.ofd (fun a b d => sp (a + b) * gV (rm a b) d) rad_inv.I_ga).gramS rad_inv.I_comm UPO
theorem UG1_eq : UG1 = (sM U1l U1c U1i UG0) := (memo4 (UG1_e )).trans rfl
theorem UG1_gm : Gm rad_inv.I U1F UPO.f UG1 := by rw [UG1_eq]; /-> ⊢ Gm rad_inv.I U1F UPO.f (sM U1l U1c U1i UG0) -/ exact UG0_gm.sp _ _ _
theorem UG2_eq : UG2 = (sM U2l U2c U2i UG1) := (memo4 (UG2_e )).trans rfl
theorem UG2_gm : Gm rad_inv.I U2F UPO.f UG2 := by rw [UG2_eq]; exact UG1_gm.sp _ _ _
theorem UG3_eq : UG3 = (sM U3l U3c U3i UG2) := (memo4 (UG3_e )).trans rfl
theorem UG3_gm : Gm rad_inv.I U3F UPO.f UG3 := by rw [UG3_eq]; exact UG2_gm.sp _ _ _
theorem UG4_eq : UG4 = (sM U1l U1c U1i (tp UG3)) := (memo4 (UG4_e )).trans rfl
theorem UG4_gm : Gm rad_inv.I U1F U3F UG4 := by rw [UG4_eq]; /-> ⊢ Gm rad_inv.I U1F U3F (sM U1l U1c U1i (tp UG3)) -/ exact (UG3_gm.swap rad_inv.I_comm).sp _ _ _
theorem UG5_eq : UG5 = (sM U2l U2c U2i UG4) := (memo4 (UG5_e )).trans rfl
theorem UG5_gm : Gm rad_inv.I U2F U3F UG5 := by rw [UG5_eq]; /-> ⊢ Gm rad_inv.I U2F U3F (sM U2l U2c U2i UG4) -/ exact UG4_gm.sp _ _ _
theorem UG6_eq : UG6 = (sM U3l U3c U3i UG5) := (memo4 (UG6_e )).trans rfl
theorem UG6_gm : Gm rad_inv.I U3F U3F UG6 := by rw [UG6_eq]; exact UG5_gm.sp _ _ _
theorem uE_eq : uE 0 = uE_p 0 := by
  delta uE
  extract_lets +onlyGivenNames -merge a; clear_value (e : a = UG0_r); subst e
  extract_lets +onlyGivenNames -merge a; clear_value (e : a = UG0_g); subst e
  extract_lets +onlyGivenNames -merge a; clear_value (e : a = UG0_h); subst e
  extract_lets +onlyGivenNames -merge a; clear_value (e : a = UG0_e); subst e
  extract_lets +onlyGivenNames -merge a; clear_value (e : a = UG0_0); subst e
  extract_lets +onlyGivenNames -merge a; clear_value (e : a = UG0_1); subst e
  extract_lets +onlyGivenNames -merge a; clear_value (e : a = UG0_2); subst e
  extract_lets +onlyGivenNames -merge a; clear_value (e : a = UG0_3); subst e
  extract_lets +onlyGivenNames -merge a; clear_value (e : a = UG0); subst e
  extract_lets +onlyGivenNames -merge a; clear_value (e : a = UG1_e); subst e
  extract_lets +onlyGivenNames -merge a; clear_value (e : a = UG1_0); subst e
  extract_lets +onlyGivenNames -merge a; clear_value (e : a = UG1_1); subst e
  extract_lets +onlyGivenNames -merge a; clear_value (e : a = UG1_2); subst e
  extract_lets +onlyGivenNames -merge a; clear_value (e : a = UG1_3); subst e
  extract_lets +onlyGivenNames -merge a; clear_value (e : a = UG1); subst e
  extract_lets +onlyGivenNames -merge a; clear_value (e : a = UG2_k); subst e
  extract_lets +onlyGivenNames -merge a; clear_value (e : a = UG2_e); subst e
  extract_lets +onlyGivenNames -merge a; clear_value (e : a = UG2_0); subst e
  extract_lets +onlyGivenNames -merge a; clear_value (e : a = UG2_1); subst e
  extract_lets +onlyGivenNames -merge a; clear_value (e : a = UG2_2); subst e
  extract_lets +onlyGivenNames -merge a; clear_value (e : a = UG2_3); subst e
  extract_lets +onlyGivenNames -merge a; clear_value (e : a = UG2); subst e
  extract_lets +onlyGivenNames -merge a; clear_value (e : a = UG3_k); subst e
  extract_lets +onlyGivenNames -merge a; clear_value (e : a = UG3_e); subst e
  extract_lets +onlyGivenNames -merge a; clear_value (e : a = UG3_0); subst e
  extract_lets +onlyGivenNames -merge a; clear_value (e : a = UG3_1); subst e
  extract_lets +onlyGivenNames -merge a; clear_value (e : a = UG3_2); subst e
  extract_lets +onlyGivenNames -merge a; clear_value (e : a = UG3_3); subst e
  extract_lets +onlyGivenNames -merge a; clear_value (e : a = UG3); subst e
  extract_lets +onlyGivenNames -merge a; clear_value (e : a = UG4_e); subst e
  extract_lets +onlyGivenNames -merge a; clear_value (e : a = UG4_0); subst e
  extract_lets +onlyGivenNames -merge a; clear_value (e : a = UG4_1); subst e
  extract_lets +onlyGivenNames -merge a; clear_value (e : a = UG4_2); subst e
  extract_lets +onlyGivenNames -merge a; clear_value (e : a = UG4_3); subst e
  extract_lets +onlyGivenNames -merge a; clear_value (e : a = UG4); subst e
  extract_lets +onlyGivenNames -merge a; clear_value (e : a = UG5_k); subst e
  extract_lets +onlyGivenNames -merge a; clear_value (e : a = UG5_e); subst e
  extract_lets +onlyGivenNames -merge a; clear_value (e : a = UG5_0); subst e
  extract_lets +onlyGivenNames -merge a; clear_value (e : a = UG5_1); subst e
  extract_lets +onlyGivenNames -merge a; clear_value (e : a = UG5_2); subst e
  extract_lets +onlyGivenNames -merge a; clear_value (e : a = UG5_3); subst e
  extract_lets +onlyGivenNames -merge a; clear_value (e : a = UG5); subst e
  extract_lets +onlyGivenNames -merge a; clear_value (e : a = UG6_k); subst e
  extract_lets +onlyGivenNames -merge a; clear_value (e : a = UG6_e); subst e
  extract_lets +onlyGivenNames -merge a; clear_value (e : a = UG6_0); subst e
  extract_lets +onlyGivenNames -merge a; clear_value (e : a = UG6_1); subst e
  extract_lets +onlyGivenNames -merge a; clear_value (e : a = UG6_2); subst e
  extract_lets +onlyGivenNames -merge a; clear_value (e : a = UG6_3); subst e
  extract_lets +onlyGivenNames -merge a; clear_value (e : a = UG6); subst e
  extract_lets +onlyGivenNames -merge a; clear_value (e : a = uR); subst e
  extract_lets +onlyGivenNames -merge a; clear_value (e : a = uR2); subst e
  extract_lets +onlyGivenNames -merge a; clear_value (e : a = u2); subst e
  --> ⊢ (have u3_n := fun i p r n => if n = 0 then 0 else ↑n * u2 i p r; have u4_n := fun i p => if uC i p = 0 then 0 else ↑(uC i p) * (u1 i p + (∑ r ∈ range UN, u3_n i p r (uC i r - if r = p then 1 else 0)) / 2); ∑ i ∈ range uN, uZ i * ∑ p ∈ range UN, u4_n i p) = uE_p 0
  extract_lets +onlyGivenNames -merge a; clear_value (e : a = u3); subst e
  --> ⊢ (have u4_n := fun i p => if uC i p = 0 then 0 else ↑(uC i p) * (u1 i p + (∑ r ∈ range UN, u3 i p r (uC i r - if r = p then 1 else 0)) / 2); …) = uE_p 0
  extract_lets +onlyGivenNames -merge a; clear_value (e : a = u4); subst e
  --> ⊢ ∑ i ∈ range uN, uZ i * ∑ p ∈ range UN, u4 i p = uE_p 0
  rfl
theorem ufin (h : Ub.Facts) : uE 0 < (uU - eNuc) * uS := h.2.2.2.2.2.2.2.2.1
-- END
def ofac (L : ℕ) (ν : Occ) : ℝ := ∏ p ∈ range L, ((ν.count p).factorial : ℝ)
theorem Sm_delta {L} (ν : Occ) (h : ∀ p ∈ ν, p < L) (a : ℝ) : Sm L ν.card (fun μ => if μ = ν then a else 0) = a / ofac L ν := by
  induction ν using Multiset.induction_on generalizing a with
  --> h : ∀ p ∈ 0, p < L  ⊢ (Sm L (Multiset.card 0) fun μ => if μ = 0 then a else 0) = a / ofac L 0
  | empty => simp [Sm, ofac]
  | cons p ν ih =>
    --> p : ℕ;  ν : Multiset ℕ
    --> ih : (∀ p ∈ ν, p < L) → ∀ (a : ℝ), (Sm L ν.card fun μ => if μ = ν then a else 0) = a / ofac L ν
    --> h : ∀ p_1 ∈ p ::ₘ ν, p_1 < L
    --> ⊢ (Sm L (p ::ₘ ν).card fun μ => if μ = p ::ₘ ν then a else 0) = a / ofac L (p ::ₘ ν)
    have hp := h p (by simp)
    --> hp : p < L
    have e : ofac L (p ::ₘ ν) = (ν.count p + 1) * ofac L ν := by
      rw [ofac, ofac, ← mul_prod_erase _ _ (mem_range.2 hp), ← mul_prod_erase _ _ (mem_range.2 hp), ← mul_assoc]; congr 1
      --> ⊢ ↑(Multiset.count p (p ::ₘ ν)).factorial = (↑(Multiset.count p ν) + 1) * ↑(Multiset.count p ν).factorial
      · simp [Nat.factorial_succ]
      --> ⊢ ∏ x ∈ (range L).erase p, ↑(Multiset.count x (p ::ₘ ν)).factorial = ∏ x ∈ (range L).erase p, ↑(Multiset.count x ν).factorial
      · exact prod_congr rfl fun q hq => by rw [Multiset.count_cons_of_ne (ne_of_mem_erase hq)]
    have := Sm_count (k := ν.card) hp fun μ => if μ = p ::ₘ ν then a / (ν.count p + 1) else 0
    --> this : (Sm L (ν.card + 1) fun ν_1 => ↑(Multiset.count p ν_1) * if ν_1 = p ::ₘ ν then a / (↑(Multiset.count p ν) + 1) else 0) = Sm L ν.card fun ν_1 => if p ::ₘ ν_1 = p ::ₘ ν then a / (↑(Multiset.count p ν) + 1) else 0
    simp only [Multiset.cons_inj_right] at this
    --> this : … = Sm L ν.card fun ν_1 => if ν_1 = ν then a / (↑(Multiset.count p ν) + 1) else 0
    rw [e, ← div_div, ← ih fun q hq => h q (by simp [hq]), ← this, Multiset.card_cons]; congr 1; funext μ
    --> μ : Occ
    --> ⊢ (if μ = p ::ₘ ν then a else 0) = ↑(Multiset.count p μ) * if μ = p ::ₘ ν then a / (↑(Multiset.count p ν) + 1) else 0
    split_ifs with k
    --> k : μ = p ::ₘ ν  ⊢ a = ↑(Multiset.count p μ) * (a / (↑(Multiset.count p ν) + 1))
    · rw [k]; simp; /-> ⊢ a = (↑(Multiset.count p ν) + 1) * (a / (↑(Multiset.count p ν) + 1)) -/ field_simp
    --> k : ¬μ = p ::ₘ ν  ⊢ 0 = ↑(Multiset.count p μ) * 0
    · simp
theorem Sm_down {L k} (c : Occ → ℝ) (f : ℕ → Occ → ℝ) : Sm L k (fun ν => ∑ p ∈ range L, c (p ::ₘ ν) * f p ν) = Sm L (k+1) fun ν => c ν * ∑ p ∈ range L, ν.count p * f p (ν.erase p) := by
  simp only [mul_sum, Sm_sum]; refine sum_congr rfl fun p hp => ?_
  --> p : ℕ;  hp : p ∈ range L
  --> ⊢ (Sm L k fun ν => c (p ::ₘ ν) * f p ν) = Sm L (k + 1) fun ν => c ν * (↑(Multiset.count p ν) * f p (Multiset.erase ν p))
  simp only [mul_left_comm (c _)]; rw [Sm_count (mem_range.1 hp)]; /-> ⊢ (Sm L k fun ν => c (p ::ₘ ν) * f p ν) = Sm L k fun ν => c (p ::ₘ ν) * f p ((p ::ₘ ν).erase p) -/ simp only [Multiset.erase_cons_head]
def uν (i : ℕ) : Occ := ∑ t ∈ range (uL i), Multiset.replicate (uM i t) (uD i t)
def uc (ν : Occ) : ℝ := ∑ i ∈ range uN, if ν = uν i then uW i else 0
def uh : Occ →+ ℕ := ⟨⟨fun ν => (ν.map uX).sum, rfl⟩, fun a b => by simp⟩
theorem uh_ap (ν) : uh ν = (ν.map uX).sum := rfl
theorem uh_cons (p ν) : uh (p ::ₘ ν) = uX p + uh ν := by simp [uh_ap]
theorem uh_ν (i) : uh (uν i) = uH i := by rw [uν, map_sum, uH]; /-> ⊢ ∑ x ∈ range (uL i), uh (Multiset.replicate (uM i x) (uD i x)) = ∑ t ∈ range (uL i), uM i t * uX (uD i t) -/ simp [uh_ap]
theorem uC_eq (i x) : (uν i).count x = uC i x := by simp only [uν, Multiset.count_sum', Multiset.count_replicate, uC]
theorem uν_mem {i x} (h : x ∈ uν i) : ∃ t < uL i, x = uD i t := by
  obtain ⟨t, a, b⟩ := Multiset.mem_sum.1 h; /-> t : ℕ;  a : t ∈ range (uL i);  b : x ∈ Multiset.replicate (uM i t) (uD i t) -/ exact ⟨t, mem_range.1 a, Multiset.eq_of_mem_replicate b⟩
section
variable (h : Ub.Facts)
include h
theorem uν_card {i} (hi : i < uN) : (uν i).card = 19 := by rw [← (uok h i hi).2.1]; /-> ⊢ Multiset.card (uν i) = ∑ t ∈ range (uL i), uM i t -/ simp [uν]
theorem uc_sum (f : Occ → ℝ) : Sm UN 19 (fun ν => uc ν * f ν) = ∑ i ∈ range uN, uZ i * f (uν i) := by
  simp only [uc, sum_mul, Sm_sum]; refine sum_congr rfl fun i hi => ?_; rw [mem_range] at hi
  --> i : ℕ;  hi : i < uN  ⊢ (Sm UN 19 fun ν => (if ν = uν i then uW i else 0) * f ν) = uZ i * f (uν i)
  have := Sm_delta (L := UN) (uν i) (fun p hp => by obtain ⟨t, a, rfl⟩ := uν_mem hp; exact ((uok h i hi).2.2 t a).1) (uW i * f (uν i))
  --> this : (Sm UN (Multiset.card (uν i)) fun μ => if μ = uν i then uW i * f (uν i) else 0) = uW i * f (uν i) / ofac UN (uν i)
  rw [uν_card h hi] at this; simp only [ofac, uC_eq] at this
  --> this : (Sm UN 19 …) = uW i * f (uν i) / ∏ x ∈ range UN, ↑(uC i x).factorial
  rw [uZ, div_mul_eq_mul_div, ← this]; congr 1; funext ν; /-> ν : Occ  ⊢ (if ν = uν i then uW i else 0) * f ν = if ν = uν i then uW i * f (uν i) else 0 -/ split_ifs with k <;> simp [k]
theorem uc_look {i p r q u ν} (hi : i < uN) (e : p ::ₘ r ::ₘ ν = q ::ₘ u ::ₘ uν i) : uc ν = uK i p r q u := by
  have a : uX q + uX u + uH i - (uX p + uX r) = uh ν := by have := congrArg uh e; simp only [uh_cons, uh_ν] at this; /-> this : uX p + (uX r + uh ν) = uX q + (uX u + uH i) -/ omega
  have cd : ν.card = 19 := by simpa [uν_card h hi] using congrArg Multiset.card e
  simp only [uK, a]; generalize hj : uI (uh ν) = j
  --> j : ℕ;  hj : uI (uh ν) = j  ⊢ uc ν = uJ i p r q u (uh ν) j
  have k : uc ν = if j < uN then (if ν = uν j then uW j else 0) else 0 := by
    have := sum_ite_eq (range uN) j fun l => if ν = uν l then uW l else 0
    --> this : (∑ x ∈ range uN, if j = x then if ν = uν x then uW x else 0 else 0) = if j ∈ range uN then if ν = uν j then uW j else 0 else 0
    simp only [mem_range] at this; rw [← this]; refine sum_congr rfl fun l hl => ?_
    --> this : … = if j < uN then if ν = uν j then uW j else 0 else 0;  l : ℕ;  hl : l ∈ range uN
    --> ⊢ (if ν = uν l then uW l else 0) = if j = l then if ν = uν l then uW l else 0 else 0
    by_cases c : ν = uν l
    --> c : ν = uν l
    · rw [if_pos (show j = l by rw [← hj, c, uh_ν, (uok h l (mem_range.1 hl)).1])]
    --> c : ¬ν = uν l
    · simp [c]
  have ct (x) : uA j p r x = uA i q u x ↔ (uν j).count x = ν.count x := by
    have := congrArg (Multiset.count x) e; simp only [Multiset.count_cons, uC_eq] at this; simp only [uA, uC_eq]; /-> this : ((Multiset.count x ν + if x = r then 1 else 0) + if x = p then 1 else 0) = (uC i x + if x = u then 1 else 0) + if x = q then 1 else 0  ⊢ (((uC j x + if x = r then 1 else 0) + if x = p then 1 else 0) = (uC i x + if x = u then 1 else 0) + if x = q then 1 else 0) ↔ uC j x = Multiset.count x ν -/ omega
  rw [k, uJ]; by_cases b : j < uN; swap; /-> b : ¬j < uN  ⊢ (if j < uN then if ν = uν j then uW j else 0 else 0) = if j < uN ∧ uH j = uh ν then if (∑ t ∈ range (uL j), if uA j p r (uD j t) = uA i q u (uD j t) then 0 else 1) = 0 then uW j else 0 else 0 -/ simp [b]
  --> b : j < uN
  --> ⊢ (if j < uN then if ν = uν j then uW j else 0 else 0) = if j < uN ∧ uH j = uh ν then if (∑ t ∈ range (uL j), if uA j p r (uD j t) = uA i q u (uD j t) then 0 else 1) = 0 then uW j else 0 else 0
  simp only [b, if_true, true_and, ct]; by_cases c : ν = uν j; /-> c : ν = uν j  ⊢ (if ν = uν j then uW j else 0) = if uH j = uh ν then if (∑ x ∈ range (uL j), if Multiset.count (uD j x) (uν j) = Multiset.count (uD j x) ν then 0 else 1) = 0 then uW j else 0 else 0 -/ simp [c, uh_ν]
  --> c : ¬ν = uν j
  --> ⊢ (if ν = uν j then uW j else 0) = if uH j = uh ν then if (∑ x ∈ range (uL j), if Multiset.count (uD j x) (uν j) = Multiset.count (uD j x) ν then 0 else 1) = 0 then uW j else 0 else 0
  rw [if_neg c]; split_ifs with x y <;> try rfl
  --> x : uH j = uh ν
  --> y : (∑ x ∈ range (uL j), if Multiset.count (uD j x) (uν j) = Multiset.count (uD j x) ν then 0 else 1) = 0
  --> ⊢ 0 = uW j
  refine (c (Multiset.eq_of_le_of_card_le (Multiset.le_iff_count.2 fun z => ?_) (by rw [cd, uν_card h b])).symm).elim
  --> z : ℕ  ⊢ Multiset.count z (uν j) ≤ Multiset.count z ν
  by_cases m : z ∈ uν j; swap; /-> m : z ∉ uν j -/ simp [m]
  --> m : z ∈ uν j
  obtain ⟨t, ht, rfl⟩ := uν_mem m; /-> t : ℕ;  ht : t < uL j;  m : uD j t ∈ uν j  ⊢ Multiset.count (uD j t) (uν j) ≤ Multiset.count (uD j t) ν -/ exact le_of_eq (by simpa using sum_eq_zero_iff.1 y t (mem_range.2 ht))
theorem uc_zero {ν} (e : uF (uh ν) = 0) (u) : uc (u ::ₘ ν) = 0 := sum_eq_zero fun i hi => if_neg fun k => by
  --> ⊢ False
  obtain ⟨t, a, rfl⟩ := uν_mem (k ▸ Multiset.mem_cons_self u ν)
  --> t : ℕ;  a : t < uL i;  k : uD i t ::ₘ ν = uν i
  have := ((uok h i (mem_range.1 hi)).2.2 t a).2; rw [← uh_ν, ← k, uh_cons, Nat.add_sub_cancel_left] at this; /-> this : 0 < uF (uh ν) -/ omega
theorem u_one {p q} (hp : p < UN) (hq : q < UN) : (kin + pot vnuc) (Uφ p) (Uφ q) = if Upa p = Upa q then UH2 (Upa p) (Upo p) (Upo q) else 0 := by
  rw [UH2_eq, UH1_eq, UH_eq, ← (UT_gm.sub (Gm.sum 5 fun A => (UV_gm A).smul (cN A))).both Um Um UC UC _ ((Uen h).1 p hp).1 _ ((Uen h).1 q hq).1]
  --> ⊢ ((kin + pot vnuc) (Uφ p)) (Uφ q) = ((kin - ∑ A ∈ range 5, cN A • PV A) (tr Um UC UO.f (Upa p) (Upo p))) (tr Um UC UO.f (Upa q) (Upo q))
  simp only [LinearMap.add_apply, LinearMap.sub_apply, pot_vnuc, LinearMap.sum_apply, LinearMap.smul_apply]; /-> ⊢ (kin (Uφ p)) (Uφ q) + -∑ A ∈ range 5, cN A * ((PV A) (Uφ p)) (Uφ q) = (kin (tr Um UC UO.f (Upa p) (Upo p))) (tr Um UC UO.f (Upa q) (Upo q)) - ∑ x ∈ range 5, cN x • ((PV x) (tr Um UC UO.f (Upa p) (Upo p))) (tr Um UC UO.f (Upa q) (Upo q)) -/ exact (sub_eq_add_neg _ _).symm
theorem u_two {p r q u} (hp : p < UN) (hr : r < UN) (hq : q < UN) (hu : u < UN) (c) :
    uR p r q u c = pot2 (fun x => 1 / ‖x.1 - x.2‖) (tens (Uφ p) (Uφ r)) (tens (Uφ q) (Uφ u)) * c := by
  have e {p q} (hp : p < UN) (hq : q < UN) : hmul (Uφ p) (Uφ q) = U3F (Usg p q) (U3I p q) := by
    have l := Ule h; have := (U3is h h).at (xr_lt _ _) (Uhas h p hp q hq); /-> l : UN ≤ 200;  this : (hmul (uni UO Uφ p)) (uni UO Uφ q) = U3F (xr (Upa p) (Upa q)) (U3L.I p q) -/ rwa [uni, uni, if_pos (by omega), if_pos (by omega)] at this
  rw [rad_inv.pot2, e hp hq, e hr hu, UG6_gm (Usg p q) (xr_lt _ _) (Usg r u) (xr_lt _ _), uR]; /-> ⊢ (if c = 0 then 0 else (if Usg p q = Usg r u then UG6 (Usg p q) (U3I p q) (U3I r u) else 0) * c) = (if Usg p q = Usg r u then UG6 (Usg p q) (U3I p q) (U3I r u) else 0) * c -/ by_cases k : c = 0 <;> simp [k]
theorem uc_self {i} (hi : i < uN) : uc (uν i) = uW i := by
  rw [uc, sum_eq_single_of_mem i (mem_range.2 hi), if_pos rfl]
  --> ⊢ ∀ b ∈ range uN, b ≠ i → (if uν i = uν b then uW b else 0) = 0
  intro l hl n; refine if_neg fun c => n ?_
  --> l : ℕ;  hl : l ∈ range uN;  n : l ≠ i;  c : uν i = uν l  ⊢ l = i
  rw [← (uok h l (mem_range.1 hl)).1, ← uh_ν, ← c, uh_ν, (uok h i hi).1]
omit h in
theorem usum_tri (f : ℕ → ℕ → ℝ) (n) : ∑ q ∈ range n, ∑ u ∈ range n, f q u = ∑ q ∈ range n, ∑ u ∈ range (q + 1), (f q u + if u < q then f u q else 0) := by
  induction n with
  --> ⊢ ∑ q ∈ range 0, ∑ u ∈ range 0, f q u = ∑ q ∈ range 0, ∑ u ∈ range (q + 1), (f q u + if u < q then f u q else 0)
  | zero => simp
  | succ n ih =>
    --> ih : ∑ q ∈ range n, ∑ u ∈ range n, f q u = ∑ q ∈ range n, ∑ u ∈ range (q + 1), (f q u + if u < q then f u q else 0)
    --> ⊢ ∑ q ∈ range (n + 1), ∑ u ∈ range (n + 1), f q u = ∑ q ∈ range (n + 1), …
    have e : ∑ u ∈ range n, (if u < n then f u n else 0) = ∑ u ∈ range n, f u n := scongr fun u hu => if_pos hu
    conv_rhs => rw [sum_range_succ, ← ih]
    --> ⊢ … = ∑ q ∈ range n, ∑ u ∈ range n, f q u + ∑ u ∈ range (n + 1), (f n u + if u < n then f u n else 0)
    simp only [sum_range_succ, sum_add_distrib, e, lt_irrefl, if_false]; /-> ⊢ ∑ x ∈ range n, ∑ u ∈ range n, f x u + ∑ u ∈ range n, f n u + (∑ x ∈ range n, f x n + f n n) = ∑ x ∈ range n, ∑ u ∈ range n, f x u + (∑ u ∈ range n, f n u + f n n + (∑ x ∈ range n, f x n + 0)) -/ ring
omit h in
theorem uR2_eq' (p r q u c) : uR p r q u c + (if u < q then uR p r u q c else 0) = if uSg p q = uSg r u ∨ uSg p u = uSg r q then uR2 p r q u c else 0 := by
  by_cases y : uSg p q = uSg r u ∨ uSg p u = uSg r q
  --> y : uSg p q = uSg r u ∨ uSg p u = uSg r q
  · rw [if_pos y, uR2]; by_cases z : c = 0
    --> z : c = 0  ⊢ … = if c = 0 then 0 else uR p r q u c + if u < q then uR p r u q c else 0
    · simp [z, uR]
    --> z : ¬c = 0  ⊢ … = if c = 0 then 0 else uR p r q u c + if u < q then uR p r u q c else 0
    · rw [if_neg z]
  --> y : ¬(uSg p q = uSg r u ∨ uSg p u = uSg r q)
  · have y1 : ¬ Usg p q = Usg r u := fun e => y (.inl e)
    have y2 : ¬ Usg p u = Usg r q := fun e => y (.inr e)
    rw [if_neg y]; /-> ⊢ (uR p r q u c + if u < q then uR p r u q c else 0) = 0 -/ simp [uR, y1, y2]
theorem upper : ¬Claim uU := by
  refine upper_of_fock (c := uc) (Uon h) ?_
  --> ⊢ (fockE UN Uφ uc vnuc fun x => 1 / ‖x.1 - x.2‖) < (uU - nuclearRepulsion nuclei) * Sm UN 19 fun ν => uc ν * uc ν
  have u : ∑ i ∈ range uN, uZ i * uc (uν i) = ∑ i ∈ range uN, uZ i * uW i := scongr fun i hi => by rw [uc_self h hi]
  rw [eNuc_eq, uc_sum h, u]; refine lt_of_eq_of_lt ?_ (ufin h); rw [uE_eq, uE_p, fockE]
  --> ⊢ (Sm UN 18 fun ν => ((kin + pot vnuc) (orb UN Uφ uc ν)) (orb UN Uφ uc ν)) + (Sm UN 17 fun ν => ((pot2 fun x => 1 / ‖x.1 - x.2‖) (gem UN Uφ uc ν)) (gem UN Uφ uc ν)) / 2 = ∑ i ∈ range uN, uZ i * ∑ p ∈ range UN, u4 i p
  let f (p ν) := ∑ q ∈ range UN, (kin + pot vnuc) (Uφ p) (Uφ q) * uc (q ::ₘ ν)
  let g (p r ν) := ∑ q ∈ range UN, ∑ u ∈ range UN, uR p r q u (uc (q ::ₘ u ::ₘ ν))
  have a (ν) : (kin + pot vnuc) (orb UN Uφ uc ν) (orb UN Uφ uc ν) = ∑ p ∈ range UN, uc (p ::ₘ ν) * f p ν := by
    simp only [orb, lc, bil_sum, f, mul_sum]; /-> ⊢ ∑ i ∈ range UN, ∑ j ∈ range UN, ((kin + pot vnuc) (Uφ i)) (Uφ j) * (uc (i ::ₘ ν) * uc (j ::ₘ ν)) = ∑ x ∈ range UN, ∑ i ∈ range UN, uc (x ::ₘ ν) * (((kin + pot vnuc) (Uφ x)) (Uφ i) * uc (i ::ₘ ν)) -/ exact scongr fun p _ => scongr fun q _ => by ring
  have b (ν) : pot2 (fun x => 1 / ‖x.1 - x.2‖) (gem UN Uφ uc ν) (gem UN Uφ uc ν) = ∑ p ∈ range UN, ∑ r ∈ range UN, uc (p ::ₘ r ::ₘ ν) * g p r ν := by
    rw [gem, bil_sum]; simp only [sum_product, g, mul_sum]
    --> ⊢ ∑ x ∈ range UN, ∑ x_1 ∈ range UN, ∑ x_2 ∈ range UN, ∑ x_3 ∈ range UN, ((pot2 fun x => 1 / ‖x.1 - x.2‖) ((tens (Uφ x)) (Uφ x_1))) ((tens (Uφ x_2)) (Uφ x_3)) * (uc (x ::ₘ x_1 ::ₘ ν) * uc (x_2 ::ₘ x_3 ::ₘ ν)) = ∑ x ∈ range UN, ∑ x_1 ∈ range UN, ∑ x_2 ∈ range UN, ∑ i ∈ range UN, uc (x ::ₘ x_1 ::ₘ ν) * uR x x_1 x_2 i (uc (x_2 ::ₘ i ::ₘ ν))
    exact scongr fun p hp => scongr fun r hr => scongr fun q hq => scongr fun u hu => by rw [u_two h hp hr hq hu]; /-> p : ℕ;  hp : p < UN;  r : ℕ;  hr : r < UN;  q : ℕ;  hq : q < UN;  u : ℕ;  hu : u < UN  ⊢ ((pot2 fun x => 1 / ‖x.1 - x.2‖) ((tens (Uφ p)) (Uφ r))) ((tens (Uφ q)) (Uφ u)) * (uc (p ::ₘ r ::ₘ ν) * uc (q ::ₘ u ::ₘ ν)) = uc (p ::ₘ r ::ₘ ν) * (((pot2 fun x => 1 / ‖x.1 - x.2‖) ((tens (Uφ p)) (Uφ r))) ((tens (Uφ q)) (Uφ u)) * uc (q ::ₘ u ::ₘ ν)) -/ ring
  simp only [a, b]; rw [Sm_sum (k := 17), scongr fun p _ => Sm_down (fun ν => uc (p ::ₘ ν)) (g p), ← Sm_sum, Sm_down, Sm_down, uc_sum h, uc_sum h, sum_div, ← sum_add_distrib]
  --> ⊢ ∑ x ∈ range uN, (uZ x * ∑ p ∈ range UN, ↑(Multiset.count p (uν x)) * f p (Multiset.erase (uν x) p) + (uZ x * ∑ p ∈ range UN, ↑(Multiset.count p (uν x)) * ∑ p_1 ∈ range UN, ↑(Multiset.count p_1 (Multiset.erase (uν x) p)) * g p p_1 ((Multiset.erase (uν x) p).erase p_1)) / 2) = …
  refine scongr fun i hi => ?_
  --> i : ℕ;  hi : i < uN
  --> ⊢ uZ i * ∑ p ∈ range UN, ↑(Multiset.count p (uν i)) * f p (Multiset.erase (uν i) p) + (uZ i * ∑ p ∈ range UN, ↑(Multiset.count p (uν i)) * ∑ p_1 ∈ range UN, ↑(Multiset.count p_1 (Multiset.erase (uν i) p)) * g p p_1 ((Multiset.erase (uν i) p).erase p_1)) / 2 = uZ i * ∑ p ∈ range UN, u4 i p
  rw [mul_div_assoc, ← mul_add, sum_div, ← sum_add_distrib]; congr 1; refine scongr fun p hp => ?_
  --> p : ℕ;  hp : p < UN  ⊢ … + (↑(Multiset.count p (uν i)) * …) / 2 = u4 i p
  rw [u4, uC_eq]; split_ifs with k; /-> k : uC i p = 0  ⊢ ↑(uC i p) * f p (Multiset.erase (uν i) p) + (↑(uC i p) * …) / 2 = 0 -/ simp [k]
  --> k : ¬uC i p = 0
  --> ⊢ ↑(uC i p) * f p (Multiset.erase (uν i) p) + (↑(uC i p) * …) / 2 = ↑(uC i p) * (u1 i p + (∑ r ∈ range UN, u3 i p r (uC i r - if r = p then 1 else 0)) / 2)
  have m := Multiset.cons_erase (Multiset.count_ne_zero.1 (uC_eq i p ▸ k)); generalize (uν i).erase p = ν at m
  --> ν : Multiset ℕ;  m : p ::ₘ ν = uν i
  --> ⊢ ↑(uC i p) * f p ν + (↑(uC i p) * ∑ p_1 ∈ range UN, ↑(Multiset.count p_1 ν) * g p p_1 (ν.erase p_1)) / 2 = …
  rw [mul_div_assoc, ← mul_add]; congr 2
  --> ⊢ f p ν = u1 i p
  · refine scongr fun q hq => ?_
    --> q : ℕ;  hq : q < UN
    --> ⊢ ((kin + pot vnuc) (Uφ p)) (Uφ q) * uc (q ::ₘ ν) = (if Upa p = Upa q then UH2 (Upa p) (Upo p) (Upo q) else 0) * uK i p 0 q 0
    rw [u_one h hp hq, uc_look h (p := p) (r := 0) (q := q) (u := 0) hi (by rw [← m]; simp only [← Multiset.singleton_add]; /-> ⊢ {p} + ({0} + ({q} + ν)) = {q} + ({0} + ({p} + ν)) -/ abel)]
  --> ⊢ (∑ p_1 ∈ range UN, …) / 2 = …
  congr 1; refine scongr fun r hr => ?_
  --> r : ℕ;  hr : r < UN
  --> ⊢ ↑(Multiset.count r ν) * g p r (ν.erase r) = u3 i p r (uC i r - if r = p then 1 else 0)
  rw [show uC i r - (if r = p then 1 else 0) = ν.count r by rw [← uC_eq, ← m, Multiset.count_cons]; omega, u3]; split_ifs with k; /-> k : Multiset.count r ν = 0  ⊢ ↑(Multiset.count r ν) * g p r (ν.erase r) = 0 -/ simp [k]
  --> k : ¬Multiset.count r ν = 0
  --> ⊢ ↑(Multiset.count r ν) * g p r (ν.erase r) = ↑(Multiset.count r ν) * u2 i p r
  have n := Multiset.cons_erase (Multiset.count_ne_zero.1 k); generalize ν.erase r = μ at n; subst n
  --> μ : Multiset ℕ;  m : p ::ₘ r ::ₘ μ = uν i;  k : ¬Multiset.count r (r ::ₘ μ) = 0
  --> ⊢ ↑(Multiset.count r (r ::ₘ μ)) * g p r μ = ↑(Multiset.count r (r ::ₘ μ)) * u2 i p r
  congr 1; refine (usum_tri _ _).trans (scongr fun q hq => ?_); split_ifs with k
  --> q : ℕ;  hq : q < UN;  k : uF (uX q + uH i - (uX p + uX r)) = 0
  --> ⊢ ∑ u ∈ range (q + 1), (uR p r q u (uc (q ::ₘ u ::ₘ μ)) + if u < q then uR p r u q (uc (u ::ₘ q ::ₘ μ)) else 0) = 0
  · rw [show uX q + uH i - (uX p + uX r) = uh (q ::ₘ μ) by rw [← uh_ν, ← m]; simp only [uh_cons]; omega] at k
    --> k : uF (uh (q ::ₘ μ)) = 0
    simp [Multiset.cons_swap q, uc_zero h k, uR]
  --> q : ℕ;  hq : q < UN;  k : ¬uF (uX q + uH i - (uX p + uX r)) = 0
  --> ⊢ ∑ u ∈ range (q + 1), (uR p r q u (uc (q ::ₘ u ::ₘ μ)) + if u < q then uR p r u q (uc (u ::ₘ q ::ₘ μ)) else 0) = ∑ u ∈ range (q + 1), if uSg p q = uSg r u ∨ uSg p u = uSg r q then uR2 p r q u (uK i p r q u) else 0
  · refine scongr fun u hu => ?_
    --> u : ℕ;  hu : u < q + 1
    --> ⊢ (uR p r q u (uc (q ::ₘ u ::ₘ μ)) + if u < q then uR p r u q (uc (u ::ₘ q ::ₘ μ)) else 0) = if uSg p q = uSg r u ∨ uSg p u = uSg r q then uR2 p r q u (uK i p r q u) else 0
    have e : uc (q ::ₘ u ::ₘ μ) = uK i p r q u := uc_look h hi (by rw [← m]; simp only [← Multiset.singleton_add]; /-> ⊢ {p} + ({r} + ({q} + ({u} + μ))) = {q} + ({u} + ({p} + ({r} + μ))) -/ abel)
    rw [Multiset.cons_swap u q, e]; /-> ⊢ (uR p r q u (uK i p r q u) + if u < q then uR p r u q (uK i p r q u) else 0) = … -/ exact uR2_eq' ..
end
end BB
end
end

-- Module Bs
def Bs.Facts : Prop :=
  (∀ «s» : ℕ, «s» < (4 : ℕ) → (∀ «i» : ℕ, «i» < (Numerics.«n2» «s») → ((0 : ℝ) < (Numerics.«BGS» «s» «i» «i»)))) ∧
  ((∀ «p» : ℕ, «p» < (Numerics.«BN») → (((Numerics.«Bpa» «p») < (4 : ℕ)) ∧ (((Numerics.«Bpo» «p») < (Numerics.«n2» (Numerics.«Bpa» «p»))) ∧ ((Numerics.«Bix» (Numerics.«Bpa» «p») (Numerics.«Bpo» «p»)) = «p»)))) ∧ (∀ «s» : ℕ, «s» < (4 : ℕ) → (∀ «i» : ℕ, «i» < (Numerics.«n2» «s») → (((Numerics.«Bix» «s» «i») < (Numerics.«BN»)) ∧ (((Numerics.«Bpa» (Numerics.«Bix» «s» «i»)) = «s») ∧ ((Numerics.«Bpo» (Numerics.«Bix» «s» «i»)) = «i»)))))) ∧
  ((Numerics.«BN») ≤ (200 : ℕ)) ∧
  True
section
noncomputable section
namespace BB
open QM Finset Real
open Numerics hiding psd
-- GEN
def BO : Orb := Orb.one Bw Ba Bx By Bz (fun _ => pz_pos _) Bls
theorem BS_eq : BS = BS_e := memo4 _
theorem BS_gm : Gm ov BO.f BO.f BS := by rw [BS_eq]; /-> ⊢ Gm ov BO.f BO.f BS_e -/ exact fo_ov.gramS ov_comm BO
theorem BT_eq : BT = BT_e := memo4 _
theorem BT_gm : Gm kin BO.f BO.f BT := by rw [BT_eq]; /-> ⊢ Gm kin BO.f BO.f BT_e -/ exact fo_kin.gramS kin_comm BO
theorem BV_gm (A) : Gm (PV A) BO.f BO.f (BV A) := (fo_PV A).gramS (PV_comm A) BO
theorem BXS_eq : BXS = (mm nB BX BS) := (memo4 (BXS_e )).trans rfl
theorem BSS_eq : BSS = (mm nB BX BXS) := (memo4 (BSS_e )).trans rfl
theorem Bgp (h : Bs.Facts) : ∀ s, s < 4 → ∀ i, i < n2 s → 0 < BGS s i i := h.1
theorem BC_eq : BC = (mm n2 BGS (tp BX)) := (memo4 (BC_e )).trans rfl
theorem Ben (h : Bs.Facts) : En BN 4 n2 Bpa Bpo Bix := h.2.1
theorem Ble (h : Bs.Facts) : BN ≤ 200 := h.2.2.1
def BF : Fam := tr nB BC BO.f
def Bφ (p : ℕ) : H := BF (Bpa p) (Bpo p)
theorem Bon (h : Bs.Facts) : ON BN Bφ := by
  unfold Bφ BF; rw [BC_eq, tr_tr]
  --> ⊢ ON BN fun p => tr n2 BGS (tr nB BX BO.f) (Bpa p) (Bpo p)
  refine gs_on (S := BSS) (Ben h) ?_ (fun s i k => by rw [BGS]) (Bgp h)
  --> ⊢ Gm ov (tr nB BX BO.f) (tr nB BX BO.f) BSS
  rw [BSS_eq, BXS_eq]; /-> ⊢ Gm ov (tr nB BX BO.f) (tr nB BX BO.f) (mm nB BX (mm nB BX BS)) -/ exact BS_gm.both _ _ _ _
theorem BJ_eq : BJ = BJ_e := memo4 _
theorem BG_eq : BG = BG_e := memo4 _
theorem BR_eq (A ) : BR A = BR_e A := memo4 _
theorem BQ_eq : BQ = BQ_e := memo4 _
theorem XP_eq : XP = (hcat nB BC mO) := (memo4 (XP_e )).trans rfl
-- END
def vG (e : ℕ) : Ga := ⟨vw e, va e, 0, 0, vz e, pz_pos _⟩
def vH : H := ∑ e ∈ range 12, (vG e).h
def PW (v : H) : Bil H := hmul.compr₂ (ov.flip v)
theorem PW_apply (v f g) : PW v f g = ov (hmul f g) v := rfl
theorem PW_comm (v f g) : PW v f g = PW v g f := by rw [PW_apply, PW_apply, hmul_comm]
def VV := PW vH
def V2 := PW (hmul vH vH)
theorem dd_ax (k l x y z Z) : dd (sx k * x) (sx l * y) z 0 0 Z = dd x y z 0 0 Z := by
  simp only [dd, sx_eq]; /-> ⊢ ((if k % 2 = 0 then 1 else -1) * x - 0) ^ 2 + ((if l % 2 = 0 then 1 else -1) * y - 0) ^ 2 + (z - Z) ^ 2 = (x - 0) ^ 2 + (y - 0) ^ 2 + (z - Z) ^ 2 -/ split_ifs <;> ring
theorem ce00 (a b) : ce a 0 b 0 = 0 := by simp [ce]
theorem fo_VV : Fo 0 VV fG := Fo.ofMul lG (fun g h => by
  --> ⊢ (VV g.h) h.h = ev lG (g.mul h)
  rw [VV, PW_apply, hmul_ga, vH, map_sum]; simp only [ev, lG]; /-> ⊢ ∑ x ∈ range 12, (ov (g.mul h).h) (vG x).h = ∑ e ∈ range 12, fS (g.mul h).w (g.mul h).a (g.mul h).x (g.mul h).y (g.mul h).z (vw e) (va e) 0 0 (vz e) -/ exact sum_congr rfl fun e _ => fo_ov.eq _ _)
  (fun k _ g => by simp only [ch0, one_mul, ev, lG, fS, im, dd_ax])
theorem fo_V2 : Fo 0 V2 fH := Fo.ofMul lH (fun g h => by
  --> ⊢ (V2 g.h) h.h = ev lH (g.mul h)
  rw [V2, PW_apply, hmul_ga]; generalize g.mul h = u
  --> u : Ga  ⊢ (ov u.h) ((hmul vH) vH) = ev lH u
  have t (e f) : ov u.h (hmul (vG e).h (vG f).h) = ev (lHt e f) u := by
    rw [hmul_ga, fo_ov.eq]; /-> ⊢ ev (ev fS u) ((vG e).mul (vG f)) = ev (lHt e f) u -/ simp only [ev, Ga.mul, lHt, vG, ce00, v2w, v2z, Ga.d]
  have : ov u.h (hmul vH vH) = ∑ e ∈ range 12, ∑ f ∈ range 12, ov u.h (hmul (vG e).h (vG f).h) := by
    nth_rw 1 [vH]; rw [LinearMap.map_sum₂, map_sum]; refine sum_congr rfl fun e _ => ?_; /-> e : ℕ;  x✝ : e ∈ range 12  ⊢ (ov u.h) ((hmul (vG e).h) vH) = ∑ f ∈ range 12, (ov u.h) ((hmul (vG e).h) (vG f).h) -/ rw [vH, map_sum, map_sum]
  rw [this, half_sum _ _ (fun i j => by rw [hmul_comm])]; /-> ⊢ ∑ i ∈ range 12, ((ov u.h) ((hmul (vG i).h) (vG i).h) + 2 * ∑ j ∈ range i, (ov u.h) ((hmul (vG i).h) (vG j).h)) = ev lH u -/ simp only [t, ev, lH])
  (fun k _ g => by simp only [ch0, one_mul, ev, lH, lHt, fS, im, dd_ax])
theorem BJ_gm : Gm JJ BO.f BO.f BJ := by rw [BJ_eq]; /-> ⊢ Gm JJ BO.f BO.f BJ_e -/ exact fo_JJ.gramS JJ_comm BO
theorem BG_gm : Gm VV BO.f BO.f BG := by rw [BG_eq]; /-> ⊢ Gm VV BO.f BO.f BG_e -/ exact fo_VV.gramS (PW_comm _) BO
theorem BH_gm : Gm V2 BO.f BO.f BH := fo_V2.gramS (PW_comm _) BO
theorem BR_gm (A) : Gm (PR A) BO.f BO.f (BR A) := by rw [BR_eq]; /-> ⊢ Gm (PR A) BO.f BO.f (BR_e A) -/ exact (fo_PR A).gramS (PR_comm A) BO
theorem BQ_gm : Gm (PO 4) (rs BO.f) BO.f BQ := by rw [BQ_eq]; /-> ⊢ Gm (PO 4) (rs BO.f) BO.f BQ_e -/ exact fo_PO.gram2 BO
theorem tr_XP (F) : tr nM XP F = tr nB BC F := by rw [XP_eq]; /-> ⊢ tr nM (hcat nB BC mO) F = tr nB BC F -/ exact tr_pad nB nE _ _
theorem cN_pos (A) : 0 < cN A := by unfold cN; /-> ⊢ 0 < if A = 0 then 7 else if A = 1 then 4 else if A = 2 then 5 else if A = 3 then 1 else 2.0 -/ split_ifs <;> norm_num
theorem eN_pos (A) : 0 < eN A := pz_pos _
theorem aT_pos (t) : 0 < aT t := pz_pos _
theorem kk_nn (t) : 0 ≤ kk t := by unfold kk; split_ifs; /-> h✝ : t < 4  ⊢ 0 ≤ pz (kkd t) -/ exacts [(pz_pos _).le, le_rfl]
def Kf (r : ℝ) := ∑ t ∈ range 4, kk t * Real.exp (-aT t * r ^ 2)
theorem vH_apply (x) : vH x = ∑ A ∈ range 3, qN A * Kf ‖x - !₂[0, 0, zN A]‖ := by
  have e : En 12 3 (fun _ => 4) (· / 4) (· % 4) fun A t => 4 * A + t := ⟨fun p _ => by dsimp only; omega, fun s _ i _ => by dsimp only at *; /-> s : ℕ;  x✝¹ : s < 3;  i : ℕ;  x✝ : i < 4  ⊢ 4 * s + i < 12 ∧ (4 * s + i) / 4 = s ∧ (4 * s + i) % 4 = i -/ omega⟩
  --> e : En 12 3 (fun x => 4) (fun x => x / 4) (fun x => x % 4) fun A t => 4 * A + t
  simp only [Kf, mul_sum]
  --> ⊢ ↑vH x = ∑ A ∈ range 3, ∑ i ∈ range 4, qN A * (kk i * rexp (-aT i * ‖x - !₂[0, 0, zN A]‖ ^ 2))
  rw [← e.sum fun A t => qN A * (kk t * Real.exp (-aT t * ‖x - !₂[0, 0, zN A]‖ ^ 2)), vH, H.sum_apply]
  --> ⊢ ∑ i ∈ range 12, ↑(vG i).h x = ∑ p ∈ range 12, qN (p / 4) * (kk (p % 4) * rexp (-aT (p % 4) * ‖x - !₂[0, 0, zN (p / 4)]‖ ^ 2))
  refine sum_congr rfl fun e _ => ?_
  --> e : ℕ;  x✝ : e ∈ range 12
  --> ⊢ ↑(vG e).h x = qN (e / 4) * (kk (e % 4) * rexp (-aT (e % 4) * ‖x - !₂[0, 0, zN (e / 4)]‖ ^ 2))
  simp only [Ga.h_apply, vG, vw, va, vz, gs, Ga.c, mul_assoc]
end BB
end
end

-- Module Kp
section
noncomputable section
namespace BB
open QM Finset Real
open Numerics hiding psd
-- GEN
theorem KS_eq (A ) : KS A = KS_e A := memo4 _
theorem RK1_eq (A ) : RK1 A = (mm nB BC (RK A)) := (memo4 (RK1_e A )).trans rfl
theorem RKC_eq (A ) : RKC A = (mm nB BC (RK1 A)) := (memo4 (RKC_e A )).trans rfl
-- END
structure Kt where
  (w α γ Z : ℝ)
  (ha : 0 < α)
  (hg : 0 < γ)
def Kt.Gw (k : Kt) : Ga := ⟨k.w, k.α, 0, 0, k.Z, k.ha⟩
def Kt.G (k : Kt) : Ga := ⟨1, k.α, 0, 0, k.Z, k.ha⟩
def Kt.κ (k : Kt) : HH := HH.mk (fun x => Real.exp (-k.γ * ‖x.1 - x.2‖ ^ 2) * tens k.Gw.h k.G.h x) (by
  --> ⊢ Rapid fun x => rexp (-k.γ * ‖x.1 - x.2‖ ^ 2) * ↑((tens k.Gw.h) k.G.h) x
  have r := (tens k.Gw.h k.G.h).rapid
  --> r : Rapid ↑((tens k.Gw.h) k.G.h)
  have m := r.measurable
  --> m : Measurable ↑((tens k.Gw.h) k.G.h)
  refine Rapid.mono (g := fun x => |tens k.Gw.h k.G.h x|) (by fun_prop) (by fun_prop) fun x => ?_
  --> x : Space × Space
  --> ⊢ |rexp (-k.γ * ‖x.1 - x.2‖ ^ 2) * ↑((tens k.Gw.h) k.G.h) x| ≤ |↑((tens k.Gw.h) k.G.h) x|
  rw [abs_mul, abs_of_pos (exp_pos _)]; /-> ⊢ rexp (-k.γ * ‖x.1 - x.2‖ ^ 2) * |↑((tens k.Gw.h) k.G.h) x| ≤ |↑((tens k.Gw.h) k.G.h) x| -/ exact mul_le_of_le_one_left (abs_nonneg _) (exp_le_one_iff.2 (show -k.γ * ‖x.1 - x.2‖ ^ 2 ≤ 0 by nlinarith [k.hg, sq_nonneg ‖x.1 - x.2‖])))
theorem Kt.κ_apply (k : Kt) (x) : k.κ x = Real.exp (-k.γ * ‖x.1 - x.2‖ ^ 2) * (k.Gw.h x.1 * k.G.h x.2) := rfl
def Ga.of {a : ℝ} (h : 0 < a) (y : Space) : Ga := ⟨1, a, y 0, y 1, y 2, h⟩
theorem Ga.of_c {a} (h : 0 < a) (y) : (Ga.of h y).c = y := by ext i; /-> i : Fin 3  ⊢ (of h y).c.ofLp i = y.ofLp i -/ fin_cases i <;> rfl
def Kt.sl (k : Kt) (y : Space) : H := k.G.h y • (k.Gw.mul (Ga.of k.hg y)).h
theorem Kt.sl_apply (k : Kt) (x y) : k.sl y x = k.κ (x, y) := by
  rw [Kt.sl, H.smul_apply, ← Ga.mul_apply, κ_apply, (Ga.of _ _).h_apply, Ga.of_c]; simp only [Ga.of, gs]; /-> ⊢ ↑k.G.h y * (↑k.Gw.h x * (1 * rexp (-k.γ * ‖x - y‖ ^ 2))) = rexp (-k.γ * ‖x - y‖ ^ 2) * (↑k.Gw.h x * ↑k.G.h y) -/ ring
theorem Kt.symm (k : Kt) (x y) : k.κ (x, y) = k.κ (y, x) := by
  simp only [κ_apply, Ga.h_apply, Kt.Gw, Kt.G, Ga.c, norm_sub_rev x y]; /-> ⊢ rexp (-k.γ * ‖y - x‖ ^ 2) * (k.w * gs k.α !₂[0, 0, k.Z] x * (1 * gs k.α !₂[0, 0, k.Z] y)) = rexp (-k.γ * ‖y - x‖ ^ 2) * (k.w * gs k.α !₂[0, 0, k.Z] y * (1 * gs k.α !₂[0, 0, k.Z] x)) -/ ring
def Ga.conv (g : Ga) {c : ℝ} (h : 0 < c) : Ga := ⟨g.w * sp (g.a + c), rm g.a c, g.x, g.y, g.z, rm_pos g.pos h⟩
def Kt.ap (k : Kt) (g : Ga) : Ga := k.G.mul ((k.Gw.mul g).conv k.hg)
theorem ov_of (g : Ga) {c} (h : 0 < c) (y) : ov g.h (Ga.of h y).h = (g.conv h).h y := by
  rw [ov_ga, ← Ga.d_eq, Ga.of_c, Ga.h_apply, norm_sub_rev]; simp only [Ga.of, Ga.conv, gS, gE, gs, Ga.c]; /-> ⊢ g.w * 1 * (rexp (-rm g.a c * ‖y - !₂[g.x, g.y, g.z]‖ ^ 2) * sp (g.a + c)) = g.w * sp (g.a + c) * rexp (-rm g.a c * ‖y - !₂[g.x, g.y, g.z]‖ ^ 2) -/ ring
theorem Kt.ov_sl (k : Kt) (y) (g : Ga) : ov (k.sl y) g.h = (k.ap g).h y := by
  rw [Kt.ap, ← Ga.mul_apply, ← ov_of, ov_apply, ov_apply, ← integral_const_mul]; congr 1; funext x
  --> x : Space  ⊢ ↑(k.sl y) x * ↑g.h x = ↑k.G.h y * (↑(k.Gw.mul g).h x * ↑(Ga.of ⋯ y).h x)
  simp only [Kt.sl, H.smul_apply, ← Ga.mul_apply]; /-> ⊢ ↑k.G.h y * (↑k.Gw.h x * ↑(Ga.of ⋯ y).h x) * ↑g.h x = ↑k.G.h y * (↑k.Gw.h x * ↑g.h x * ↑(Ga.of ⋯ y).h x) -/ ring
theorem Kt.imGw (k : Kt) (l) : im l k.Gw = k.Gw := by simp [im, Kt.Gw]
theorem Kt.imG (k : Kt) (l) : im l k.G = k.G := by simp [im, Kt.G]
theorem Kt.Gw_im (k : Kt) (l g) : k.Gw.mul (im l g) = im l (k.Gw.mul g) := by rw [← im_mul, k.imGw]
theorem Kt.G_im (k : Kt) (l g) : k.G.mul (im l g) = im l (k.G.mul g) := by rw [← im_mul, k.imG]
theorem Kt.ap_im (k : Kt) (l g) : k.ap (im l g) = im l (k.ap g) := by rw [Kt.ap, Kt.ap, k.Gw_im, ← k.G_im]; /-> ⊢ k.G.mul ((im l (k.Gw.mul g)).conv ⋯) = k.G.mul (im l ((k.Gw.mul g).conv ⋯)) -/ rfl
def kt (A t : ℕ) : Kt := ⟨Kd A t 0, Kal A t, Kga A t, zN A, pz_pos _, pz_pos _⟩
def κA (A : ℕ) : HH := ∑ t ∈ range (nK A), (kt A t).κ
def slA (A : ℕ) (y : Space) : H := ∑ t ∈ range (nK A), (kt A t).sl y
theorem slA_apply (A x y) : slA A y x = κA A (x, y) := by simp only [slA, κA, H.sum_apply, HH.sum_apply, Kt.sl_apply]
theorem κA_symm (A x y) : κA A (x, y) = κA A (y, x) := by simp only [κA, HH.sum_apply, Kt.symm _ x y]
theorem slA_mem (A y) : slA A y ∈ Gsp := Submodule.sum_mem _ fun _ _ => Submodule.smul_mem _ _ (Ga.mem _)
def KO (A : ℕ) : Orb := ⟨nK A, fun o t => ⟨Kw A o t, Ka A o t, Kx A o t, Ky A o t, Kz A o t, ((kt A t).ap (BO.g o 0)).pos⟩, BO.fx, BO.fy, Bls,
  fun o t h => by have : Bx o 0 = 0 := BO.hx o 0 h; simp only [Kx, Kux, this, ce00], fun o t h => by have : By o 0 = 0 := BO.hy o 0 h; /-> ⊢ { w := Kw A o t, a := Ka A o t, x := Kx A o t, y := Ky A o t, z := Kz A o t, pos := ⋯ }.y = 0 -/ simp only [Ky, Kuy, this, ce00]⟩
theorem KO_g (A o t) : (KO A).g o t = (kt A t).ap (BO.g o 0) := by
  rw [Kt.ap, Ga.mul]; simp only [Kt.G, one_mul]; rfl
def KA (A : ℕ) : Fam := (KO A).f
theorem ov_slA (A y s i) : ov (slA A y) (BO.f s i) = KA A s i y := by
  have e : BO.f s i = sap s (BO.g (Bls s i) 0) := by rw [Orb.f, Orb.sp]; /-> ⊢ ∑ t ∈ range BO.T, sap s (BO.g (BO.ls s i) t) = sap s (BO.g (Bls s i) 0) -/ exact sum_range_one _
  rw [e, slA, map_sum, LinearMap.sum_apply, KA, Orb.f, Orb.sp, H.sum_apply]; refine sum_congr rfl fun t _ => ?_
  --> t : ℕ;  x✝ : t ∈ range (KO A).T
  --> ⊢ (ov ((kt A t).sl y)) (sap s (BO.g (Bls s i) 0)) = ↑(sap s ((KO A).g ((KO A).ls s i) t)) y
  simp only [sap, lc, map_sum, map_smul, H.sum_apply, H.smul_apply, Kt.ov_sl, Kt.ap_im, KO_g]; /-> ⊢ ∑ x ∈ range 4, ch s x • ↑(im x ((kt A t).ap (BO.g (Bls s i) 0))).h y = ∑ i_1 ∈ range 4, ch s i_1 * ↑(im i_1 ((kt A t).ap (BO.g ((KO A).ls s i) 0))).h y -/ rfl
theorem KS_gm (A) : Gm ov (KA A) BO.f (KS A) := by rw [KS_eq]; /-> ⊢ Gm ov (KA A) BO.f (KS_e A) -/ exact fo_ov.gram (KO A) BO
theorem KJ_gm (A) : Gm JJ (KA A) BO.f (KJ A) := fo_JJ.gram (KO A) BO
theorem KKo_gm (A B) : Gm ov (KA A) (KA B) (KKo A B) := fo_ov.gramS' ov_comm (KO A) (KO B) (A * 9999 + ·) (B * 9999 + ·)
theorem KKs3 (r : ℝ) : r * Real.sqrt r = Real.sqrt r ^ 3 := by
  rcases le_total 0 r with h | h
  · rw [pow_succ, Real.sq_sqrt h]
  · rw [Real.sqrt_eq_zero_of_nonpos h]; simp
theorem KKf_eq (w a x y z v b X Y Z : ℝ) : w * KKf v (Real.pi / (a + b)) (-a / Real.pi * b * KKd (x - X) (y - Y) (z - Z)) = fS w a x y z v b X Y Z := by
  have e : -a / Real.pi * b * KKd (x - X) (y - Y) (z - Z) * (Real.pi / (a + b)) = -rm a b * dd x y z X Y Z * (Real.pi / Real.pi) := by
    unfold KKd rm dd; /-> ⊢ -a / π * b * ((x - X) * (x - X) + (y - Y) * (y - Y) + (z - Z) * (z - Z)) * (π / (a + b)) = -(a * b / (a + b)) * ((x - X) ^ 2 + (y - Y) ^ 2 + (z - Z) ^ 2) * (π / π) -/ ring
  rw [div_self Real.pi_ne_zero, mul_one] at e
  --> e : -a / π * b * KKd (x - X) (y - Y) (z - Z) * (π / (a + b)) = -rm a b * dd x y z X Y Z
  unfold KKf fS gS gE sp; rw [e, KKs3]; /-> ⊢ w * (v * √(π / (a + b)) ^ 3 * rexp (-rm a b * dd x y z X Y Z)) = w * v * (rexp (-rm a b * dd x y z X Y Z) * √(π / (a + b)) ^ 3) -/ ring
theorem KK_ro_eq (A B o p k : ℕ) : KK_r A B o p k = KK_ro A B o p k := by
  simp only [KK_r, KK_ro, KKi, KXk, KYk, Finset.mul_sum, KKf_eq]
theorem KKo_eq : KK = KKo := by
  funext A B s i j; /-> A B s i j : ℕ  ⊢ KK A B s i j = KKo A B s i j -/ simp only [KK, KKo, KK_h, KK_ho, KK_g, KK_go, KK_ro_eq]
theorem KK_gm (A B) : Gm ov (KA A) (KA B) (KK A B) := by rw [KKo_eq]; /-> ⊢ Gm ov (KA A) (KA B) (KKo A B) -/ exact KKo_gm A B
theorem KJJ_gm (A B) : Gm JJ (KA A) (KA B) (KJJ A B) := fo_JJ.gramS' JJ_comm (KO A) (KO B) (A * 9999 + ·) (B * 9999 + ·)
def Pρ : Bil HH := pot2 fun x => rho ‖x.1 - x.2‖
theorem Kt.rho (k : Kt) {c} (hc : 0 < c) (g h : Ga) : (rad_rho.gauss hc).I (k.Gw.mul g).h (k.G.mul h).h = ev (ev (fRt k.w k.α c k.Z) g) h := by
  rw [Rad.I_ga]; simp only [Ga.mul, Kt.G, one_mul]; rfl
theorem Kt.rho1 (k : Kt) (g h : Ga) : Pρ k.κ (tens g.h h.h) = (rad_rho.gauss k.hg).I (k.Gw.mul g).h (k.G.mul h).h := by
  rw [Pρ, pot2_apply rad_rho.w2, Rad.I_apply]; congr 1; funext x; simp only [κ_apply, tens_apply, ← Ga.mul_apply]; /-> x : Space × Space  ⊢ BB.rho ‖x.1 - x.2‖ * (rexp (-k.γ * ‖x.1 - x.2‖ ^ 2) * (↑k.Gw.h x.1 * ↑k.G.h x.2) * (↑g.h x.1 * ↑h.h x.2)) = BB.rho ‖x.1 - x.2‖ * rexp (-k.γ * ‖x.1 - x.2‖ ^ 2) * (↑k.Gw.h x.1 * ↑g.h x.1 * (↑k.G.h x.2 * ↑h.h x.2)) -/ ring
theorem Kt.rho2 (k l : Kt) : Pρ k.κ l.κ = ev (ev (fRt k.w k.α (k.γ + l.γ) k.Z) l.Gw) l.G := by
  rw [← k.rho (add_pos k.hg l.hg), Pρ, pot2_apply rad_rho.w2, Rad.I_apply]; congr 1; funext x; simp only [κ_apply, ← Ga.mul_apply, neg_add, add_mul, Real.exp_add]; /-> x : Space × Space  ⊢ BB.rho ‖x.1 - x.2‖ * (rexp (-k.γ * ‖x.1 - x.2‖ ^ 2) * (↑k.Gw.h x.1 * ↑k.G.h x.2) * (rexp (-l.γ * ‖x.1 - x.2‖ ^ 2) * (↑l.Gw.h x.1 * ↑l.G.h x.2))) = BB.rho ‖x.1 - x.2‖ * (rexp (-k.γ * ‖x.1 - x.2‖ ^ 2) * rexp (-l.γ * ‖x.1 - x.2‖ ^ 2)) * (↑k.Gw.h x.1 * ↑l.Gw.h x.1 * (↑k.G.h x.2 * ↑l.G.h x.2)) -/ ring
theorem bsum {M} [AddCommGroup M] [Module ℝ M] (B : Bil M) (s t : Finset ℕ) (f g : ℕ → M) : B (∑ i ∈ s, f i) (∑ j ∈ t, g j) = ∑ i ∈ s, ∑ j ∈ t, B (f i) (g j) := by
  rw [map_sum B, LinearMap.sum_apply]; /-> ⊢ ∑ d ∈ s, (B (f d)) (∑ j ∈ t, g j) = ∑ i ∈ s, ∑ j ∈ t, (B (f i)) (g j) -/ simp only [map_sum]
theorem Rkk_eq (A B) : Pρ (κA A) (κA B) = Rkk A B := by rw [κA, κA, bsum]; simp only [Kt.rho2]; /-> ⊢ ∑ x ∈ range (nK A), ∑ x_1 ∈ range (nK B), ev (ev (fRt (kt A x).w (kt A x).α ((kt A x).γ + (kt B x_1).γ) (kt A x).Z) (kt B x_1).Gw) (kt B x_1).G = Rkk A B -/ rfl
theorem fo_RK (A) : Fo 0 (tens.compr₂ (Pρ (κA A))) (fRK A) := by
  constructor <;> intros <;> simp only [LinearMap.compr₂_apply, κA, map_sum, LinearMap.sum_apply, Kt.rho1]
  --> g✝ h✝ : Ga
  --> ⊢ ∑ x ∈ range (nK A), (⋯.I ((kt A x).Gw.mul g✝).h) ((kt A x).G.mul h✝).h = ev (ev (fRK A) g✝) h✝
  · rename_i g h; rw [sum_congr rfl fun t _ => (kt A t).rho (kt A t).hg g h]; /-> g h : Ga  ⊢ ∑ t ∈ range (nK A), ev (ev (fRt (kt A t).w (kt A t).α (kt A t).γ (kt A t).Z) g) h = ev (ev (fRK A) g) h -/ rfl
  --> a✝ : k✝ < 4;  g✝ h✝ : Ga
  --> ⊢ ∑ x ∈ range (nK A), (⋯.I ((kt A x).Gw.mul (im k✝ g✝)).h) ((kt A x).G.mul (im k✝ h✝)).h = ch 0 k✝ * ∑ x ∈ range (nK A), (⋯.I ((kt A x).Gw.mul g✝).h) ((kt A x).G.mul h✝).h
  · simp only [Kt.Gw_im, Kt.G_im, Rad.I_ga, im_d, ch0, one_mul]; rfl
theorem RKC_gm (A) : Gm (tens.compr₂ (Pρ (κA A))) BF BF (RKC A) := by
  have : Gm (tens.compr₂ (Pρ (κA A))) BO.f BO.f (RK A) := (fo_RK A).gram BO BO
  rw [RKC_eq, RK1_eq]; /-> ⊢ Gm (tens.compr₂ (Pρ (κA A))) BF BF (mm nB BC (mm nB BC (RK A))) -/ exact this.both _ _ _ _
def HI (f : Fn) (v : ℝ) := Integrable f ∧ ∫ y, f y = v
theorem HI.sum {ι} {f : ι → Fn} {v : ι → ℝ} (s : Finset ι) (h : ∀ i, HI (f i) (v i)) : HI (fun y => ∑ i ∈ s, f i y) (∑ i ∈ s, v i) := …  -- left out, as it's much like another proof
theorem HI.mul {f v} (h : HI f v) (c : ℝ) : HI (fun y => c * f y) (c * v) := ⟨h.1.const_mul c, by rw [integral_const_mul, h.2]⟩
theorem HI.mul' {f v} (h : HI f v) (c : ℝ) : HI (fun y => f y * c) (v * c) := by simpa only [mul_comm] using h.mul c
theorem HI.add {f v g w} (h : HI f v) (k : HI g w) : HI (fun y => f y + g y) (v + w) := ⟨h.1.add k.1, by rw [integral_add h.1 k.1, h.2, k.2]⟩
theorem HI.sub {f v g w} (h : HI f v) (k : HI g w) : HI (fun y => f y - g y) (v - w) := ⟨h.1.sub k.1, by rw [integral_sub h.1 k.1, h.2, k.2]⟩
theorem HI.le {f v g w} (h : HI f v) (k : HI g w) (e : ∀ y, f y ≤ g y) : v ≤ w := h.2 ▸ k.2 ▸ integral_mono h.1 k.1 e
theorem HI.ov (f g : H) : HI (fun y => f y * g y) (ov f g) := ⟨(hmul f g).rapid.integrable, (ov_apply f g).symm⟩
theorem F0_pos {t} (h : 0 ≤ t) : 0 < F0 t := by
  first | rw [F0_eq h] | rw [F0_eq]
  --> ⊢ 0 < boys 0 t
  exact intervalIntegral.intervalIntegral_pos_of_pos (Continuous.intervalIntegrable (by fun_prop) _ _) (fun x => by simp only [mul_zero, pow_zero]; positivity) one_pos
theorem F0_int {m b : ℝ} (hm : 0 < m) (hb : 0 < b) (l D z : ℝ) : HI (fun y => F0 (m * ‖l • y + !₂[0, 0, D]‖ ^ 2) * gs b !₂[0, 0, z] y) (Jx1 m l D b z) := by
  suffices e : ∫ y : Space, F0 (m * ‖l • y + !₂[0, 0, D]‖ ^ 2) * gs b !₂[0, 0, z] y = Jx1 m l D b z from
    ⟨.of_integral_ne_zero (e ▸ (mul_pos (by unfold sp; positivity) (F0_pos (by positivity))).ne'), e⟩
  by_cases hl : l = 0
  --> hl : l = 0
  · subst hl; simp only [zero_smul, zero_add, integral_const_mul, gs_int hb]; /-> ⊢ F0 (m * ‖!₂[0, 0, D]‖ ^ 2) * sp b = Jx1 m 0 D b z -/ simp [Jx1, nsq, hb.ne', mul_comm]
  --> hl : ¬l = 0
  have n : 0 < m * l ^ 2 := by positivity
  have e := (rad_inv.I_left ⟨1, _, 0, 0, -D / l, n⟩ _).symm.trans (rad_inv.I_ga _ ⟨1, b, 0, 0, z, hb⟩)
  have p (y : Space) : m * ‖l • y + !₂[0, 0, D]‖ ^ 2 = m * l ^ 2 * ‖y - !₂[0, 0, -D / l]‖ ^ 2 := by simp [nsq]; field_simp; /-> ⊢ l ^ 2 * (y.ofLp 0 ^ 2 + y.ofLp 1 ^ 2) + (l * y.ofLp 2 + D) ^ 2 = l ^ 2 * (y.ofLp 0 ^ 2 + y.ofLp 1 ^ 2) + (l * y.ofLp 2 - -D) ^ 2 -/ ring
  have q : rm (m * l ^ 2) b * dd 0 0 (-D / l) 0 0 z = m * b / (m * l ^ 2 + b) * (l * z + D) ^ 2 := by unfold rm dd; field_simp; /-> ⊢ l ^ 2 * 0 ^ 2 * (1 - 1) ^ 2 * (1 + 1) + (-D - l * z) ^ 2 = (l * z + D) ^ 2 -/ ring
  simp only [Ga.h_apply, Ga.c, Ga.d, gV, one_mul, mul_assoc (2 * π / _), integral_const_mul, q] at e
  --> e : 2 * π / (m * l ^ 2) * ∫ (a : Space), F0 (m * l ^ 2 * ‖a - !₂[0, 0, -D / l]‖ ^ 2) * gs b !₂[0, 0, z] a = sp (m * l ^ 2 + b) * (2 * π / rm (m * l ^ 2) b * F0 (m * b / (m * l ^ 2 + b) * (l * z + D) ^ 2))
  simp only [p, Jx1]; apply mul_left_cancel₀ (show 2 * π / (m * l ^ 2) ≠ 0 by positivity); rw [e]
  --> ⊢ sp (m * l ^ 2 + b) * (2 * π / rm (m * l ^ 2) b * F0 (m * b / (m * l ^ 2 + b) * (l * z + D) ^ 2)) = 2 * π / (m * l ^ 2) * (sp (m * l ^ 2 + b) * (m * l ^ 2 + b) / b * F0 (m * b / (m * l ^ 2 + b) * (l * z + D) ^ 2))
  generalize F0 _ = u; generalize sp _ = v; unfold rm; /-> u v : ℝ  ⊢ v * (2 * π / (m * l ^ 2 * b / (m * l ^ 2 + b)) * u) = 2 * π / (m * l ^ 2) * (v * (m * l ^ 2 + b) / b * u) -/ field_simp
theorem Kt.jx (k l : Kt) : HI (fun y => JJ (k.sl y) (l.sl y)) (Jx2 k.w k.α k.γ k.Z l.w l.α l.γ l.Z) := by
  let U (k : Kt) : Ga := ⟨k.w, k.α + rm k.α k.γ, 0, 0, k.Z, add_pos k.ha (rm_pos k.ha k.hg)⟩
  have u (k : Kt) (y) : k.G.h y * (k.Gw.mul (Ga.of k.hg y)).w = (U k).h y := by
    simp only [Ga.mul]; rw [← Ga.d_eq, Ga.of_c, norm_sub_rev]; simp only [Ga.h_apply, U, Kt.G, Kt.Gw, Ga.of, Ga.c, gs, gE, neg_add, add_mul, Real.exp_add]; /-> ⊢ 1 * rexp (-k.α * ‖y - !₂[0, 0, k.Z]‖ ^ 2) * (k.w * 1 * rexp (-rm k.α k.γ * ‖y - !₂[0, 0, k.Z]‖ ^ 2)) = k.w * (rexp (-k.α * ‖y - !₂[0, 0, k.Z]‖ ^ 2) * rexp (-rm k.α k.γ * ‖y - !₂[0, 0, k.Z]‖ ^ 2)) -/ ring
  have p := add_pos k.ha k.hg; have q := add_pos l.ha l.hg
  --> p : 0 < k.α + k.γ;  q : 0 < l.α + l.γ
  let g := (U k).mul (U l)
  have := (F0_int (rm_pos p q) g.pos (k.γ / (k.α + k.γ) - l.γ / (l.α + l.γ)) (k.α * k.Z / (k.α + k.γ) - l.α * l.Z / (l.α + l.γ)) g.z).mul (g.w * (sp (k.α + k.γ + (l.α + l.γ)) / rm (k.α + k.γ) (l.α + l.γ)))
  refine Eq.mp (congrArg₂ HI (funext fun y => ?_) rfl) this
  --> y : Space
  --> ⊢ g.w * (sp (k.α + k.γ + (l.α + l.γ)) / rm (k.α + k.γ) (l.α + l.γ)) * (F0 (rm (k.α + k.γ) (l.α + l.γ) * ‖(k.γ / (k.α + k.γ) - l.γ / (l.α + l.γ)) • y + !₂[0, 0, k.α * k.Z / (k.α + k.γ) - l.α * l.Z / (l.α + l.γ)]‖ ^ 2) * gs g.a !₂[0, 0, g.z] y) = (JJ (k.sl y)) (l.sl y)
  have d : (k.Gw.mul (Ga.of k.hg y)).d (l.Gw.mul (Ga.of l.hg y)) = ‖(k.γ / (k.α + k.γ) - l.γ / (l.α + l.γ)) • y + !₂[0, 0, k.α * k.Z / (k.α + k.γ) - l.α * l.Z / (l.α + l.γ)]‖ ^ 2 := by
    simp [nsq, Ga.d, Ga.mul, Ga.of, Kt.Gw, dd, ce]; ring
  have c : g.c = !₂[0, 0, g.z] := by simp only [g, U, Ga.c, Ga.mul, ce00]
  have w : g.w * gs g.a !₂[0, 0, g.z] y = (U k).h y * (U l).h y := by rw [← c, ← Ga.h_apply, ← Ga.mul_apply]
  rw [← d]; rw [← u, ← u] at w; simp only [Kt.sl, map_smul, LinearMap.smul_apply, smul_eq_mul, JJ_ga, gJ]
  --> w : g.w * gs g.a !₂[0, 0, g.z] y = ↑k.G.h y * (k.Gw.mul (Ga.of ⋯ y)).w * (↑l.G.h y * (l.Gw.mul (Ga.of ⋯ y)).w)
  --> ⊢ … * (F0 (rm (k.α + k.γ) (l.α + l.γ) * (k.Gw.mul (Ga.of ⋯ y)).d (l.Gw.mul (Ga.of ⋯ y))) * gs g.a !₂[0, 0, g.z] y) = ↑l.G.h y * (↑k.G.h y * ((k.Gw.mul (Ga.of ⋯ y)).w * (l.Gw.mul (Ga.of ⋯ y)).w * (sp ((k.Gw.mul (Ga.of ⋯ y)).a + (l.Gw.mul (Ga.of ⋯ y)).a) / rm (k.Gw.mul (Ga.of ⋯ y)).a (l.Gw.mul (Ga.of ⋯ y)).a * F0 (rm (k.Gw.mul (Ga.of ⋯ y)).a (l.Gw.mul (Ga.of ⋯ y)).a * (k.Gw.mul (Ga.of ⋯ y)).d (l.Gw.mul (Ga.of ⋯ y))))))
  rw [show (k.Gw.mul (Ga.of k.hg y)).a = k.α + k.γ from rfl, show (l.Gw.mul (Ga.of l.hg y)).a = l.α + l.γ from rfl]
  --> ⊢ … = ↑l.G.h y * (↑k.G.h y * (… * (sp (k.α + k.γ + (l.α + l.γ)) / rm (k.α + k.γ) (l.α + l.γ) * F0 (rm (k.α + k.γ) (l.α + l.γ) * …))))
  generalize F0 _ = a; generalize sp _ / _ = b; /-> a b : ℝ  ⊢ g.w * b * (a * gs g.a !₂[0, 0, g.z] y) = ↑l.G.h y * (↑k.G.h y * (… * (b * a))) -/ linear_combination a * b * w
theorem Jx_eq (A B) : HI (fun y => JJ (slA A y) (slA B y)) (Jx A B) := by
  simp only [slA, bsum]; /-> ⊢ HI (fun y => ∑ i ∈ range (nK A), ∑ j ∈ range (nK B), (JJ ((kt A i).sl y)) ((kt B j).sl y)) (Jx A B) -/ exact HI.sum _ fun t => HI.sum _ fun u => (kt A t).jx (kt B u)
end BB
end
end

-- Module Lat
def Lat.Facts : Prop :=
  (((64 : ℝ) ≤ (Numerics.«rG» (55460 : ℕ))) ∧ (∀ «i» : ℕ, «i» < (55460 : ℕ) → (((1 : ℝ) / (Numerics.«rG» «i»)) ≤ (Numerics.«rF» (Numerics.«rG» («i» + (1 : ℕ))))))) ∧
  (∀ «d» : ℕ, «d» < (3 : ℕ) → (((0 : ℕ) < (Numerics.«mM» «d»)) ∧ (((«d» = (2 : ℕ)) ∨ ((Numerics.«gM» «d» (0 : … (the rest restates the numerics in Lean)
section
noncomputable section
namespace BB
open QM Finset Real
open Numerics hiding psd
-- GEN
theorem lat0 (h : Lat.Facts) : 64 ≤ rG 55460 ∧ ∀ i, i < 55460 → 1 / rG i ≤ rF (rG (i + 1)) := h.1
def LO : Orb := Orb.one Lw La Lx Ly Lz (fun _ => pz_pos _) Lls
theorem lat1 (h : Lat.Facts) : ∀ d, d < 3 → 0 < mM d ∧ (d = 2 ∨ gM d 0 ≤ 0) ∧ ∀ j, j < Ln → |Lu d j| ≤ gM d (mM d) ∧ (d < 2 ∨ gM d 0 ≤ Lu d j) := h.2.1
theorem lat2 (h : Lat.Facts) : 105 ≤ Ln ∧ ∀ j, j < Ln → 0 ≤ Lc j ∧ Lg 0 j ≤ -Lc j ∧ Lg 1 j ≤ Lc j * La j 0 + Lg0 j := h.2.2.1
theorem lat3 (h : Lat.Facts) : ∀ s, s < 4 → ∀ o, o < Ln → (Liv s o < nL s ∧ Lls s (Liv s o) = o) ∨ Lc o = 0 ∨ (s % 2 = 1 ∧ Lx o 0 = 0) ∨ (s / 2 = 1 ∧ Ly o 0 = 0) := h.2.2.2.1
theorem lat4 (h : Lat.Facts) : ∀ i, i < mM 0 + 1 → ∀ k, k < mM 1 + 1 → ∀ e, e < 2 → Lln e i k = 0 := h.2.2.2.2.1
-- END
theorem hoeff {l : ℝ} (h0 : 0 ≤ l) (h1 : l ≤ 1) (t : ℝ) : 1 - l + l * rexp t ≤ rexp (l * t + t ^ 2 / 8) := …  -- left out, as it's proved elsewhere
theorem gLo_nn (d i a c) : 0 ≤ gLo d i a c := by unfold gLo eL; /-> ⊢ 0 ≤ if i = mM d ∨ d = 2 ∧ i = 0 then 0 else if yq d i a c + max ((yq d (i + 1) a c - yq d i a c) ^ 2) ((yq d i a c - yq d (i - 1) a c) ^ 2) / 8 < 69 then rexp (-(yq d i a c + max ((yq d (i + 1) a c - yq d i a c) ^ 2) ((yq d i a c - yq d (i - 1) a c) ^ 2) / 8)) else 0 -/ split_ifs <;> positivity
theorem gHi_nn (d i a c) : 0 ≤ gHi d i a c := (Real.exp_pos _).le
theorem gLo_le {d i a c B} (h : B ≤ max ((yq d (i + 1) a c - yq d i a c) ^ 2) ((yq d i a c - yq d (i - 1) a c) ^ 2)) : gLo d i a c ≤ rexp (-yq d i a c - B / 8) := by
  unfold gLo eL; /-> ⊢ (if i = mM d ∨ d = 2 ∧ i = 0 then 0 else if yq d i a c + max ((yq d (i + 1) a c - yq d i a c) ^ 2) ((yq d i a c - yq d (i - 1) a c) ^ 2) / 8 < 69 then rexp (-(yq d i a c + max ((yq d (i + 1) a c - yq d i a c) ^ 2) ((yq d i a c - yq d (i - 1) a c) ^ 2) / 8)) else 0) ≤ rexp (-yq d i a c - B / 8) -/ split_ifs <;> first | positivity | exact Real.exp_le_exp.2 (by linarith)
theorem gHi_ge {d i a B} (c) (ha : 0 ≤ a) (h : B ≤ max ((gM d (i + 1) - gM d i) ^ 2) ((gM d i - gM d (i - 1)) ^ 2)) : rexp (a * B / 4 - yq d i a c) ≤ gHi d i a c := by
  unfold gHi eH; refine Real.exp_le_exp.2 (le_neg.2 ((min_le_left _ _).trans ?_)); /-> ⊢ yq d i a c - a * max ((gM d (i + 1) - gM d i) ^ 2) ((gM d i - gM d (i - 1)) ^ 2) / 4 ≤ -(a * B / 4 - yq d i a c) -/ linarith [mul_le_mul_of_nonneg_left h ha]
theorem one_d (d) (x : ℝ) (hm : 0 < mM d) (hx : d = 2 ∨ gM d 0 ≤ x) : ∃ i ≤ mM d, ∃ k ≤ mM d, ∃ l : ℝ, 0 ≤ l ∧ l ≤ 1 ∧ ∀ a c, 0 ≤ a → c ≤ gM d (mM d) → (d = 2 → gM d 0 ≤ c) →
    (1 - l) * gLo d i a c + l * gLo d k a c ≤ rexp (-a * (x - c) ^ 2) ∧ rexp (-a * (x - c) ^ 2) ≤ (1 - l) * gHi d i a c + l * gHi d k a c := by
  have out (i a c) (ha : 0 ≤ a) (z : i = mM d ∨ d = 2 ∧ i = 0) (h : (gM d i - c) ^ 2 ≤ (x - c) ^ 2) :
      (1 - 0) * gLo d i a c + 0 * gLo d i a c ≤ rexp (-a * (x - c) ^ 2) ∧ rexp (-a * (x - c) ^ 2) ≤ (1 - 0) * gHi d i a c + 0 * gHi d i a c := by
    simp only [sub_zero, one_mul, zero_mul, add_zero]
    --> ⊢ gLo d i a c ≤ rexp (-a * (x - c) ^ 2) ∧ rexp (-a * (x - c) ^ 2) ≤ gHi d i a c
    refine ⟨by rw [gLo, if_pos z]; positivity, le_trans (Real.exp_le_exp.2 ?_) (gHi_ge (B := 0) c ha (by positivity))⟩
    --> ⊢ -a * (x - c) ^ 2 ≤ a * 0 / 4 - yq d i a c
    unfold yq; /-> ⊢ -a * (x - c) ^ 2 ≤ a * 0 / 4 - a * (gM d i - c) ^ 2 -/ linarith [mul_le_mul_of_nonneg_left h ha]
  by_cases h1 : gM d (mM d) < x
  --> h1 : gM d (mM d) < x
  · exact ⟨mM d, le_rfl, mM d, le_rfl, 0, le_rfl, zero_le_one, fun a c ha u _ => out _ a c ha (.inl rfl) (by nlinarith)⟩
  --> h1 : ¬gM d (mM d) < x
  by_cases h2 : x < gM d 0
  --> h2 : x < gM d 0
  · have e := hx.resolve_right h2.not_ge
    --> e : d = 2
    exact ⟨0, hm.le, 0, hm.le, 0, le_rfl, zero_le_one, fun a c ha _ u => out _ a c ha (.inr ⟨e, rfl⟩) (by have := u e; /-> a c : ℝ;  ha : 0 ≤ a;  x✝ : c ≤ gM d (mM d);  u : d = 2 → gM d 0 ≤ c;  this : gM d 0 ≤ c  ⊢ (gM d 0 - c) ^ 2 ≤ (x - c) ^ 2 -/ nlinarith)⟩
  --> h2 : ¬x < gM d 0
  obtain ⟨i, hi, m⟩ := exists_mesh_cell (gM d) hm ⟨not_lt.1 h2, not_lt.1 h1⟩
  --> i : ℕ;  hi : i < mM d;  m : x ∈ Set.Icc (gM d i) (gM d (i + 1))
  obtain ⟨k, l, k0, l0, e, rfl⟩ := Icc_subset_segment m
  --> k l : ℝ;  k0 : 0 ≤ k;  l0 : 0 ≤ l;  e : k + l = 1
  --> hx : d = 2 ∨ gM d 0 ≤ k • gM d i + l • gM d (i + 1)
  --> out : ∀ (i_1 : ℕ) (a c : ℝ), 0 ≤ a → i_1 = mM d ∨ d = 2 ∧ i_1 = 0 → (gM d i_1 - c) ^ 2 ≤ (k • gM d i + l • gM d (i + 1) - c) ^ 2 → (1 - 0) * gLo d i_1 a c + 0 * gLo d i_1 a c ≤ rexp (-a * (k • gM d i + l • gM d (i + 1) - c) ^ 2) ∧ rexp (-a * (k • gM d i + l • gM d (i + 1) - c) ^ 2) ≤ (1 - 0) * gHi d i_1 a c + 0 * gHi d i_1 a c
  --> h1 : ¬gM d (mM d) < k • gM d i + l • gM d (i + 1);  h2 : ¬k • gM d i + l • gM d (i + 1) < gM d 0
  --> m : k • gM d i + l • gM d (i + 1) ∈ Set.Icc (gM d i) (gM d (i + 1))
  --> ⊢ ∃ i_1 ≤ mM d, ∃ k_1 ≤ mM d, ∃ l_1, 0 ≤ l_1 ∧ l_1 ≤ 1 ∧ ∀ (a c : ℝ), 0 ≤ a → c ≤ gM d (mM d) → (d = 2 → gM d 0 ≤ c) → (1 - l_1) * gLo d i_1 a c + l_1 * gLo d k_1 a c ≤ rexp (-a * (k • gM d i + l • gM d (i + 1) - c) ^ 2) ∧ rexp (-a * (k • gM d i + l • gM d (i + 1) - c) ^ 2) ≤ (1 - l_1) * gHi d i_1 a c + l_1 * gHi d k_1 a c
  obtain rfl : k = 1 - l := by linarith
  --> ⊢ ∃ i_1 ≤ mM d, ∃ k ≤ mM d, ∃ l_1, 0 ≤ l_1 ∧ l_1 ≤ 1 ∧ ∀ (a c : ℝ), 0 ≤ a → c ≤ gM d (mM d) → (d = 2 → gM d 0 ≤ c) → (1 - l_1) * gLo d i_1 a c + l_1 * gLo d k a c ≤ rexp (-a * ((1 - l) • gM d i + l • gM d (i + 1) - c) ^ 2) ∧ rexp (-a * ((1 - l) • gM d i + l • gM d (i + 1) - c) ^ 2) ≤ (1 - l_1) * gHi d i_1 a c + l_1 * gHi d k a c
  refine ⟨i, hi.le, i + 1, hi, l, l0, by linarith, fun a c ha _ _ => ?_⟩
  --> a c : ℝ;  ha : 0 ≤ a;  x✝¹ : c ≤ gM d (mM d);  x✝ : d = 2 → gM d 0 ≤ c
  --> ⊢ (1 - l) * gLo d i a c + l * gLo d (i + 1) a c ≤ … ∧ … ≤ (1 - l) * gHi d i a c + l * gHi d (i + 1) a c
  have q : -a * ((1 - l) • gM d i + l • gM d (i + 1) - c) ^ 2 = a * (gM d (i + 1) - gM d i) ^ 2 * (l * (1 - l)) - (1 - l) * yq d i a c - l * yq d (i + 1) a c := by simp only [yq, smul_eq_mul]; /-> ⊢ -a * ((1 - l) * gM d i + l * gM d (i + 1) - c) ^ 2 = … - (1 - l) * (a * (gM d i - c) ^ 2) - l * (a * (gM d (i + 1) - c) ^ 2) -/ ring
  rw [q]; have w : 0 ≤ a * (gM d (i + 1) - gM d i) ^ 2 := by positivity
  --> ⊢ … ≤ rexp (a * (gM d (i + 1) - gM d i) ^ 2 * (l * (1 - l)) - (1 - l) * yq d i a c - l * yq d (i + 1) a c) ∧ rexp (a * (gM d (i + 1) - gM d i) ^ 2 * (l * (1 - l)) - (1 - l) * yq d i a c - l * yq d (i + 1) a c) ≤ …
  have a1 := @gLo_le d i a c _ (le_max_left _ _)
  --> a1 : gLo d i a c ≤ rexp (-yq d i a c - (yq d (i + 1) a c - yq d i a c) ^ 2 / 8)
  have a2 := @gLo_le d (i + 1) a c _ (le_max_right _ _)
  --> a2 : gLo d (i + 1) a c ≤ rexp (-yq d (i + 1) a c - (yq d (i + 1) a c - yq d (i + 1 - 1) a c) ^ 2 / 8)
  have b1 := @gHi_ge d i a _ c ha (le_max_left _ _)
  --> b1 : rexp (a * (gM d (i + 1) - gM d i) ^ 2 / 4 - yq d i a c) ≤ gHi d i a c
  have b2 := @gHi_ge d (i + 1) a _ c ha (le_max_right _ _)
  --> b2 : rexp (a * (gM d (i + 1) - gM d (i + 1 - 1)) ^ 2 / 4 - yq d (i + 1) a c) ≤ gHi d (i + 1) a c
  rw [Nat.add_sub_cancel] at a2 b2
  --> a2 : gLo d (i + 1) a c ≤ rexp (-yq d (i + 1) a c - (yq d (i + 1) a c - yq d i a c) ^ 2 / 8)
  --> b2 : rexp (a * (gM d (i + 1) - gM d i) ^ 2 / 4 - yq d (i + 1) a c) ≤ gHi d (i + 1) a c
  generalize yq d i a c = y at a1 a2 b1 b2 ⊢; generalize yq d (i + 1) a c = z at a1 a2 b2 ⊢; generalize a * (gM d (i + 1) - gM d i) ^ 2 = D at w b1 b2 ⊢
  --> y z : ℝ;  a1 : gLo d i a c ≤ rexp (-y - (z - y) ^ 2 / 8)
  --> a2 : gLo d (i + 1) a c ≤ rexp (-z - (z - y) ^ 2 / 8);  D : ℝ;  w : 0 ≤ D
  --> b1 : rexp (D / 4 - y) ≤ gHi d i a c;  b2 : rexp (D / 4 - z) ≤ gHi d (i + 1) a c
  --> ⊢ … ≤ rexp (D * (l * (1 - l)) - (1 - l) * y - l * z) ∧ rexp (D * (l * (1 - l)) - (1 - l) * y - l * z) ≤ …
  constructor
  --> ⊢ (1 - l) * gLo d i a c + l * gLo d (i + 1) a c ≤ rexp (D * (l * (1 - l)) - (1 - l) * y - l * z)
  · calc _ ≤ (1 - l) * rexp (-y - (z - y) ^ 2 / 8) + l * rexp (-z - (z - y) ^ 2 / 8) := by gcongr
      _ = rexp (-y - (z - y) ^ 2 / 8) * (1 - l + l * rexp (y - z)) := by rw [show -z - (z - y) ^ 2 / 8 = -y - (z - y) ^ 2 / 8 + (y - z) by ring, Real.exp_add]; /-> ⊢ … + l * (rexp (-y - (z - y) ^ 2 / 8) * rexp (y - z)) = … -/ ring
      _ ≤ _ := mul_le_mul_of_nonneg_left (hoeff l0 (by linarith) _) (Real.exp_pos _).le
      _ ≤ _ := by rw [← Real.exp_add]; apply Real.exp_le_exp.2; /-> ⊢ -y - (z - y) ^ 2 / 8 + (l * (y - z) + (y - z) ^ 2 / 8) ≤ D * (l * (1 - l)) - (1 - l) * y - l * z -/ linarith [mul_nonneg w (mul_nonneg l0 k0)]
  --> ⊢ rexp (D * (l * (1 - l)) - (1 - l) * y - l * z) ≤ (1 - l) * gHi d i a c + l * gHi d (i + 1) a c
  · refine le_trans (Real.exp_le_exp.2 ?_) ((convexOn_exp.2 (Set.mem_univ (D / 4 - y)) (Set.mem_univ (D / 4 - z)) k0 l0 e).trans ?_)
    --> ⊢ D * (l * (1 - l)) - (1 - l) * y - l * z ≤ (1 - l) • (D / 4 - y) + l • (D / 4 - z)
    · simp only [smul_eq_mul]; /-> ⊢ D * (l * (1 - l)) - (1 - l) * y - l * z ≤ (1 - l) * (D / 4 - y) + l * (D / 4 - z) -/ linarith [mul_nonneg w (sq_nonneg (l - 1 / 2))]
    --> ⊢ (1 - l) • rexp (D / 4 - y) + l • rexp (D / 4 - z) ≤ (1 - l) * gHi d i a c + l * gHi d (i + 1) a c
    · simp only [smul_eq_mul]; /-> ⊢ (1 - l) * rexp (D / 4 - y) + l * rexp (D / 4 - z) ≤ (1 - l) * gHi d i a c + l * gHi d (i + 1) a c -/ gcongr
def Lph (d j : ℕ) (x : ℝ) := rexp (-La j 0 * (x - Lu d j) ^ 2) + rexp (-La j 0 * (x - Lv d j) ^ 2)
theorem La_pos (j) : 0 < La j 0 := pz_pos _
theorem Ltb_nn (e d i j) : 0 ≤ Ltb e d i j := by
  unfold Ltb; split_ifs; /-> h✝ : 0 ≤ Lg e j  ⊢ 0 ≤ gLo d i (La j 0) (Lu d j) + gLo d i (La j 0) (Lv d j) -/ exacts [add_nonneg (gLo_nn ..) (gLo_nn ..), add_nonneg (gHi_nn ..) (gHi_nn ..)]
theorem two_d (h : Lat.Facts) (e) {d} (hd : d < 3) (x C : ℝ) (u : ℕ → ℝ) (u0 : ∀ j, 0 ≤ u j) (p : ∀ i < mM d + 1, 0 ≤ C + ∑ j ∈ range Ln, u j * (Lg e j * Ltb e d i j)) : 0 ≤ C + ∑ j ∈ range Ln, u j * (Lg e j * Lph d j x) := by
  obtain ⟨hm, z, b⟩ := lat1 h d hd
  --> hm : 0 < mM d;  z : d = 2 ∨ gM d 0 ≤ 0
  --> b : ∀ j < Ln, |Lu d j| ≤ gM d (mM d) ∧ (d < 2 ∨ gM d 0 ≤ Lu d j)
  obtain ⟨y, hy, ey⟩ : ∃ y, (d = 2 ∨ gM d 0 ≤ y) ∧ ∀ j, Lph d j x = Lph d j y := by
    by_cases c : d = 2 ∨ gM d 0 ≤ x
    --> c : d = 2 ∨ gM d 0 ≤ x
    · exact ⟨x, c, fun _ => rfl⟩
    --> c : ¬(d = 2 ∨ gM d 0 ≤ x)
    rw [not_or, not_le] at c
    --> c : ¬d = 2 ∧ x < gM d 0
    exact ⟨-x, .inr (by linarith [z.resolve_left c.1]), fun j => by simp only [Lph, Lv, if_neg c.1]; rw [add_comm]; /-> j : ℕ  ⊢ rexp (-La j 0 * (x - -Lu d j) ^ 2) + rexp (-La j 0 * (x - Lu d j) ^ 2) = rexp (-La j 0 * (-x - Lu d j) ^ 2) + rexp (-La j 0 * (-x - -Lu d j) ^ 2) -/ congr 2 <;> ring⟩
  obtain ⟨i, hi, k, hk, l, l0, l1, q⟩ := one_d d y hm hy
  --> i : ℕ;  hi : i ≤ mM d;  k : ℕ;  hk : k ≤ mM d;  l : ℝ;  l0 : 0 ≤ l;  l1 : l ≤ 1
  --> q : ∀ (a c : ℝ), 0 ≤ a → c ≤ gM d (mM d) → (d = 2 → gM d 0 ≤ c) → (1 - l) * gLo d i a c + l * gLo d k a c ≤ rexp (-a * (y - c) ^ 2) ∧ rexp (-a * (y - c) ^ 2) ≤ (1 - l) * gHi d i a c + l * gHi d k a c
  have : (1 - l) * ∑ j ∈ range Ln, u j * (Lg e j * Ltb e d i j) + l * ∑ j ∈ range Ln, u j * (Lg e j * Ltb e d k j) ≤ ∑ j ∈ range Ln, u j * (Lg e j * Lph d j x) := by
    rw [mul_sum, mul_sum, ← sum_add_distrib]; refine sum_le_sum fun j hj => ?_
    --> j : ℕ;  hj : j ∈ range Ln
    --> ⊢ (1 - l) * (u j * (Lg e j * Ltb e d i j)) + l * (u j * (Lg e j * Ltb e d k j)) ≤ u j * (Lg e j * Lph d j x)
    obtain ⟨b1, b2⟩ := b j (mem_range.1 hj); rw [abs_le] at b1
    --> b1 : -gM d (mM d) ≤ Lu d j ∧ Lu d j ≤ gM d (mM d);  b2 : d < 2 ∨ gM d 0 ≤ Lu d j
    have q1 (a ha) := q a (Lu d j) ha b1.2 fun e => b2.resolve_left (by omega)
    --> q1 : ∀ (a : ℝ), 0 ≤ a → (1 - l) * gLo d i a (Lu d j) + l * gLo d k a (Lu d j) ≤ rexp (-a * (y - Lu d j) ^ 2) ∧ rexp (-a * (y - Lu d j) ^ 2) ≤ (1 - l) * gHi d i a (Lu d j) + l * gHi d k a (Lu d j)
    have q2 (a ha) := q a (Lv d j) ha (by unfold Lv; split_ifs <;> linarith) fun e => by rw [Lv, if_pos e]; /-> p : ∀ i < mM d + 1, 0 ≤ C + ∑ j ∈ range Ln, u j * (Lg e✝ j * Ltb e✝ d i j);  a : ℝ;  ha : 0 ≤ a;  e : d = 2  ⊢ gM d 0 ≤ Lu d j -/ exact b2.resolve_left (by omega)
    --> q2 : ∀ (a : ℝ), 0 ≤ a → (1 - l) * gLo d i a (Lv d j) + l * gLo d k a (Lv d j) ≤ rexp (-a * (y - Lv d j) ^ 2) ∧ rexp (-a * (y - Lv d j) ^ 2) ≤ (1 - l) * gHi d i a (Lv d j) + l * gHi d k a (Lv d j)
    have : 0 ≤ Lg e j * (Lph d j x - ((1 - l) * Ltb e d i j + l * Ltb e d k j)) := by
      rw [ey]; unfold Ltb Lph; split_ifs with s
      --> s : 0 ≤ Lg e j
      --> ⊢ 0 ≤ Lg e j * (rexp (-La j 0 * (y - Lu d j) ^ 2) + rexp (-La j 0 * (y - Lv d j) ^ 2) - ((1 - l) * (gLo d i (La j 0) (Lu d j) + gLo d i (La j 0) (Lv d j)) + l * (gLo d k (La j 0) (Lu d j) + gLo d k (La j 0) (Lv d j))))
      · exact mul_nonneg s (by linarith [(q1 _ (La_pos j).le).1, (q2 _ (La_pos j).le).1])
      --> s : ¬0 ≤ Lg e j
      --> ⊢ 0 ≤ Lg e j * (rexp (-La j 0 * (y - Lu d j) ^ 2) + rexp (-La j 0 * (y - Lv d j) ^ 2) - ((1 - l) * (gHi d i (Lb j) (Lu d j) + gHi d i (Lb j) (Lv d j)) + l * (gHi d k (Lb j) (Lu d j) + gHi d k (Lb j) (Lv d j))))
      · have n : 0 ≤ Lb j := le_min (La_pos j).le (pz_pos _).le
        have m (t : ℝ) : rexp (-La j 0 * t ^ 2) ≤ rexp (-Lb j * t ^ 2) := by gcongr; /-> ⊢ Lb j ≤ La j 0 -/ exact min_le_left _ _
        exact mul_nonneg_of_nonpos_of_nonpos (not_le.1 s).le (by linarith [(q1 _ n).2, (q2 _ n).2, m (y - Lu d j), m (y - Lv d j)])
    linarith [mul_nonneg (u0 j) this]
  linarith [mul_nonneg (sub_nonneg.2 l1) (p i (by omega)), mul_nonneg l0 (p k (by omega))]
theorem lat_node (h : Lat.Facts) {e i k l} (he : e < 2) (hi : i < mM 0 + 1) (hk : k < mM 1 + 1) (hl : l < mM 2 + 1) : 0 ≤ 2 * Lc0 e + ∑ j ∈ range Ln, Lg e j * Ltb e 0 i j * Ltb e 1 k j * Ltb e 2 l j := by
  have a := lat4 h i hi k hk e he
  --> a : Lln e i k = 0
  simp only [Lln] at a
  --> a : (∑ x ∈ range (mM 2 + 1), if 0 ≤ 2 * Lc0 e + ∑ x ∈ range (Ln - Lct e i k), min (Lg e (Lct e i k + x) * Ltb e 0 i (Lct e i k + x) * Ltb e 1 k (Lct e i k + x)) 0 * Lzm e (Lct e i k + x) + ∑ x_1 ∈ range (Lct e i k), Lg e x_1 * Ltb e 0 i x_1 * Ltb e 1 k x_1 * Ltb e 2 x x_1 then 0 else 1) = 0
  have b := sum_eq_zero_iff.1 a l (mem_range.2 hl); clear a
  --> b : (if 0 ≤ 2 * Lc0 e + ∑ x ∈ range (Ln - Lct e i k), min (Lg e (Lct e i k + x) * Ltb e 0 i (Lct e i k + x) * Ltb e 1 k (Lct e i k + x)) 0 * Lzm e (Lct e i k + x) + ∑ x ∈ range (Lct e i k), Lg e x * Ltb e 0 i x * Ltb e 1 k x * Ltb e 2 l x then 0 else 1) = 0
  have n : Lct e i k ≤ Ln := min_le_right _ _
  split_ifs at b with c
  --> c : 0 ≤ 2 * Lc0 e + ∑ x ∈ range (Ln - Lct e i k), min (Lg e (Lct e i k + x) * Ltb e 0 i (Lct e i k + x) * Ltb e 1 k (Lct e i k + x)) 0 * Lzm e (Lct e i k + x) + ∑ x ∈ range (Lct e i k), Lg e x * Ltb e 0 i x * Ltb e 1 k x * Ltb e 2 l x
  --> b : 0 = 0
  refine c.trans ?_
  --> ⊢ 2 * Lc0 e + ∑ x ∈ range (Ln - Lct e i k), min (Lg e (Lct e i k + x) * Ltb e 0 i (Lct e i k + x) * Ltb e 1 k (Lct e i k + x)) 0 * Lzm e (Lct e i k + x) + ∑ x ∈ range (Lct e i k), Lg e x * Ltb e 0 i x * Ltb e 1 k x * Ltb e 2 l x ≤ …
  conv_rhs => rw [← Nat.add_sub_cancel' n, sum_range_add, ← add_assoc, add_right_comm]
  --> ⊢ … ≤ 2 * Lc0 e + ∑ x ∈ range (Ln - Lct e i k), Lg e (Lct e i k + x) * Ltb e 0 i (Lct e i k + x) * Ltb e 1 k (Lct e i k + x) * Ltb e 2 l (Lct e i k + x) + ∑ x ∈ range (Lct e i k), Lg e x * Ltb e 0 i x * Ltb e 1 k x * Ltb e 2 l x
  refine add_le_add (add_le_add le_rfl (sum_le_sum fun j _ => ?_)) le_rfl
  --> j : ℕ;  x✝ : j ∈ range (Ln - Lct e i k)
  --> ⊢ min (Lg e (Lct e i k + j) * Ltb e 0 i (Lct e i k + j) * Ltb e 1 k (Lct e i k + j)) 0 * Lzm e (Lct e i k + j) ≤ Lg e (Lct e i k + j) * Ltb e 0 i (Lct e i k + j) * Ltb e 1 k (Lct e i k + j) * Ltb e 2 l (Lct e i k + j)
  refine le_trans (mul_le_mul_of_nonpos_left ?_ (min_le_right _ _)) (mul_le_mul_of_nonneg_right (min_le_left _ 0) (Ltb_nn ..))
  --> ⊢ Ltb e 2 l (Lct e i k + j) ≤ Lzm e (Lct e i k + j)
  exact single_le_sum (f := fun l => Ltb e 2 l (Lct e i k + j)) (fun _ _ => Ltb_nn ..) (mem_range.2 hl)
theorem lat_pt (h : Lat.Facts) {e} (he : e < 2) (x y z) : 0 ≤ 2 * Lc0 e + ∑ j ∈ range Ln, Lph 1 j y * Lph 2 j z * (Lg e j * Lph 0 j x) := by
  have n (d j x) : 0 ≤ Lph d j x := by unfold Lph; /-> ⊢ 0 ≤ rexp (-La j 0 * (x - Lu d j) ^ 2) + rexp (-La j 0 * (x - Lv d j) ^ 2) -/ positivity
  refine two_d h e (by norm_num) x _ _ (fun j => mul_nonneg (n ..) (n ..)) fun i hi => ?_
  --> i : ℕ;  hi : i < mM 0 + 1
  --> ⊢ 0 ≤ 2 * Lc0 e + ∑ j ∈ range Ln, Lph 1 j y * Lph 2 j z * (Lg e j * Ltb e 0 i j)
  refine (two_d h e (d := 1) (by norm_num) y (2 * Lc0 e) (fun j => Ltb e 0 i j * Lph 2 j z) (fun j => mul_nonneg (Ltb_nn ..) (n ..)) fun k hk => ?_).trans_eq (congrArg _ (sum_congr rfl fun j _ => by ring))
  --> k : ℕ;  hk : k < mM 1 + 1
  --> ⊢ 0 ≤ 2 * Lc0 e + ∑ j ∈ range Ln, Ltb e 0 i j * Lph 2 j z * (Lg e j * Ltb e 1 k j)
  refine (two_d h e (d := 2) (by norm_num) z (2 * Lc0 e) (fun j => Ltb e 0 i j * Ltb e 1 k j) (fun j => mul_nonneg (Ltb_nn ..) (Ltb_nn ..)) fun l hl => ?_).trans_eq (congrArg _ (sum_congr rfl fun j _ => by ring))
  --> l : ℕ;  hl : l < mM 2 + 1
  --> ⊢ 0 ≤ 2 * Lc0 e + ∑ j ∈ range Ln, Ltb e 0 i j * Ltb e 1 k j * (Lg e j * Ltb e 2 l j)
  exact (lat_node h he hi hk hl).trans_eq (congrArg _ (sum_congr rfl fun j _ => by ring))
theorem lat_rad (h : Lat.Facts) {r : ℝ} (p : 0 < r) : 1 / r ≤ rF r := by
  have m (t) : 0 < mT t := pz_pos _
  have E : 0 < ETA := by norm_num [ETA]
  have M : MINF = 1 / 64 := by norm_num [MINF]
  have s : 0 ≤ ∑ t ∈ range 21, mT t * rexp (-aT t * r ^ 2) := sum_nonneg fun t _ => (mul_pos (m t) (Real.exp_pos _)).le
  by_cases a : r ≤ ETA
  --> a : r ≤ ETA
  · have : 1 / r ≤ ETA * (1 / r ^ 2) := by rw [mul_one_div, div_le_div_iff₀ p (by positivity)]; /-> ⊢ 1 * r ^ 2 ≤ ETA * r -/ nlinarith
    unfold rF; /-> ⊢ 1 / r ≤ ∑ t ∈ range 21, mT t * rexp (-aT t * r ^ 2) + MINF + ETA * (1 / r ^ 2) -/ linarith
  --> a : ¬r ≤ ETA
  by_cases b : 64 ≤ r
  --> b : 64 ≤ r
  · have := one_div_le_one_div_of_le (by norm_num) b
    --> this : 1 / r ≤ 1 / 64
    have : 0 ≤ ETA * (1 / r ^ 2) := by positivity
    unfold rF; linarith
  --> b : ¬64 ≤ r
  obtain ⟨i, hi, u, v⟩ := exists_mesh_cell rG (m := 55460) (x := r) (by norm_num) ⟨by simp [rG]; linarith, by linarith [(lat0 h).1]⟩
  --> i : ℕ;  hi : i < 55460;  u : rG i ≤ r;  v : r ≤ rG (i + 1)
  refine (one_div_le_one_div_of_le (by unfold rG; positivity) u).trans (((lat0 h).2 i hi).trans ?_)
  --> ⊢ rF (rG (i + 1)) ≤ rF r
  unfold rF; simp only [neg_mul]; gcongr with t; /-> t : ℕ;  a✝ : t ∈ range 21  ⊢ 0 ≤ mT t -/ exacts [(m t).le, (aT_pos t).le]
end BB
end
end

-- Module Lu2
section
noncomputable section
namespace BB
open QM Finset Real
open Numerics hiding psd
theorem gradSq_rapid (f : H) : Rapid (gradSq f.fn) := by have := f.trial; /-> this : Trial ↑f -/ fun_prop
theorem kin_grad (f : H) : ∫ x, gradSq f.fn x = 2 * kin f f := by simp only [kin_apply, gradSq, sq]; /-> ⊢ ∫ (x : Space), ∑ x_1, pd (unit x_1) (↑f) x * pd (unit x_1) (↑f) x = 2 * ((∫ (x : Space), ∑ k, pd (unit k) (↑f) x * pd (unit k) (↑f) x) / 2) -/ ring
theorem w_inv2 (R : Space) : Weight fun x : Space => 1 / ‖x - R‖ ^ 2 := by fun_prop
theorem hardyH (f : H) (R : Space) : ∫ x, 1 / ‖x - R‖ ^ 2 * (f x * f x) ≤ 8 * kin f f := by
  obtain ⟨F, a⟩ := f.trial.exists_approximates
  --> F : ℕ → Space → ℝ;  a : Approximates F ↑f
  have t := (a.value.mul a.value).integral_mul (w_inv2 R)
  --> t : Filter.Tendsto (fun n => ∫ (x : Space), 1 / ‖x - R‖ ^ 2 * (F n x * F n x)) Filter.atTop (nhds (∫ (x : Space), 1 / ‖x - R‖ ^ 2 * (↑f x * ↑f x)))
  have u := (a.gradSq.integral_mul (V := fun _ => 1) (by fun_prop)).const_mul 4
  --> u : Filter.Tendsto (fun x => 4 * ∫ (x_1 : Space), 1 * gradSq (F x) x_1) Filter.atTop (nhds (4 * ∫ (x : Space), 1 * gradSq (↑f) x))
  simp only [one_mul, kin_grad] at u
  --> u : Filter.Tendsto (fun x => 4 * ∫ (x_1 : Space), gradSq (F x) x_1) Filter.atTop (nhds (4 * (2 * (kin f) f)))
  have := le_of_tendsto_of_tendsto' t u fun n => by simpa only [sq (F n _)] using hardy (a.test n) R
  --> this : ∫ (x : Space), 1 / ‖x - R‖ ^ 2 * (↑f x * ↑f x) ≤ 4 * (2 * (kin f) f)
  linarith
def IG (a : ℝ) (P : Space) (ρ : Fn) := ∫ x, gs a P x * ρ x
theorem IG_int {a} (h : 0 < a) (P) {ρ : Fn} (r : Rapid ρ) : Integrable fun x => gs a P x * ρ x := by
  have := gs_trial h P; /-> this : Trial (gs a P) -/ fun_prop
theorem ff_rapid (f : H) : Rapid fun x => f x * f x := by fun_prop
theorem poincH {a} (h : 0 < a) (P) (f : H) : a * IG a P (fun x => f x * f x) ≤ IG a P (gradSq f.fn) / 2 + a / sp a * IG a P f.fn ^ 2 := by
  have p := gaussian_poincare h P 1 f.trial
  --> p : (2 * a * ↑1 * ∫ (x : Space), rexp (-a * ‖x - P‖ ^ 2) * ↑f x ^ 2) - ∑ m ∈ shellsBelow 1, 2 * a * (↑1 - ↑(m 0) - ↑(m 1) - ↑(m 2)) * (∫ (x : Space), oscillatorState (fun x => a) P m x * rexp (-(a / 2) * ‖x - P‖ ^ 2) * ↑f x) ^ 2 ≤ ∫ (x : Space), rexp (-a * ‖x - P‖ ^ 2) * gradSq (↑f) x
  have s : shellsBelow 1 = {0} := by
    ext m; rw [mem_shellsBelow, mem_singleton, funext_iff]; simp [Fin.forall_fin_succ]; /-> m : Fin 3 → ℕ  ⊢ (m 0 = 0 ∧ m 1 = 0) ∧ m 2 = 0 ↔ m 0 = 0 ∧ m 1 = 0 ∧ m 2 = 0 -/ omega
  have e (x) : oscillatorState (fun _ => a) P 0 x * rexp (-(a / 2) * ‖x - P‖ ^ 2) * f x = √(√(a / π)) ^ 3 * (gs a P x * f x) := by
    have : gs a P x = rexp (-(a / 2) * (x 0 - P 0) ^ 2) * rexp (-(a / 2) * (x 1 - P 1) ^ 2) * rexp (-(a / 2) * (x 2 - P 2) ^ 2) * rexp (-(a / 2) * ‖x - P‖ ^ 2) := by
      simp only [gs, ← Real.exp_add, nsq, PiLp.sub_apply]; congr 1; /-> ⊢ -a * ((x.ofLp 0 - P.ofLp 0) ^ 2 + (x.ofLp 1 - P.ofLp 1) ^ 2 + (x.ofLp 2 - P.ofLp 2) ^ 2) = -(a / 2) * (x.ofLp 0 - P.ofLp 0) ^ 2 + -(a / 2) * (x.ofLp 1 - P.ofLp 1) ^ 2 + -(a / 2) * (x.ofLp 2 - P.ofLp 2) ^ 2 + -(a / 2) * ((x.ofLp 0 - P.ofLp 0) ^ 2 + (x.ofLp 1 - P.ofLp 1) ^ 2 + (x.ofLp 2 - P.ofLp 2) ^ 2) -/ ring
    rw [this]; simp only [oscillatorState, oscillatorMode, Fin.prod_univ_three, Pi.zero_apply, Nat.factorial_zero, Nat.cast_one, div_one, Polynomial.hermite_zero, map_one]; ring
  --> e : ∀ (x : Space), oscillatorState (fun x => a) P 0 x * rexp (-(a / 2) * ‖x - P‖ ^ 2) * ↑f x = √√(a / π) ^ 3 * (gs a P x * ↑f x)
  have q : (√(√(a / π)) ^ 3) ^ 2 = (sp a)⁻¹ := by rw [← pow_right_comm, Real.sq_sqrt (Real.sqrt_nonneg _), sp, ← inv_pow, ← Real.sqrt_inv, inv_div]
  rw [s, sum_singleton] at p; simp only [e] at p
  --> p : … - 2 * a * (↑1 - ↑(0 0) - ↑(0 1) - ↑(0 2)) * (∫ (x : Space), √√(a / π) ^ 3 * (gs a P x * ↑f x)) ^ 2 ≤ …
  rw [integral_const_mul, mul_pow, q] at p
  --> p : … - … * ((sp a)⁻¹ * (∫ (a_1 : Space), gs a P a_1 * ↑f a_1) ^ 2) ≤ …
  simp only [IG, gs, ← sq, Pi.zero_apply, Nat.cast_one, Nat.cast_zero] at p ⊢
  --> p : (2 * a * 1 * …) - 2 * a * (1 - 0 - 0 - 0) * ((sp a)⁻¹ * (∫ (a_1 : Space), rexp (-a * ‖a_1 - P‖ ^ 2) * ↑f a_1) ^ 2) ≤ …
  --> ⊢ a * ∫ (x : Space), rexp (-a * ‖x - P‖ ^ 2) * ↑f x ^ 2 ≤ (∫ (x : Space), rexp (-a * ‖x - P‖ ^ 2) * gradSq (↑f) x) / 2 + a / sp a * (∫ (x : Space), rexp (-a * ‖x - P‖ ^ 2) * ↑f x) ^ 2
  rw [div_eq_mul_inv a]; /-> ⊢ … ≤ … + a * (sp a)⁻¹ * … -/ linarith
def IW (g : Ga) (ρ : Fn) := ∑ k ∈ range 4, IG g.a (im k g).c ρ
theorem IW_nn (g) {ρ : Fn} (p : ∀ x, 0 ≤ ρ x) : 0 ≤ IW g ρ := sum_nonneg fun _ _ => integral_nonneg fun x => mul_nonneg (Real.exp_pos _).le (p x)
theorem lat_int (h : Lat.Facts) {e} (he : e < 2) {ρ : Fn} (r : Rapid ρ) (p : ∀ x, 0 ≤ ρ x) : 0 ≤ Lc0 e * (∫ x, ρ x) + ∑ j ∈ range Ln, Lg e j * IW (LO.g j 0) ρ := by
  have i (j k) := IG_int (LO.g j 0).pos (im k (LO.g j 0)).c r
  --> i : ∀ (j k : ℕ), Integrable (fun x => gs (LO.g j 0).a (im k (LO.g j 0)).c x * ρ x) volume
  have i2 (j) := (integrable_finsetSum (range 4) fun k _ => i j k).const_mul (Lg e j)
  --> i2 : ∀ (j : ℕ), Integrable (fun x => Lg e j * ∑ i ∈ range 4, gs (LO.g j 0).a (im i (LO.g j 0)).c x * ρ x) volume
  have i3 : Integrable fun x => Lc0 e * ρ x := by fun_prop
  have : 0 ≤ ∫ x, (Lc0 e * ρ x + ∑ j ∈ range Ln, Lg e j * ∑ k ∈ range 4, gs (LO.g j 0).a (im k (LO.g j 0)).c x * ρ x) := by
    refine integral_nonneg fun x => (mul_nonneg (lat_pt h he (x 0) (x 1) (x 2)) (div_nonneg (p x) zero_le_two)).trans_eq ?_
    --> x : Space
    --> ⊢ (2 * Lc0 e + ∑ j ∈ range Ln, Lph 1 j (x.ofLp 1) * Lph 2 j (x.ofLp 2) * (Lg e j * Lph 0 j (x.ofLp 0))) * (ρ x / 2) = …
    rw [add_mul, sum_mul]; congr 1; /-> ⊢ 2 * Lc0 e * (ρ x / 2) = Lc0 e * ρ x -/ ring
    --> ⊢ ∑ i ∈ range Ln, Lph 1 i (x.ofLp 1) * Lph 2 i (x.ofLp 2) * (Lg e i * Lph 0 i (x.ofLp 0)) * (ρ x / 2) = …
    refine sum_congr rfl fun j _ => ?_
    --> j : ℕ;  x✝ : j ∈ range Ln
    --> ⊢ Lph 1 j (x.ofLp 1) * Lph 2 j (x.ofLp 2) * (Lg e j * Lph 0 j (x.ofLp 0)) * (ρ x / 2) = …
    have g (a) (g : Ga) : gs a g.c x = rexp (-a * (x 0 - g.x) ^ 2) * rexp (-a * (x 1 - g.y) ^ 2) * rexp (-a * (x 2 - g.z) ^ 2) := by
      simp only [gs, ← Real.exp_add, nsq]; congr 1; simp [Ga.c]; /-> ⊢ -(a * ((x.ofLp 0 - g.x) ^ 2 + (x.ofLp 1 - g.y) ^ 2 + (x.ofLp 2 - g.z) ^ 2)) = -(a * (x.ofLp 0 - g.x) ^ 2) + -(a * (x.ofLp 1 - g.y) ^ 2) + -(a * (x.ofLp 2 - g.z) ^ 2) -/ ring
    simp only [g, s4]; norm_num [im, sx_eq, LO, Orb.one, Lph, Lu, Lv]; ring
  rw [integral_add i3 (integrable_finsetSum _ fun j _ => i2 j), integral_finsetSum _ fun j _ => i2 j, integral_const_mul] at this
  --> this : 0 ≤ (Lc0 e * ∫ (a : Space), ρ a) + ∑ i ∈ range Ln, ∫ (a : Space), Lg e i * ∑ i_1 ∈ range 4, gs (LO.g i 0).a (im i_1 (LO.g i 0)).c a * ρ a
  refine this.trans_eq (congrArg _ (sum_congr rfl fun j _ => ?_))
  --> j : ℕ;  x✝ : j ∈ range Ln
  --> ⊢ ∫ (a : Space), Lg e j * ∑ i ∈ range 4, gs (LO.g j 0).a (im i (LO.g j 0)).c a * ρ a = Lg e j * IW (LO.g j 0) ρ
  rw [integral_const_mul, integral_finsetSum _ fun k _ => i j k]; /-> ⊢ Lg e j * ∑ i ∈ range 4, ∫ (a : Space), gs (LO.g j 0).a (im i (LO.g j 0)).c a * ρ a = Lg e j * IW (LO.g j 0) ρ -/ rfl
theorem LO_sp (s o) : LO.sp s o = sap s (LO.g o 0) := sum_range_one _
theorem ov_sap (f : H) (s g) : ov f (sap s g) = g.w * ∑ k ∈ range 4, ch s k * IG g.a (im k g).c f.fn := by
  rw [sap, lc_map, mul_sum]; refine sum_congr rfl fun k _ => ?_
  --> k : ℕ;  x✝ : k ∈ range 4  ⊢ ch s k * (ov f) (im k g).h = g.w * (ch s k * IG g.a (im k g).c ↑f)
  rw [ov_apply, mul_left_comm, IG, ← integral_const_mul g.w]; congr 2; ext x; rw [Ga.h_apply]; simp only [im]; /-> x : Space  ⊢ ↑f x * (g.w * gs g.a { w := g.w, a := g.a, x := sx k * g.x, y := sx (k / 2) * g.y, z := g.z, pos := ⋯ }.c x) = g.w * (gs g.a { w := g.w, a := g.a, x := sx k * g.x, y := sx (k / 2) * g.y, z := g.z, pos := ⋯ }.c x * ↑f x) -/ ring
theorem lat_orb (f : H) {j} (c : 0 ≤ Lc j) : Lc j * La j 0 * IW (LO.g j 0) (fun x => f x * f x) ≤ Lc j * IW (LO.g j 0) (gradSq f.fn) / 2 + ∑ s ∈ range 4, ov f (LO.sp s j) ^ 2 := by
  have a := La_pos j
  --> a : 0 < La j 0
  have w : (LO.g j 0).w ^ 2 = Lc j * La j 0 / sp (La j 0) / 4 := Real.sq_sqrt (by unfold sp; /-> ⊢ 0 ≤ Lc j * La j 0 / √(π / La j 0) ^ 3 / 4 -/ positivity)
  have e : (LO.g j 0).a = La j 0 := rfl
  have p (k) := mul_le_mul_of_nonneg_left (poincH a (im k (LO.g j 0)).c f) c
  --> p : ∀ (k : ℕ), Lc j * (La j 0 * IG (La j 0) (im k (LO.g j 0)).c fun x => ↑f x * ↑f x) ≤ Lc j * (IG (La j 0) (im k (LO.g j 0)).c (gradSq ↑f) / 2 + La j 0 / sp (La j 0) * IG (La j 0) (im k (LO.g j 0)).c ↑f ^ 2)
  simp only [LO_sp, ov_sap, mul_pow, w, IW, e, s4]; norm_num [ch, sx_eq]
  linear_combination p 0 + p 1 + p 2 + p 3
theorem lat_ls (h : Lat.Facts) (f : H) : ∑ j ∈ range Ln, ∑ s ∈ range 4, ov f (LO.sp s j) ^ 2 ≤ dot nL (an ov LO.f f) (an ov LO.f f) := by
  rw [sum_comm, dot_apply]; refine sum_le_sum fun s hs => ?_
  --> s : ℕ;  hs : s ∈ range 4
  --> ⊢ ∑ x ∈ range Ln, (ov f) (LO.sp s x) ^ 2 ≤ ∑ i ∈ range (nL s), an ov LO.f f s i * an ov LO.f f s i
  rw [mem_range] at hs; simp only [an, ← sq, Orb.f]
  --> hs : s < 4
  --> ⊢ ∑ x ∈ range Ln, (ov f) (LO.sp s x) ^ 2 ≤ ∑ i ∈ range (nL s), (ov f) (LO.sp s (LO.ls s i)) ^ 2
  refine le_trans ?_ (sum_image_le_of_nonneg (f := fun j => ov f (LO.sp s j) ^ 2) (g := Lls s) (s := range (nL s)) fun _ _ => sq_nonneg _)
  --> ⊢ ∑ x ∈ range Ln, (ov f) (LO.sp s x) ^ 2 ≤ ∑ u ∈ image (Lls s) (range (nL s)), (ov f) (LO.sp s u) ^ 2
  rw [← sum_filter_ne_zero]; refine sum_le_sum_of_subset_of_nonneg (fun o ho => ?_) fun _ _ _ => sq_nonneg _
  --> o : ℕ;  ho : o ∈ {x ∈ range Ln | (ov f) (LO.sp s x) ^ 2 ≠ 0}  ⊢ o ∈ image (Lls s) (range (nL s))
  rw [mem_filter, mem_range] at ho
  --> ho : o < Ln ∧ (ov f) (LO.sp s o) ^ 2 ≠ 0
  rcases lat3 h s hs o ho.1 with a | a
  --> a : Liv s o < nL s ∧ Lls s (Liv s o) = o
  · exact mem_image.2 ⟨_, mem_range.2 a.1, a.2⟩
  --> a : Lc o = 0 ∨ s % 2 = 1 ∧ Lx o 0 = 0 ∨ s / 2 = 1 ∧ Ly o 0 = 0
  refine (ho.2 ?_).elim; rw [LO_sp, ov_sap, sq_eq_zero_iff, mul_eq_zero]
  --> ⊢ (LO.g o 0).w = 0 ∨ ∑ k ∈ range 4, ch s k * IG (LO.g o 0).a (im k (LO.g o 0)).c ↑f = 0
  rcases a with a | ⟨a, b⟩ | ⟨a, b⟩
  --> a : Lc o = 0
  · left; /-> ⊢ (LO.g o 0).w = 0 -/ simp [LO, Orb.one, Lw, a]
  --> a : s % 2 = 1;  b : Lx o 0 = 0
  all_goals right; interval_cases s <;> first | omega | (simp only [s4]; norm_num [ch, sx_eq, im, Ga.c, LO, Orb.one, b])
def PG (f : H) (A t : ℕ) := (IG (aT t) (nC 1 A) (fun x => f x * f x) + IG (aT t) (nC (-1) A) fun x => f x * f x) / 2
theorem lat_pv (h : Lat.Facts) (f : H) (A) : PV A f f ≤ ∑ t ∈ range 21, mT t * PG f A t + (MINF * ov f f + 8 * ETA * kin f f) := by
  have p (C) : pot (fun x => 1 / ‖x - C‖) f f ≤ ∑ t ∈ range 21, mT t * IG (aT t) C (fun x => f x * f x) + MINF * ov f f + ETA * (8 * kin f f) := by
    have i (t) := (IG_int (aT_pos t) C (ff_rapid f)).const_mul (mT t)
    --> i : ∀ (t : ℕ), Integrable (fun x => mT t * (gs (aT t) C x * (↑f x * ↑f x))) volume
    have i1 := integrable_finsetSum (range 21) fun t _ => i t
    --> i1 : Integrable (fun a => ∑ i ∈ range 21, mT i * (gs (aT i) C a * (↑f a * ↑f a))) volume
    have i2 : Integrable fun x => MINF * (f x * f x) := by fun_prop
    have i3 := (wI (w_inv2 C) f f).const_mul ETA
    --> i3 : Integrable (fun x => ETA * (1 / ‖x - C‖ ^ 2 * (↑f x * ↑f x))) volume
    rw [pot_apply (rad_inv.w1 C)]
    --> ⊢ ∫ (x : Space), 1 / ‖x - C‖ * (↑f x * ↑f x) ≤ …
    refine (integral_mono_ae (wI (rad_inv.w1 C) f f) ((i1.add i2).add i3) ?_).trans ?_
    --> ⊢ (fun x => 1 / ‖x - C‖ * (↑f x * ↑f x)) ≤ᵐ[volume] ((fun a => ∑ i ∈ range 21, mT i * (gs (aT i) C a * (↑f a * ↑f a))) + fun x => MINF * (↑f x * ↑f x)) + fun x => ETA * (1 / ‖x - C‖ ^ 2 * (↑f x * ↑f x))
    · filter_upwards [Measure.ae_ne volume C] with x hx
      --> x : Space;  hx : x ≠ C  ⊢ 1 / ‖x - C‖ * (↑f x * ↑f x) ≤ (… + …) x
      refine (mul_le_mul_of_nonneg_right (lat_rad h (norm_sub_pos_iff.2 hx)) (mul_self_nonneg _)).trans_eq ?_
      --> ⊢ rF ‖x - C‖ * (↑f x * ↑f x) = …
      simp only [rF, add_mul, sum_mul, Pi.add_apply, gs, mul_assoc]
    --> ⊢ ∫ (x : Space), (((fun a => ∑ i ∈ range 21, mT i * (gs (aT i) C a * (↑f a * ↑f a))) + fun x => MINF * (↑f x * ↑f x)) + fun x => ETA * (1 / ‖x - C‖ ^ 2 * (↑f x * ↑f x))) x ≤ …
    rw [integral_add' (i1.add i2) i3, integral_add' i1 i2, integral_finsetSum _ fun t _ => i t]
    --> ⊢ ((∑ i ∈ range 21, ∫ (a : Space), …) + ∫ (a : Space), MINF * (↑f a * ↑f a)) + ∫ (a : Space), ETA * (1 / ‖a - C‖ ^ 2 * (↑f a * ↑f a)) ≤ …
    simp only [integral_const_mul, ov_apply, IG]
    --> ⊢ ((∑ x ∈ range 21, mT x * ∫ (a : Space), gs (aT x) C a * (↑f a * ↑f a)) + MINF * ∫ (a : Space), ↑f a * ↑f a) + ETA * ∫ (a : Space), 1 / ‖a - C‖ ^ 2 * (↑f a * ↑f a) ≤ ((∑ t ∈ range 21, mT t * ∫ (x : Space), gs (aT t) C x * (↑f x * ↑f x)) + MINF * ∫ (a : Space), ↑f a * ↑f a) + ETA * (8 * (kin f) f)
    exact add_le_add le_rfl (mul_le_mul_of_nonneg_left (hardyH f C) (by norm_num [ETA]))
  simp only [PV, PK_apply, PG, ← mul_div_assoc, ← sum_div, mul_add, sum_add_distrib]; /-> ⊢ (((pot fun x => 1 / ‖x - nC 1 A‖) f) f + 1 * ((pot fun x => 1 / ‖x - nC (-1) A‖) f) f) / 2 ≤ ((∑ x ∈ range 21, mT x * IG (aT x) (nC 1 A) fun x => ↑f x * ↑f x) + ∑ x ∈ range 21, mT x * IG (aT x) (nC (-1) A) fun x => ↑f x * ↑f x) / 2 + … -/ linarith [p (nC 1 A), p (nC (-1) A)]
theorem lat_vv (f : H) : VV f f = ∑ A ∈ range 5, ∑ t ∈ range 21, qN A * kk t * PG f A t := by
  have e : En 12 3 (fun _ => 4) (· / 4) (· % 4) fun A t => 4 * A + t := ⟨fun p _ => by dsimp only; omega, fun s _ i _ => by dsimp only at *; omega⟩
  --> e : En 12 3 (fun x => 4) (fun x => x / 4) (fun x => x % 4) fun A t => 4 * A + t
  have a (A) : ∑ t ∈ range 21, qN A * kk t * PG f A t = ∑ t ∈ range 4, qN A * kk t * PG f A t :=
    (sum_subset (range_mono (by norm_num)) fun t _ h => by rw [mem_range] at h; simp [kk, h]).symm
  simp only [a]
  --> ⊢ (VV f) f = ∑ x ∈ range 5, ∑ t ∈ range 4, qN x * kk t * PG f x t
  rw [← sum_subset (range_mono (show 3 ≤ 5 by norm_num)) (fun A _ h => by
    --> A : ℕ;  x✝ : A ∈ range 5;  h : A ∉ range 3  ⊢ ∑ t ∈ range 4, qN A * kk t * PG f A t = 0
    rw [mem_range] at h; have : qN A = 0 := by unfold qN; /-> h : ¬A < 3  ⊢ (if A = 0 then 9 else if A = 1 then 4 else if A = 2 then 6.0 else 0) = 0 -/ split_ifs <;> first | omega | simp
    --> h : ¬A < 3
    simp [this]), ← e.sum fun A t => qN A * kk t * PG f A t, VV, PW_apply, vH, map_sum]
  --> ⊢ ∑ x ∈ range 12, (ov ((hmul f) f)) (vG x).h = ∑ p ∈ range 12, qN (p / 4) * kk (p % 4) * PG f (p / 4) (p % 4)
  refine sum_congr rfl fun e he => ?_
  --> e : ℕ;  he : e ∈ range 12
  --> ⊢ (ov ((hmul f) f)) (vG e).h = qN (e / 4) * kk (e % 4) * PG f (e / 4) (e % 4)
  have : e / 4 ≠ 4 := by have := mem_range.1 he; /-> this : e < 12 -/ omega
  simp only [PG, nC, yN, if_neg this, mul_zero, add_self_div_two, IG, ov_apply, ← integral_const_mul, hmul_apply, Ga.h_apply, vG, vw, va, vz, Ga.c]
  --> ⊢ ∫ (x : Space), ↑f x * ↑f x * (qN (e / 4) * kk (e % 4) * gs (aT (e % 4)) !₂[0, 0, zN (e / 4)] x) = ∫ (a : Space), qN (e / 4) * kk (e % 4) * (gs (aT (e % 4)) !₂[0, 0, zN (e / 4)] a * (↑f a * ↑f a))
  congr 1; ext x; /-> x : Space  ⊢ … = qN (e / 4) * kk (e % 4) * (gs (aT (e % 4)) !₂[0, 0, zN (e / 4)] x * (↑f x * ↑f x)) -/ ring
theorem lat (h : Lat.Facts) (f : H) : ∑ A ∈ range 5, cU A * PV A f f - VV f f + (MU0 + EV) * ov f f ≤ TH * kin f f + dot nL (an ov LO.f f) (an ov LO.f f) := by
  have g0 (x) : 0 ≤ gradSq f.fn x := sum_nonneg fun _ _ => sq_nonneg _
  have a := lat_int h (e := 0) (by norm_num) (gradSq_rapid f) g0
  --> a : 0 ≤ (Lc0 0 * ∫ (x : Space), gradSq (↑f) x) + ∑ j ∈ range Ln, Lg 0 j * IW (LO.g j 0) (gradSq ↑f)
  have b := lat_int h (e := 1) (by norm_num) (ff_rapid f) fun x => mul_self_nonneg _
  --> b : 0 ≤ (Lc0 1 * ∫ (x : Space), ↑f x * ↑f x) + ∑ j ∈ range Ln, Lg 1 j * IW (LO.g j 0) fun x => ↑f x * ↑f x
  rw [kin_grad, Lc0, if_pos rfl] at a; rw [← ov_apply, Lc0, if_neg one_ne_zero] at b
  --> a : 0 ≤ (TH - 8 * ETA * ∑ A ∈ range 5, cU A) * (2 * (kin f) f) + …
  --> b : 0 ≤ (-MU0 - EV - MINF * ∑ A ∈ range 5, cU A) * (ov f) f + …
  have c : (∑ j ∈ range Ln, Lg 0 j * IW (LO.g j 0) (gradSq f.fn)) / 2 + ∑ j ∈ range Ln, Lg 1 j * IW (LO.g j 0) (fun x => f x * f x) ≤
      ∑ j ∈ range Ln, Lg0 j * IW (LO.g j 0) (fun x => f x * f x) + ∑ j ∈ range Ln, ∑ s ∈ range 4, ov f (LO.sp s j) ^ 2 := by
    rw [sum_div, ← sum_add_distrib, ← sum_add_distrib]; refine sum_le_sum fun j hj => ?_
    --> j : ℕ;  hj : j ∈ range Ln
    --> ⊢ (Lg 0 j * IW (LO.g j 0) (gradSq ↑f) / 2 + …) ≤ (Lg0 j * IW (LO.g j 0) fun x => ↑f x * ↑f x) + …
    obtain ⟨u, v, w⟩ := (lat2 h).2 j (mem_range.1 hj)
    --> u : 0 ≤ Lc j;  v : Lg 0 j ≤ -Lc j;  w : Lg 1 j ≤ Lc j * La j 0 + Lg0 j
    linarith [lat_orb f u, mul_le_mul_of_nonneg_right v (IW_nn (LO.g j 0) g0), mul_le_mul_of_nonneg_right w (IW_nn (LO.g j 0) (ρ := fun x => f x * f x) fun x => mul_self_nonneg _)]
  have e : En 105 5 (fun _ => 21) (· / 21) (· % 21) fun A t => 21 * A + t := ⟨fun p _ => by dsimp only; omega, fun s _ i _ => by dsimp only at *; /-> s : ℕ;  x✝¹ : s < 5;  i : ℕ;  x✝ : i < 21  ⊢ 21 * s + i < 105 ∧ (21 * s + i) / 21 = s ∧ (21 * s + i) % 21 = i -/ omega⟩
  --> e : En 105 5 (fun x => 21) (fun x => x / 21) (fun x => x % 21) fun A t => 21 * A + t
  have d : ∑ j ∈ range Ln, Lg0 j * IW (LO.g j 0) (fun x => f x * f x) = VV f f - ∑ A ∈ range 5, cU A * ∑ t ∈ range 21, mT t * PG f A t := by
    simp only [lat_vv, mul_sum, ← sum_sub_distrib]
    --> ⊢ … = ∑ x ∈ range 5, ∑ x_1 ∈ range 21, (qN x * kk x_1 * PG f x x_1 - cU x * (mT x_1 * PG f x x_1))
    rw [← e.sum fun A t => qN A * kk t * PG f A t - cU A * (mT t * PG f A t), ← sum_subset (range_mono (lat2 h).1) fun j _ h => by rw [mem_range] at h; /-> j : ℕ;  x✝ : j ∈ range Ln;  h : ¬j < 105  ⊢ (Lg0 j * IW (LO.g j 0) fun x => ↑f x * ↑f x) = 0 -/ simp [Lg0, h]]
    --> ⊢ (∑ x ∈ range 105, Lg0 x * IW (LO.g x 0) fun x => ↑f x * ↑f x) = ∑ p ∈ range 105, (qN (p / 21) * kk (p % 21) * PG f (p / 21) (p % 21) - cU (p / 21) * (mT (p % 21) * PG f (p / 21) (p % 21)))
    refine sum_congr rfl fun j hj => ?_; rw [mem_range] at hj
    --> j : ℕ;  hj : j < 105
    --> ⊢ (Lg0 j * IW (LO.g j 0) fun x => ↑f x * ↑f x) = qN (j / 21) * kk (j % 21) * PG f (j / 21) (j % 21) - cU (j / 21) * (mT (j % 21) * PG f (j / 21) (j % 21))
    simp only [Lg0, IW, s4, LO, Orb.one, im, Ga.c, La, Lx, Ly, Lz, if_pos hj, PG, nC, aT]; norm_num [sx_eq]; ring
  have p := sum_le_sum fun A (_ : A ∈ range 5) => mul_le_mul_of_nonneg_left (lat_pv h f A) (a := cU A) (mul_pos (cN_pos A) (add_pos one_pos (eN_pos A))).le
  --> p : ∑ i ∈ range 5, cU i * ((PV i) f) f ≤ ∑ i ∈ range 5, cU i * (∑ t ∈ range 21, mT t * PG f i t + (MINF * (ov f) f + 8 * ETA * (kin f) f))
  simp only [mul_add, sum_add_distrib, ← sum_mul] at p
  --> p : ∑ i ∈ range 5, cU i * ((PV i) f) f ≤ ∑ x ∈ range 5, cU x * ∑ t ∈ range 21, mT t * PG f x t + ((∑ i ∈ range 5, cU i) * (MINF * (ov f) f) + (∑ i ∈ range 5, cU i) * (8 * ETA * (kin f) f))
  linarith [lat_ls h f]
end BB
end
end

-- Module Jd
section
noncomputable section
namespace BB
open QM Finset Real Filter Topology
open Numerics hiding psd
theorem boys_le (n) {s : ℝ} (h : 0 ≤ s) : boys n s ≤ 1 :=
  (boys_antitone n h).trans (by rw [boys_at_zero]; exact div_le_one_of_le₀ (by simp) (by positivity))
def bF (n : ℕ) (a : ℝ) (P x : Space) := boys n (a * ‖x - P‖ ^ 2)
theorem bF_temp (n) {a} (h : 0 < a) (P) : Tempered (bF n a P) := by
  have L : LipschitzWith 1 fun s => boys n |s| := LipschitzWith.mk_one fun x y => by
    --> x y : ℝ  ⊢ dist (boys n |x|) (boys n |y|) ≤ dist x y
    have := (convex_Ici (0 : ℝ)).norm_image_sub_le_of_norm_hasDerivWithin_le (C := 1) (fun s _ => (Mesh.hasDerivAt_boys n s).hasDerivWithinAt)
      (fun s hs => by rw [norm_neg, Real.norm_of_nonneg (boys_nonneg _ _)]; exact boys_le _ hs) (abs_nonneg y) (abs_nonneg x)
    --> this : ‖boys n |x| - boys n |y|‖ ≤ 1 * ‖|x| - |y|‖
    rw [one_mul] at this; /-> this : ‖boys n |x| - boys n |y|‖ ≤ ‖|x| - |y|‖ -/ exact this.trans (abs_abs_sub_abs_le x y)
  convert (Tempered.of_lipschitz L).comp (A := fun x : Space => a * ‖x - P‖ ^ 2) (by fun_prop) using 2 with x
  --> x : Space  ⊢ bF n a P x = boys n |a * ‖x - P‖ ^ 2|
  rw [abs_of_nonneg (by positivity), bF]
theorem q_diff (a) (P : Space) : Differentiable ℝ fun x => a * ‖x - P‖ ^ 2 :=
  (((differentiable_id (𝕜 := ℝ)).sub_const P).norm_sq ℝ).const_mul a
theorem bF_diff (n a P) : Differentiable ℝ (bF n a P) := fun x =>
  (Mesh.hasDerivAt_boys n _).differentiableAt.comp x (q_diff a P x)
theorem pd_bF (n a P k x) : pd (unit k) (bF n a P) x = -2 * a * (x k - P k) * bF (n + 1) a P x := by
  unfold bF
  --> ⊢ pd (unit k) (fun x => boys n (a * ‖x - P‖ ^ 2)) x = -2 * a * (x.ofLp k - P.ofLp k) * boys (n + 1) (a * ‖x - P‖ ^ 2)
  rw [pd_comp (f := fun x => a * ‖x - P‖ ^ 2) (Mesh.hasDerivAt_boys n _) (q_diff a P x), pd_const_mul, pd_norm_sq]; /-> ⊢ -boys (n + 1) (a * ‖x - P‖ ^ 2) * (a * (2 * (x.ofLp k - P.ofLp k))) = … -/ ring
structure Pot (y : H) (U : Fn) : Prop where
  t : Tempered U
  d : Differentiable ℝ U
  b : ∃ C, ∀ x, |U x| * ‖x‖ ≤ C
  k : ∀ φ : H, ∫ x, ∑ k, pd (unit k) U x * pd (unit k) φ.fn x = 2 * ov y φ
  j : ∀ φ : H, ∫ x, U x * φ x = JJ y φ
theorem pot_ga (g : Ga) : Pot g.h fun x => g.w / g.a * bF 0 g.a g.c x := by
  have a0 := g.pos
  --> a0 : 0 < g.a
  have T (n) := bF_temp n a0 g.c
  --> T : ∀ (n : ℕ), Tempered (bF n g.a g.c)
  refine ⟨(Tempered.const _).mul (T 0), fun _ => (bF_diff ..).const_mul _, ⟨|g.w / g.a| * (√π / (2 * √g.a) + ‖g.c‖), fun x => ?_⟩, fun φ => ?_, fun φ => ?_⟩
  --> x : Space  ⊢ |g.w / g.a * bF 0 g.a g.c x| * ‖x‖ ≤ |g.w / g.a| * (√π / (2 * √g.a) + ‖g.c‖)
  · rw [abs_mul, mul_assoc, bF, abs_of_nonneg (boys_nonneg ..)]; gcongr
    --> ⊢ boys 0 (g.a * ‖x - g.c‖ ^ 2) * ‖x‖ ≤ √π / (2 * √g.a) + ‖g.c‖
    have h1 := boys_le 0 (s := g.a * ‖x - g.c‖ ^ 2) (by positivity)
    --> h1 : boys 0 (g.a * ‖x - g.c‖ ^ 2) ≤ 1
    have h0 := boys_nonneg 0 (g.a * ‖x - g.c‖ ^ 2)
    --> h0 : 0 ≤ boys 0 (g.a * ‖x - g.c‖ ^ 2)
    have h2 : boys 0 (g.a * ‖x - g.c‖ ^ 2) * ‖x - g.c‖ ≤ √π / (2 * √g.a) := by
      rcases (norm_nonneg (x - g.c)).eq_or_lt with h | h; /-> h : 0 = ‖x - g.c‖ -/ · rw [← h, mul_zero]; /-> ⊢ 0 ≤ √π / (2 * √g.a) -/ positivity
      --> h : 0 < ‖x - g.c‖
      have := softCoulomb_le (√g.a) h
      --> this : softCoulomb √g.a ‖x - g.c‖ ≤ 1 / ‖x - g.c‖
      rw [softCoulomb_eq_boys, Real.sq_sqrt a0.le] at this
      --> this : 2 * √g.a / √π * boys 0 (g.a * ‖x - g.c‖ ^ 2) ≤ 1 / ‖x - g.c‖
      have s := Real.sqrt_pos.2 a0
      --> s : 0 < √g.a
      field_simp at this ⊢; /-> this : 2 * √g.a * ‖x - g.c‖ * boys 0 (g.a * ‖x - g.c‖ ^ 2) ≤ √π  ⊢ 2 * √g.a * ‖x - g.c‖ * boys 0 (g.a * ‖x - g.c‖ ^ 2) ≤ √π -/ linarith
    nlinarith [norm_le_insert' x g.c, norm_nonneg g.c]
  --> φ : H
  --> ⊢ ∫ (x : Space), ∑ k, pd (unit k) (fun x => g.w / g.a * bF 0 g.a g.c x) x * pd (unit k) (↑φ) x = 2 * (ov g.h) φ
  · have e (k : Fin 3) : ∫ x, pd (unit k) (fun x => g.w / g.a * bF 0 g.a g.c x) x * pd (unit k) φ.fn x =
        ∫ x, 2 * g.w * (bF 1 g.a g.c x - 2 * g.a * (x k - g.c k) ^ 2 * bF 2 g.a g.c x) * φ x := by
      have := by_parts (f := fun x => -2 * g.w * ((x k - g.c k) * bF 1 g.a g.c x)) ((Tempered.const _).mul (Tempered.mul (by fun_prop) (T 1))) φ.trial (unit k)
      --> this : ∫ (x : Space), -2 * g.w * ((x.ofLp k - g.c.ofLp k) * bF 1 g.a g.c x) * pd (unit k) (↑φ) x = -∫ (x : Space), pd (unit k) (fun x => -2 * g.w * ((x.ofLp k - g.c.ofLp k) * bF 1 g.a g.c x)) x * ↑φ x
      have p (x) : pd (unit k) (fun x : Space => x k - g.c k) x = 1 := pd_of_line (by fun_prop) (by
          --> x : Space  ⊢ HasDerivAt (fun t => (x + t • unit k).ofLp k - g.c.ofLp k) 1 0
          convert! ((hasDerivAt_id' (0 : ℝ)).const_add (x k)).sub_const (g.c k) using 1 <;> simp [unit])
      rw [← integral_neg] at this; convert this using 2 <;> funext x
      --> this : … = ∫ (a : Space), -(pd (unit k) … a * ↑φ a);  x : Space
      --> ⊢ … = -2 * g.w * ((x.ofLp k - g.c.ofLp k) * bF 1 g.a g.c x) * pd (unit k) (↑φ) x
      · rw [pd_const_mul, pd_bF]; /-> ⊢ g.w / g.a * (-2 * g.a * (x.ofLp k - g.c.ofLp k) * bF (0 + 1) g.a g.c x) * pd (unit k) (↑φ) x = … -/ field_simp
      --> this : … = ∫ (a : Space), -(pd (unit k) … a * ↑φ a);  x : Space
      --> ⊢ … = -(pd (unit k) (fun x => -2 * g.w * ((x.ofLp k - g.c.ofLp k) * bF 1 g.a g.c x)) x * ↑φ x)
      · rw [pd_const_mul, pd_mul (by fun_prop) (bF_diff _ _ _ x), pd_bF, p]; /-> ⊢ … = -(-2 * g.w * (1 * bF 1 g.a g.c x + (x.ofLp k - g.c.ofLp k) * (-2 * g.a * (x.ofLp k - g.c.ofLp k) * bF (1 + 1) g.a g.c x)) * ↑φ x) -/ ring
    have T0 : Tempered fun x => g.w / g.a * bF 0 g.a g.c x := (Tempered.const _).mul (T 0)
    rw [integral_finsetSum _ fun k _ => ((Rapid.pd φ.trial _).slow_mul (Slow.pd T0 _)).integrable]
    --> ⊢ ∑ i, ∫ (a : Space), pd (unit i) (fun x => g.w / g.a * bF 0 g.a g.c x) a * pd (unit i) (↑φ) a = 2 * (ov g.h) φ
    simp only [e]
    --> ⊢ ∑ x, ∫ (x_1 : Space), 2 * g.w * (bF 1 g.a g.c x_1 - 2 * g.a * (x_1.ofLp x - g.c.ofLp x) ^ 2 * bF 2 g.a g.c x_1) * ↑φ x_1 = 2 * (ov g.h) φ
    rw [← integral_finsetSum _ fun k _ => by
      --> k : Fin 3;  x✝ : k ∈ univ
      --> ⊢ Integrable (fun x => 2 * g.w * (bF 1 g.a g.c x - 2 * g.a * (x.ofLp k - g.c.ofLp k) ^ 2 * bF 2 g.a g.c x) * ↑φ x) volume
      have h1 := T 1; have h2 := T 2; generalize bF 1 g.a g.c = A at h1; generalize bF 2 g.a g.c = B at h2; fun_prop, ov_apply, ← integral_const_mul]
    --> ⊢ ∫ (a : Space), ∑ i, 2 * g.w * (bF 1 g.a g.c a - 2 * g.a * (a.ofLp i - g.c.ofLp i) ^ 2 * bF 2 g.a g.c a) * ↑φ a = ∫ (a : Space), 2 * (↑g.h a * ↑φ a)
    congr 1; funext x
    --> x : Space
    --> ⊢ ∑ i, 2 * g.w * (bF 1 g.a g.c x - 2 * g.a * (x.ofLp i - g.c.ofLp i) ^ 2 * bF 2 g.a g.c x) * ↑φ x = 2 * (↑g.h x * ↑φ x)
    have := boys_succ 1 (g.a * ‖x - g.c‖ ^ 2)
    --> this : (2 * ↑1 + 1) * boys 1 (g.a * ‖x - g.c‖ ^ 2) = 2 * (g.a * ‖x - g.c‖ ^ 2) * boys (1 + 1) (g.a * ‖x - g.c‖ ^ 2) + rexp (-(g.a * ‖x - g.c‖ ^ 2))
    have n := nsq (x - g.c)
    --> n : ‖x - g.c‖ ^ 2 = (x - g.c).ofLp 0 ^ 2 + (x - g.c).ofLp 1 ^ 2 + (x - g.c).ofLp 2 ^ 2
    simp only [Fin.sum_univ_three, Ga.h_apply, gs, bF, neg_mul, PiLp.sub_apply] at n ⊢; push_cast at this
    --> n : ‖x - g.c‖ ^ 2 = (x.ofLp 0 - g.c.ofLp 0) ^ 2 + (x.ofLp 1 - g.c.ofLp 1) ^ 2 + (x.ofLp 2 - g.c.ofLp 2) ^ 2
    --> this : (2 * 1 + 1) * boys 1 (g.a * ‖x - g.c‖ ^ 2) = 2 * (g.a * ‖x - g.c‖ ^ 2) * boys 2 (g.a * ‖x - g.c‖ ^ 2) + rexp (-(g.a * ‖x - g.c‖ ^ 2))
    --> ⊢ 2 * g.w * (boys 1 (g.a * ‖x - g.c‖ ^ 2) - 2 * g.a * (x.ofLp 0 - g.c.ofLp 0) ^ 2 * boys 2 (g.a * ‖x - g.c‖ ^ 2)) * ↑φ x + 2 * g.w * (boys 1 (g.a * ‖x - g.c‖ ^ 2) - 2 * g.a * (x.ofLp 1 - g.c.ofLp 1) ^ 2 * boys 2 (g.a * ‖x - g.c‖ ^ 2)) * ↑φ x + 2 * g.w * (boys 1 (g.a * ‖x - g.c‖ ^ 2) - 2 * g.a * (x.ofLp 2 - g.c.ofLp 2) ^ 2 * boys 2 (g.a * ‖x - g.c‖ ^ 2)) * ↑φ x = 2 * (g.w * rexp (-(g.a * ‖x - g.c‖ ^ 2)) * ↑φ x)
    linear_combination 2 * g.w * φ x * this + 4 * g.w * φ x * g.a * boys 2 (g.a * ‖x - g.c‖ ^ 2) * n
  --> φ : H  ⊢ ∫ (x : Space), g.w / g.a * bF 0 g.a g.c x * ↑φ x = (JJ g.h) φ
  · rw [JJ_apply, Rad.I_left, ← integral_const_mul]; congr 1; funext x; rw [gV, F0_eq, bF]; /-> x : Space  ⊢ g.w / g.a * boys 0 (g.a * ‖x - g.c‖ ^ 2) * ↑φ x = 1 / (2 * π) * (g.w * (2 * π / g.a * boys 0 (g.a * ‖x - g.c‖ ^ 2)) * ↑φ x) -/ field_simp
theorem pot_ex {y} (h : y ∈ Gsp) : ∃ U, Pot y U := by
  induction h using Submodule.span_induction with
  --> h : y ∈ Set.range Ga.h
  | mem y h => obtain ⟨g, rfl⟩ := h; /-> g : Ga  ⊢ ∃ U, Pot g.h U -/ exact ⟨_, pot_ga g⟩
  --> ⊢ ∃ U, Pot 0 U
  | zero => exact ⟨fun _ => 0, by fun_prop, by fun_prop, ⟨0, by simp⟩, by simp [pd], by simp⟩
  | add y z _ _ h h' =>
    --> z : H;  hx✝ : y ∈ Submodule.span ℝ (Set.range Ga.h);  hy✝ : z ∈ Submodule.span ℝ (Set.range Ga.h)
    --> h : ∃ U, Pot y U;  h' : ∃ U, Pot z U  ⊢ ∃ U, Pot (y + z) U
    obtain ⟨U, t, d, ⟨C, b⟩, k, j⟩ := h; obtain ⟨V, t', d', ⟨D, b'⟩, k', j'⟩ := h'
    --> U : Space → ℝ;  t : Tempered U;  d : Differentiable ℝ U
    --> k : ∀ (φ : H), ∫ (x : Space), ∑ k, pd (unit k) U x * pd (unit k) (↑φ) x = 2 * (ov y) φ
    --> j : ∀ (φ : H), ∫ (x : Space), U x * ↑φ x = (JJ y) φ;  C : ℝ;  b : ∀ (x : Space), |U x| * ‖x‖ ≤ C
    --> V : Space → ℝ;  t' : Tempered V;  d' : Differentiable ℝ V
    --> k' : ∀ (φ : H), ∫ (x : Space), ∑ k, pd (unit k) V x * pd (unit k) (↑φ) x = 2 * (ov z) φ
    --> j' : ∀ (φ : H), ∫ (x : Space), V x * ↑φ x = (JJ z) φ;  D : ℝ;  b' : ∀ (x : Space), |V x| * ‖x‖ ≤ D
    refine ⟨fun x => U x + V x, t.add t', d.add d', ⟨C + D, fun x => ?_⟩, fun φ => ?_, fun φ => ?_⟩
    --> x : Space  ⊢ |U x + V x| * ‖x‖ ≤ C + D
    · nlinarith [b x, b' x, abs_add_le (U x) (V x), norm_nonneg x]
    --> φ : H
    --> ⊢ ∫ (x : Space), ∑ k, pd (unit k) (fun x => U x + V x) x * pd (unit k) (↑φ) x = 2 * (ov (y + z)) φ
    · simp only [pd_add (d _) (d' _), add_mul, sum_add_distrib]; rw [integral_add (by fun_prop) (by fun_prop), k, k']; simp; /-> ⊢ 2 * (ov y) φ + 2 * (ov z) φ = 2 * ((ov y) φ + (ov z) φ) -/ ring
    --> φ : H  ⊢ ∫ (x : Space), (U x + V x) * ↑φ x = (JJ (y + z)) φ
    · simp only [add_mul]; rw [integral_add (by fun_prop) (by fun_prop), j, j']; /-> ⊢ (JJ y) φ + (JJ z) φ = (JJ (y + z)) φ -/ simp
  | smul c y _ h =>
    --> c : ℝ;  hx✝ : y ∈ Submodule.span ℝ (Set.range Ga.h);  h : ∃ U, Pot y U  ⊢ ∃ U, Pot (c • y) U
    obtain ⟨U, t, d, ⟨C, b⟩, k, j⟩ := h
    --> U : Space → ℝ;  t : Tempered U;  d : Differentiable ℝ U
    --> k : ∀ (φ : H), ∫ (x : Space), ∑ k, pd (unit k) U x * pd (unit k) (↑φ) x = 2 * (ov y) φ
    --> j : ∀ (φ : H), ∫ (x : Space), U x * ↑φ x = (JJ y) φ;  C : ℝ;  b : ∀ (x : Space), |U x| * ‖x‖ ≤ C
    refine ⟨fun x => c * U x, by fun_prop, by fun_prop, ⟨|c| * C, fun x => ?_⟩, fun φ => ?_, fun φ => ?_⟩
    --> x : Space  ⊢ |c * U x| * ‖x‖ ≤ |c| * C
    · rw [abs_mul, mul_assoc]; gcongr; /-> ⊢ |U x| * ‖x‖ ≤ C -/ exact b x
    --> φ : H
    --> ⊢ ∫ (x : Space), ∑ k, pd (unit k) (fun x => c * U x) x * pd (unit k) (↑φ) x = 2 * (ov (c • y)) φ
    · simp only [pd_const_mul, mul_assoc, ← mul_sum, integral_const_mul, k]; simp; /-> ⊢ c * (2 * (ov y) φ) = 2 * (c * (ov y) φ) -/ ring
    --> φ : H  ⊢ ∫ (x : Space), c * U x * ↑φ x = (JJ (c • y)) φ
    · simp [mul_assoc, integral_const_mul, j]
theorem jd1 {y} (h : y ∈ Gsp) (f : H) : 2 * ov y f ≤ kin f f + JJ y y := by
  obtain ⟨U, t, d, ⟨C, b⟩, k, j⟩ := pot_ex h
  --> U : Space → ℝ;  t : Tempered U;  d : Differentiable ℝ U
  --> k : ∀ (φ : H), ∫ (x : Space), ∑ k, pd (unit k) U x * pd (unit k) (↑φ) x = 2 * (ov y) φ
  --> j : ∀ (φ : H), ∫ (x : Space), U x * ↑φ x = (JJ y) φ;  C : ℝ;  b : ∀ (x : Space), |U x| * ‖x‖ ≤ C
  obtain ⟨D, hD⟩ := f.rapid.decay 1
  --> D : ℝ;  hD : ∀ (x : Space), (1 + ‖x‖) ^ 1 * |↑f x| ≤ D
  have bd (x) : ((2 * f x - U x) * ‖x‖) ^ 2 ≤ (2 * D + C) ^ 2 := by
    rw [← sq_abs, abs_mul, abs_norm]; gcongr
    --> ⊢ |2 * ↑f x - U x| * ‖x‖ ≤ 2 * D + C
    have := hD x; have h := abs_sub (2 * f x) (U x); rw [abs_mul, abs_two] at h
    --> this : (1 + ‖x‖) ^ 1 * |↑f x| ≤ D;  h : |2 * ↑f x - U x| ≤ 2 * |↑f x| + |U x|
    nlinarith [b x, abs_nonneg (f x), norm_nonneg x]
  generalize (2 * D + C) ^ 2 = B at bd
  --> B : ℝ;  bd : ∀ (x : Space), ((2 * ↑f x - U x) * ‖x‖) ^ 2 ≤ B
  have key (s : ℝ) (s0 : 0 < s) : ∫ x, gs (s ^ 4) 0 x * (y x * (2 * f x - U x)) ≤ (1 + s) * (kin f f + s * B * √π ^ 3 / 2) := by
    have e0 : 0 < s ^ 4 := by positivity
    have G := gs_trial e0 0
    --> G : Trial (gs (s ^ 4) 0)
    have dG := gs_diff (s ^ 4) 0
    --> dG : Differentiable ℝ (gs (s ^ 4) 0)
    have dF : Differentiable ℝ fun x => 2 * f x - U x := by fun_prop
    let φ := H.mk (fun x => gs (s ^ 4) 0 x * (2 * f x - U x)) (G.mul_tempered (by fun_prop)) (dG.mul dF)
    have I : Integrable fun x => ∑ k, pd (unit k) f.fn x * pd (unit k) f.fn x := by fun_prop
    have := integral_mono (μ := volume) (f := fun x => ∑ k, pd (unit k) U x * pd (unit k) φ.fn x)
      (g := fun x => (1 + s) * (∑ k, pd (unit k) f.fn x * pd (unit k) f.fn x + s ^ 7 * B * gs (s ^ 4) 0 x))
      (by generalize φ = φ; fun_prop) ((I.add (G.integrable.const_mul _)).const_mul _) fun x => by
        --> x : Space
        --> ⊢ (fun x => ∑ k, pd (unit k) U x * pd (unit k) (↑φ) x) x ≤ (fun x => (1 + s) * (∑ k, pd (unit k) (↑f) x * pd (unit k) (↑f) x + s ^ 7 * B * gs (s ^ 4) 0 x)) x
        have g0 := gs_pos (s ^ 4) 0 x
        --> g0 : 0 < gs (s ^ 4) 0 x
        have g1 : gs (s ^ 4) 0 x ≤ 1 := Real.exp_le_one_iff.2 (by rw [neg_mul, neg_nonpos]; /-> ⊢ 0 ≤ s ^ 4 * ‖x - 0‖ ^ 2 -/ positivity)
        have p (k : Fin 3) : pd (unit k) U x * pd (unit k) φ.fn x ≤ (1 + s) * (pd (unit k) f.fn x * pd (unit k) f.fn x +
            s ^ 7 * ((2 * f x - U x) ^ 2 * x k ^ 2) * gs (s ^ 4) 0 x) := by
          simp only [φ, H.mk_fn]; rw [pd_mul (dG x) (dF x), pd_gs, pd_sub (by fun_prop) (d x), pd_const_mul]
          --> ⊢ pd (unit k) U x * (-2 * s ^ 4 * (x.ofLp k - WithLp.ofLp 0 k) * gs (s ^ 4) 0 x * (2 * ↑f x - U x) + gs (s ^ 4) 0 x * (2 * pd (unit k) (↑f) x - pd (unit k) U x)) ≤ …
          simp only [PiLp.zero_apply, sub_zero]
          --> ⊢ pd (unit k) U x * (-2 * s ^ 4 * x.ofLp k * gs (s ^ 4) 0 x * (2 * ↑f x - U x) + …) ≤ …
          generalize gs (s ^ 4) 0 x = E at g0 g1; generalize pd (unit k) U x = u; generalize 2 * f x - U x = w
          --> E : ℝ;  g0 : 0 < E;  g1 : E ≤ 1;  u w : ℝ
          --> ⊢ u * (-2 * s ^ 4 * x.ofLp k * E * w + E * (2 * pd (unit k) (↑f) x - u)) ≤ (1 + s) * (… + s ^ 7 * (w ^ 2 * x.ofLp k ^ 2) * E)
          show u * (_ + E * (2 * pd (unit k) f.fn x - u)) ≤ _
          generalize pd (unit k) f.fn x = v
          --> v : ℝ
          --> ⊢ u * (-2 * s ^ 4 * x.ofLp k * E * w + E * (2 * v - u)) ≤ (1 + s) * (v * v + s ^ 7 * (w ^ 2 * x.ofLp k ^ 2) * E)
          have h1 : 0 ≤ E * ((u - v + s ^ 4 * x k * w) ^ 2 + s * (v + s ^ 3 * x k * w) ^ 2) := by positivity
          have h2 : 0 ≤ (1 - E) * ((1 + s) * v ^ 2) := mul_nonneg (by linarith) (by positivity)
          linarith
        have := mul_le_mul_of_nonneg_left (bd x) (show 0 ≤ (1 + s) * s ^ 7 * gs (s ^ 4) 0 x by positivity)
        --> this : (1 + s) * s ^ 7 * gs (s ^ 4) 0 x * ((2 * ↑f x - U x) * ‖x‖) ^ 2 ≤ (1 + s) * s ^ 7 * gs (s ^ 4) 0 x * B
        rw [mul_pow, nsq] at this; simp only [Fin.sum_univ_three]; /-> this : (1 + s) * s ^ 7 * gs (s ^ 4) 0 x * ((2 * ↑f x - U x) ^ 2 * (x.ofLp 0 ^ 2 + x.ofLp 1 ^ 2 + x.ofLp 2 ^ 2)) ≤ …  ⊢ pd (unit 0) U x * pd (unit 0) (↑φ) x + pd (unit 1) U x * pd (unit 1) (↑φ) x + pd (unit 2) U x * pd (unit 2) (↑φ) x ≤ (1 + s) * (pd (unit 0) (↑f) x * pd (unit 0) (↑f) x + pd (unit 1) (↑f) x * pd (unit 1) (↑f) x + pd (unit 2) (↑f) x * pd (unit 2) (↑f) x + s ^ 7 * B * gs (s ^ 4) 0 x) -/ linarith [p 0, p 1, p 2]
    --> this : ∫ (x : Space), ∑ k, pd (unit k) U x * pd (unit k) (↑φ) x ≤ ∫ (x : Space), (1 + s) * (∑ k, pd (unit k) (↑f) x * pd (unit k) (↑f) x + s ^ 7 * B * gs (s ^ 4) 0 x)
    rw [k, integral_const_mul, integral_add I (G.integrable.const_mul _), integral_const_mul, gs_int e0, ov_apply] at this
    --> this : 2 * ∫ (x : Space), ↑y x * ↑φ x ≤ (1 + s) * ((∫ (a : Space), ∑ k, pd (unit k) (↑f) a * pd (unit k) (↑f) a) + s ^ 7 * B * sp (s ^ 4))
    have q : s ^ 7 * B * sp (s ^ 4) = s * B * √π ^ 3 := by
      rw [sp, Real.sqrt_div' _ e0.le, show s ^ 4 = (s ^ 2) ^ 2 by ring, Real.sqrt_sq (by positivity)]; /-> ⊢ s ^ 7 * B * (√π / s ^ 2) ^ 3 = s * B * √π ^ 3 -/ field_simp
    simp only [φ, H.mk_fn, q, mul_left_comm (y _)] at this; rw [kin_apply]; /-> this : 2 * ∫ (x : Space), gs (s ^ 4) 0 x * (↑y x * (2 * ↑f x - U x)) ≤ (1 + s) * (… + s * B * √π ^ 3)  ⊢ … ≤ (1 + s) * ((∫ (x : Space), ∑ k, pd (unit k) (↑f) x * pd (unit k) (↑f) x) / 2 + s * B * √π ^ 3 / 2) -/ linarith
  have I : Integrable fun x => y x * (2 * f x - U x) := by fun_prop
  have c : Continuous fun s : ℝ => ∫ x, gs (s ^ 4) 0 x * (y x * (2 * f x - U x)) :=
    continuous_of_dominated (fun s => (gs_diff _ _).continuous.aestronglyMeasurable.mul I.1) (fun s => .of_forall fun x => by
      --> s : ℝ;  x : Space  ⊢ ‖gs (s ^ 4) 0 x * (↑y x * (2 * ↑f x - U x))‖ ≤ ‖↑y x * (2 * ↑f x - U x)‖
      rw [norm_mul, Real.norm_of_nonneg (gs_pos ..).le]
      --> ⊢ gs (s ^ 4) 0 x * ‖↑y x * (2 * ↑f x - U x)‖ ≤ ‖↑y x * (2 * ↑f x - U x)‖
      exact mul_le_of_le_one_left (norm_nonneg _) (Real.exp_le_one_iff.2 (by rw [neg_mul, neg_nonpos]; positivity))) I.norm
      (.of_forall fun x => by unfold gs; /-> x : Space  ⊢ Continuous fun x_1 => rexp (-x_1 ^ 4 * ‖x - 0‖ ^ 2) * (↑y x * (2 * ↑f x - U x)) -/ fun_prop)
  have := le_on_closure (s := Set.Ioi 0) key c.continuousOn (by fun_prop) (x := 0) (by simp)
  --> this : ∫ (x : Space), gs (0 ^ 4) 0 x * (↑y x * (2 * ↑f x - U x)) ≤ (1 + 0) * ((kin f) f + 0 * B * √π ^ 3 / 2)
  have e : ∫ x, y x * (2 * f x - U x) = 2 * ov y f - JJ y y := by
    rw [← j, ov_apply, ← integral_const_mul, ← integral_sub (by fun_prop) (by fun_prop)]; congr 1; funext x; /-> x : Space  ⊢ ↑y x * (2 * ↑f x - U x) = 2 * (↑y x * ↑f x) - U x * ↑y x -/ ring
  simp [gs, e] at this; /-> this : 2 * (ov y) f ≤ (kin f) f + (JJ y) y -/ linarith
theorem jd {y} (h : y ∈ Gsp) (f : H) {θ : ℝ} (t : 0 < θ) : 2 * ov y f ≤ θ * kin f f + JJ y y / θ := by
  have := jd1 h (θ • f)
  --> this : 2 * (ov y) (θ • f) ≤ (kin (θ • f)) (θ • f) + (JJ y) y
  simp at this; field_simp; /-> this : 2 * (θ * (ov y) f) ≤ θ * (θ * (kin f) f) + (JJ y) y  ⊢ 2 * (ov y) f * θ ≤ θ ^ 2 * (kin f) f + (JJ y) y -/ linarith
end BB
end
end

-- Module Ob
def Ob.Facts : Prop :=
  (∀ «s» : ℕ, «s» < (4 : ℕ) → (Numerics.psd (Numerics.«nX» «s») fun «i» «j» : ℕ => ((Numerics.«mI» «s» «i» «j») - (∑ «k2_» ∈ Finset.range (Numerics.«nM» «s»), ((Numerics.«XI» «s» «i» «k2_») * (Numerics.«XK» «s» «j» «k2_»)))))) ∧
  (∀ «s» : ℕ, «s» < (4 : ℕ) → (Numerics.psd … (the rest restates the numerics in Lean)
section
noncomputable section
namespace BB
open QM Finset Real
open Numerics hiding psd
-- GEN
theorem XT_eq : XT = (tp XI) := (memo4 (XT_e )).trans rfl
theorem BT_at0 (i j : ℕ) : BT 0 i j = BT_0 i j := by unfold BT; /-> ⊢ (if 0 = 0 then BT_0 i j else if 0 = 1 then BT_1 i j else if 0 = 2 then BT_2 i j else if 0 = 3 then BT_3 i j else BT_e 0 i j) = BT_0 i j -/ rw [if_pos rfl]
theorem XI_at0 (i j : ℕ) : XI 0 i j = XI_0 i j := by unfold XI; /-> ⊢ (if 0 = 0 then XI_0 i j else if 0 = 1 then XI_1 i j else if 0 = 2 then XI_2 i j else XI_3 i j) = XI_0 i j -/ rw [if_pos rfl]
theorem XK_sp0 (i j : ℕ) : XK_0 i j = XK_e  0 i j := by simp only [XK_0, XK_e, BT_at0, XI_at0]
theorem BT_at1 (i j : ℕ) : BT 1 i j = BT_1 i j := by unfold BT; /-> ⊢ (if 1 = 0 then BT_0 i j else if 1 = 1 then BT_1 i j else if 1 = 2 then BT_2 i j else if 1 = 3 then BT_3 i j else BT_e 1 i j) = BT_1 i j -/ rw [if_neg (by decide : ¬(1:ℕ) = 0), if_pos rfl]
theorem XI_at1 (i j : ℕ) : XI 1 i j = XI_1 i j := by unfold XI; /-> ⊢ (if 1 = 0 then XI_0 i j else if 1 = 1 then XI_1 i j else if 1 = 2 then XI_2 i j else XI_3 i j) = XI_1 i j -/ rw [if_neg (by decide : ¬(1:ℕ) = 0), if_pos rfl]
theorem XK_sp1 (i j : ℕ) : XK_1 i j = XK_e  1 i j := by simp only [XK_1, XK_e, BT_at1, XI_at1]
theorem BT_at2 (i j : ℕ) : BT 2 i j = BT_2 i j := by unfold BT; /-> ⊢ (if 2 = 0 then BT_0 i j else if 2 = 1 then BT_1 i j else if 2 = 2 then BT_2 i j else if 2 = 3 then BT_3 i j else BT_e 2 i j) = BT_2 i j -/ rw [if_neg (by decide : ¬(2:ℕ) = 0), if_neg (by decide : ¬(2:ℕ) = 1), if_pos rfl]
theorem XI_at2 (i j : ℕ) : XI 2 i j = XI_2 i j := by unfold XI; rw [if_neg (by decide : ¬(2:ℕ) = 0), if_neg (by decide : ¬(2:ℕ) = 1), if_pos rfl]
theorem XK_sp2 (i j : ℕ) : XK_2 i j = XK_e  2 i j := by simp only [XK_2, XK_e, BT_at2, XI_at2]
theorem XK_me  : XK  = XK_e  := by
  funext s i j; unfold XK; rw [XK_sp0, XK_sp1, XK_sp2]; /-> s i j : ℕ  ⊢ (if s = 0 then XK_e 0 i j else if s = 1 then XK_e 1 i j else if s = 2 then XK_e 2 i j else if s = 3 then XK_3 i j else XK_e s i j) = XK_e s i j -/ exact congrFun (congrFun (congrFun (memo4 (XK_e )) s) i) j
theorem XK_eq : XK = (mm nM XI BT) := (XK_me ).trans rfl
theorem ob1 (h : Ob.Facts) : ∀ s, s < 4 → Numerics.psd (nX s) ((msub mI (mm nM XI XK)) s) := h.1
theorem LS_eq : LS = LS_e := memo4 _
theorem LJ_eq : LJ = LJ_e := memo4 _
theorem LL_at0 (i j : ℕ) : LL 0 i j = LL_0 i j := by unfold LL; /-> ⊢ (if 0 = 0 then LL_0 i j else if 0 = 1 then LL_1 i j else if 0 = 2 then LL_2 i j else LL_3 i j) = LL_0 i j -/ rw [if_pos rfl]
theorem XT_at0 (i j : ℕ) : XT 0 i j = XT_0 i j := by unfold XT; /-> ⊢ (if 0 = 0 then XT_0 i j else if 0 = 1 then XT_1 i j else if 0 = 2 then XT_2 i j else if 0 = 3 then XT_3 i j else XT_e 0 i j) = XT_0 i j -/ rw [if_pos rfl]
theorem LP_sp0 (i j : ℕ) : LP_0 i j = LP_e  0 i j := by simp only [LP_0, LP_e, LL_at0, XT_at0]
theorem LL_at1 (i j : ℕ) : LL 1 i j = LL_1 i j := by unfold LL; /-> ⊢ (if 1 = 0 then LL_0 i j else if 1 = 1 then LL_1 i j else if 1 = 2 then LL_2 i j else LL_3 i j) = LL_1 i j -/ rw [if_neg (by decide : ¬(1:ℕ) = 0), if_pos rfl]
theorem XT_at1 (i j : ℕ) : XT 1 i j = XT_1 i j := by unfold XT; /-> ⊢ (if 1 = 0 then XT_0 i j else if 1 = 1 then XT_1 i j else if 1 = 2 then XT_2 i j else if 1 = 3 then XT_3 i j else XT_e 1 i j) = XT_1 i j -/ rw [if_neg (by decide : ¬(1:ℕ) = 0), if_pos rfl]
theorem LP_sp1 (i j : ℕ) : LP_1 i j = LP_e  1 i j := by simp only [LP_1, LP_e, LL_at1, XT_at1]
theorem LL_at2 (i j : ℕ) : LL 2 i j = LL_2 i j := by unfold LL; /-> ⊢ (if 2 = 0 then LL_0 i j else if 2 = 1 then LL_1 i j else if 2 = 2 then LL_2 i j else LL_3 i j) = LL_2 i j -/ rw [if_neg (by decide : ¬(2:ℕ) = 0), if_neg (by decide : ¬(2:ℕ) = 1), if_pos rfl]
theorem XT_at2 (i j : ℕ) : XT 2 i j = XT_2 i j := by unfold XT; /-> ⊢ (if 2 = 0 then XT_0 i j else if 2 = 1 then XT_1 i j else if 2 = 2 then XT_2 i j else if 2 = 3 then XT_3 i j else XT_e 2 i j) = XT_2 i j -/ rw [if_neg (by decide : ¬(2:ℕ) = 0), if_neg (by decide : ¬(2:ℕ) = 1), if_pos rfl]
theorem LP_sp2 (i j : ℕ) : LP_2 i j = LP_e  2 i j := by simp only [LP_2, LP_e, LL_at2, XT_at2]
theorem LP_me  : LP  = LP_e  := by
  funext s i j; unfold LP; rw [LP_sp0, LP_sp1, LP_sp2]; /-> s i j : ℕ  ⊢ (if s = 0 then LP_e 0 i j else if s = 1 then LP_e 1 i j else if s = 2 then LP_e 2 i j else if s = 3 then LP_3 i j else LP_e s i j) = LP_e s i j -/ exact congrFun (congrFun (congrFun (memo4 (LP_e )) s) i) j
theorem LP_eq : LP = (mm nX LL XT) := (LP_me ).trans rfl
theorem WW_at0 (A i j : ℕ) : WW A 0 i j = WW_0 A i j := by unfold WW; /-> ⊢ (if 0 = 0 then WW_0 A i j else if 0 = 1 then WW_1 A i j else if 0 = 2 then WW_2 A i j else WW_3 A i j) = WW_0 A i j -/ rw [if_pos rfl]
theorem WP_sp0 (A i j : ℕ) : WP_0 A i j = WP_e A 0 i j := by simp only [WP_0, WP_e, WW_at0, XT_at0]
theorem WW_at1 (A i j : ℕ) : WW A 1 i j = WW_1 A i j := by unfold WW; /-> ⊢ (if 1 = 0 then WW_0 A i j else if 1 = 1 then WW_1 A i j else if 1 = 2 then WW_2 A i j else WW_3 A i j) = WW_1 A i j -/ rw [if_neg (by decide : ¬(1:ℕ) = 0), if_pos rfl]
theorem WP_sp1 (A i j : ℕ) : WP_1 A i j = WP_e A 1 i j := by simp only [WP_1, WP_e, WW_at1, XT_at1]
theorem WW_at2 (A i j : ℕ) : WW A 2 i j = WW_2 A i j := by unfold WW; rw [if_neg (by decide : ¬(2:ℕ) = 0), if_neg (by decide : ¬(2:ℕ) = 1), if_pos rfl]
theorem WP_sp2 (A i j : ℕ) : WP_2 A i j = WP_e A 2 i j := by simp only [WP_2, WP_e, WW_at2, XT_at2]
theorem WP_me (A : ℕ) : WP A = WP_e A := by
  funext s i j; unfold WP; rw [WP_sp0, WP_sp1, WP_sp2]; /-> s i j : ℕ  ⊢ (if s = 0 then WP_e A 0 i j else if s = 1 then WP_e A 1 i j else if s = 2 then WP_e A 2 i j else if s = 3 then WP_3 A i j else WP_e A s i j) = WP_e A s i j -/ exact congrFun (congrFun (congrFun (memo4 (WP_e A)) s) i) j
theorem WP_eq (A ) : WP A = (mm nX (WW A) XT) := (WP_me A).trans rfl
theorem WV_at0 (i j : ℕ) : WV 0 i j = WV_0 i j := by unfold WV; /-> ⊢ (if 0 = 0 then WV_0 i j else if 0 = 1 then WV_1 i j else if 0 = 2 then WV_2 i j else WV_3 i j) = WV_0 i j -/ rw [if_pos rfl]
theorem VP_sp0 (i j : ℕ) : VP_0 i j = VP_e  0 i j := by simp only [VP_0, VP_e, WV_at0, XT_at0]
theorem WV_at1 (i j : ℕ) : WV 1 i j = WV_1 i j := by unfold WV; /-> ⊢ (if 1 = 0 then WV_0 i j else if 1 = 1 then WV_1 i j else if 1 = 2 then WV_2 i j else WV_3 i j) = WV_1 i j -/ rw [if_neg (by decide : ¬(1:ℕ) = 0), if_pos rfl]
theorem VP_sp1 (i j : ℕ) : VP_1 i j = VP_e  1 i j := by simp only [VP_1, VP_e, WV_at1, XT_at1]
theorem WV_at2 (i j : ℕ) : WV 2 i j = WV_2 i j := by unfold WV; /-> ⊢ (if 2 = 0 then WV_0 i j else if 2 = 1 then WV_1 i j else if 2 = 2 then WV_2 i j else WV_3 i j) = WV_2 i j -/ rw [if_neg (by decide : ¬(2:ℕ) = 0), if_neg (by decide : ¬(2:ℕ) = 1), if_pos rfl]
theorem VP_sp2 (i j : ℕ) : VP_2 i j = VP_e  2 i j := by simp only [VP_2, VP_e, WV_at2, XT_at2]
theorem VP_me  : VP  = VP_e  := by
  funext s i j; unfold VP; rw [VP_sp0, VP_sp1, VP_sp2]; /-> s i j : ℕ  ⊢ (if s = 0 then VP_e 0 i j else if s = 1 then VP_e 1 i j else if s = 2 then VP_e 2 i j else if s = 3 then VP_3 i j else VP_e s i j) = VP_e s i j -/ exact congrFun (congrFun (congrFun (memo4 (VP_e )) s) i) j
theorem VP_eq : VP = (mm nX WV XT) := (VP_me ).trans rfl
theorem WB_at0 (i j : ℕ) : WB 0 i j = WB_0 i j := by unfold WB; /-> ⊢ (if 0 = 0 then WB_0 i j else if 0 = 1 then WB_1 i j else if 0 = 2 then WB_2 i j else WB_3 i j) = WB_0 i j -/ rw [if_pos rfl]
theorem WQ_sp0 (i j : ℕ) : WQ_0 i j = WQ_e  0 i j := by simp only [WQ_0, WQ_e, WB_at0]
theorem WB_at1 (i j : ℕ) : WB 1 i j = WB_1 i j := by unfold WB; /-> ⊢ (if 1 = 0 then WB_0 i j else if 1 = 1 then WB_1 i j else if 1 = 2 then WB_2 i j else WB_3 i j) = WB_1 i j -/ rw [if_neg (by decide : ¬(1:ℕ) = 0), if_pos rfl]
theorem WQ_sp1 (i j : ℕ) : WQ_1 i j = WQ_e  1 i j := by simp only [WQ_1, WQ_e, WB_at1]
theorem WB_at2 (i j : ℕ) : WB 2 i j = WB_2 i j := by unfold WB; /-> ⊢ (if 2 = 0 then WB_0 i j else if 2 = 1 then WB_1 i j else if 2 = 2 then WB_2 i j else WB_3 i j) = WB_2 i j -/ rw [if_neg (by decide : ¬(2:ℕ) = 0), if_neg (by decide : ¬(2:ℕ) = 1), if_pos rfl]
theorem WQ_sp2 (i j : ℕ) : WQ_2 i j = WQ_e  2 i j := by simp only [WQ_2, WQ_e, WB_at2]
theorem WQ_me  : WQ  = WQ_e  := by
  funext s i j; unfold WQ; rw [WQ_sp0, WQ_sp1, WQ_sp2]; /-> s i j : ℕ  ⊢ (if s = 0 then WQ_e 0 i j else if s = 1 then WQ_e 1 i j else if s = 2 then WQ_e 2 i j else if s = 3 then WQ_3 i j else WQ_e s i j) = WQ_e s i j -/ exact congrFun (congrFun (congrFun (memo4 (WQ_e )) s) i) j
theorem WQ_eq : WQ = (mm (rs nX) WB (rs XT)) := (WQ_me ).trans rfl
theorem BS_at0 (i j : ℕ) : BS 0 i j = BS_0 i j := by unfold BS; /-> ⊢ (if 0 = 0 then BS_0 i j else if 0 = 1 then BS_1 i j else if 0 = 2 then BS_2 i j else if 0 = 3 then BS_3 i j else BS_e 0 i j) = BS_0 i j -/ rw [if_pos rfl]
theorem LP_at0 (i j : ℕ) : LP 0 i j = LP_0 i j := by unfold LP; /-> ⊢ (if 0 = 0 then LP_0 i j else if 0 = 1 then LP_1 i j else if 0 = 2 then LP_2 i j else if 0 = 3 then LP_3 i j else LP_e 0 i j) = LP_0 i j -/ rw [if_pos rfl]
theorem SLP_sp0 (i j : ℕ) : SLP_0 i j = SLP_e  0 i j := by simp only [SLP_0, SLP_e, BS_at0, LP_at0]
theorem BS_at1 (i j : ℕ) : BS 1 i j = BS_1 i j := by unfold BS; /-> ⊢ (if 1 = 0 then BS_0 i j else if 1 = 1 then BS_1 i j else if 1 = 2 then BS_2 i j else if 1 = 3 then BS_3 i j else BS_e 1 i j) = BS_1 i j -/ rw [if_neg (by decide : ¬(1:ℕ) = 0), if_pos rfl]
theorem LP_at1 (i j : ℕ) : LP 1 i j = LP_1 i j := by unfold LP; /-> ⊢ (if 1 = 0 then LP_0 i j else if 1 = 1 then LP_1 i j else if 1 = 2 then LP_2 i j else if 1 = 3 then LP_3 i j else LP_e 1 i j) = LP_1 i j -/ rw [if_neg (by decide : ¬(1:ℕ) = 0), if_pos rfl]
theorem SLP_sp1 (i j : ℕ) : SLP_1 i j = SLP_e  1 i j := by simp only [SLP_1, SLP_e, BS_at1, LP_at1]
theorem BS_at2 (i j : ℕ) : BS 2 i j = BS_2 i j := by unfold BS; rw [if_neg (by decide : ¬(2:ℕ) = 0), if_neg (by decide : ¬(2:ℕ) = 1), if_pos rfl]
theorem LP_at2 (i j : ℕ) : LP 2 i j = LP_2 i j := by unfold LP; /-> ⊢ (if 2 = 0 then LP_0 i j else if 2 = 1 then LP_1 i j else if 2 = 2 then LP_2 i j else if 2 = 3 then LP_3 i j else LP_e 2 i j) = LP_2 i j -/ rw [if_neg (by decide : ¬(2:ℕ) = 0), if_neg (by decide : ¬(2:ℕ) = 1), if_pos rfl]
theorem SLP_sp2 (i j : ℕ) : SLP_2 i j = SLP_e  2 i j := by simp only [SLP_2, SLP_e, BS_at2, LP_at2]
theorem SLP_me  : SLP  = SLP_e  := by
  funext s i j; unfold SLP; rw [SLP_sp0, SLP_sp1, SLP_sp2]; /-> s i j : ℕ  ⊢ (if s = 0 then SLP_e 0 i j else if s = 1 then SLP_e 1 i j else if s = 2 then SLP_e 2 i j else if s = 3 then SLP_3 i j else SLP_e s i j) = SLP_e s i j -/ exact congrFun (congrFun (congrFun (memo4 (SLP_e )) s) i) j
theorem SLP_eq : SLP = (mm nM LP BS) := (SLP_me ).trans rfl
theorem BG_at0 (i j : ℕ) : BG 0 i j = BG_0 i j := by unfold BG; rw [if_pos rfl]
theorem MV_sp0 (i j : ℕ) : MV_0 i j = MV_e  0 i j := by simp only [MV_0, MV_e, BG_at0, BS_at0]
theorem BG_at1 (i j : ℕ) : BG 1 i j = BG_1 i j := by unfold BG; rw [if_neg (by decide : ¬(1:ℕ) = 0), if_pos rfl]
theorem MV_sp1 (i j : ℕ) : MV_1 i j = MV_e  1 i j := by simp only [MV_1, MV_e, BG_at1, BS_at1]
theorem BG_at2 (i j : ℕ) : BG 2 i j = BG_2 i j := by unfold BG; rw [if_neg (by decide : ¬(2:ℕ) = 0), if_neg (by decide : ¬(2:ℕ) = 1), if_pos rfl]
theorem MV_sp2 (i j : ℕ) : MV_2 i j = MV_e  2 i j := by simp only [MV_2, MV_e, BG_at2, BS_at2]
theorem MV_me  : MV  = MV_e  := by
  funext s i j; unfold MV; rw [MV_sp0, MV_sp1, MV_sp2]; /-> s i j : ℕ  ⊢ (if s = 0 then MV_e 0 i j else if s = 1 then MV_e 1 i j else if s = 2 then MV_e 2 i j else if s = 3 then MV_3 i j else MV_e s i j) = MV_e s i j -/ exact congrFun (congrFun (congrFun (memo4 (MV_e )) s) i) j
theorem MV_eq : MV = (madd (madd (msub (msum 5 fun A => (msc (cV A) (BV A))) BG) (msc MU0 BS)) (msc iEV BH)) := (MV_me ).trans rfl
theorem VP_at0 (i j : ℕ) : VP 0 i j = VP_0 i j := by unfold VP; rw [if_pos rfl]
theorem WP_at0 (A i j : ℕ) : WP A 0 i j = WP_0 A i j := by unfold WP; /-> ⊢ (if 0 = 0 then WP_0 A i j else if 0 = 1 then WP_1 A i j else if 0 = 2 then WP_2 A i j else if 0 = 3 then WP_3 A i j else WP_e A 0 i j) = WP_0 A i j -/ rw [if_pos rfl]
theorem XP_at0 (i j : ℕ) : XP 0 i j = XP_0 i j := by unfold XP; rw [if_pos rfl]
theorem YY_at0 (i j : ℕ) : YY 0 i j = YY_0 i j := by unfold YY; rw [if_pos rfl]
theorem YP_sp0 (i j : ℕ) : YP_0 i j = YP_e  0 i j := by simp only [YP_0, YP_e, LP_at0, VP_at0, WP_at0, XP_at0, YY_at0]
theorem VP_at1 (i j : ℕ) : VP 1 i j = VP_1 i j := by unfold VP; rw [if_neg (by decide : ¬(1:ℕ) = 0), if_pos rfl]
theorem WP_at1 (A i j : ℕ) : WP A 1 i j = WP_1 A i j := by unfold WP; /-> ⊢ (if 1 = 0 then WP_0 A i j else if 1 = 1 then WP_1 A i j else if 1 = 2 then WP_2 A i j else if 1 = 3 then WP_3 A i j else WP_e A 1 i j) = WP_1 A i j -/ rw [if_neg (by decide : ¬(1:ℕ) = 0), if_pos rfl]
theorem XP_at1 (i j : ℕ) : XP 1 i j = XP_1 i j := by unfold XP; rw [if_neg (by decide : ¬(1:ℕ) = 0), if_pos rfl]
theorem YY_at1 (i j : ℕ) : YY 1 i j = YY_1 i j := by unfold YY; rw [if_neg (by decide : ¬(1:ℕ) = 0), if_pos rfl]
theorem YP_sp1 (i j : ℕ) : YP_1 i j = YP_e  1 i j := by simp only [YP_1, YP_e, LP_at1, VP_at1, WP_at1, XP_at1, YY_at1]
theorem VP_at2 (i j : ℕ) : VP 2 i j = VP_2 i j := by unfold VP; rw [if_neg (by decide : ¬(2:ℕ) = 0), if_neg (by decide : ¬(2:ℕ) = 1), if_pos rfl]
theorem WP_at2 (A i j : ℕ) : WP A 2 i j = WP_2 A i j := by unfold WP; /-> ⊢ (if 2 = 0 then WP_0 A i j else if 2 = 1 then WP_1 A i j else if 2 = 2 then WP_2 A i j else if 2 = 3 then WP_3 A i j else WP_e A 2 i j) = WP_2 A i j -/ rw [if_neg (by decide : ¬(2:ℕ) = 0), if_neg (by decide : ¬(2:ℕ) = 1), if_pos rfl]
theorem XP_at2 (i j : ℕ) : XP 2 i j = XP_2 i j := by unfold XP; rw [if_neg (by decide : ¬(2:ℕ) = 0), if_neg (by decide : ¬(2:ℕ) = 1), if_pos rfl]
theorem YY_at2 (i j : ℕ) : YY 2 i j = YY_2 i j := by unfold YY; rw [if_neg (by decide : ¬(2:ℕ) = 0), if_neg (by decide : ¬(2:ℕ) = 1), if_pos rfl]
theorem YP_sp2 (i j : ℕ) : YP_2 i j = YP_e  2 i j := by simp only [YP_2, YP_e, LP_at2, VP_at2, WP_at2, XP_at2, YY_at2]
theorem YP_me  : YP  = YP_e  := by
  funext s i j; unfold YP; rw [YP_sp0, YP_sp1, YP_sp2]; /-> s i j : ℕ  ⊢ (if s = 0 then YP_e 0 i j else if s = 1 then YP_e 1 i j else if s = 2 then YP_e 2 i j else if s = 3 then YP_3 i j else YP_e s i j) = YP_e s i j -/ exact congrFun (congrFun (congrFun (memo4 (YP_e )) s) i) j
theorem YP_eq : YP = (madd (madd (msub (msc MU0 LP) VP) (msum 5 fun A => (msc (cN A) (WP A)))) (mm n2 YY (tp XP))) := (YP_me ).trans rfl
theorem SX_sp0 (i j : ℕ) : SX_0 i j = SX_e  0 i j := by simp only [SX_0, SX_e, BS_at0, XI_at0]
theorem SX_sp1 (i j : ℕ) : SX_1 i j = SX_e  1 i j := by simp only [SX_1, SX_e, BS_at1, XI_at1]
theorem SX_sp2 (i j : ℕ) : SX_2 i j = SX_e  2 i j := by simp only [SX_2, SX_e, BS_at2, XI_at2]
theorem SX_me  : SX  = SX_e  := by
  funext s i j; unfold SX; rw [SX_sp0, SX_sp1, SX_sp2]; /-> s i j : ℕ  ⊢ (if s = 0 then SX_e 0 i j else if s = 1 then SX_e 1 i j else if s = 2 then SX_e 2 i j else if s = 3 then SX_3 i j else SX_e s i j) = SX_e s i j -/ exact congrFun (congrFun (congrFun (memo4 (SX_e )) s) i) j
theorem SX_eq : SX = (mm nM XI BS) := (SX_me ).trans rfl
theorem SX_at0 (i j : ℕ) : SX 0 i j = SX_0 i j := by unfold SX; rw [if_pos rfl]
theorem YP_at0 (i j : ℕ) : YP 0 i j = YP_0 i j := by unfold YP; rw [if_pos rfl]
theorem EY_sp0 (i j : ℕ) : EY_0 i j = EY_e  0 i j := by simp only [EY_0, EY_e, SX_at0, YP_at0]
theorem SX_at1 (i j : ℕ) : SX 1 i j = SX_1 i j := by unfold SX; rw [if_neg (by decide : ¬(1:ℕ) = 0), if_pos rfl]
theorem YP_at1 (i j : ℕ) : YP 1 i j = YP_1 i j := by unfold YP; rw [if_neg (by decide : ¬(1:ℕ) = 0), if_pos rfl]
theorem EY_sp1 (i j : ℕ) : EY_1 i j = EY_e  1 i j := by simp only [EY_1, EY_e, SX_at1, YP_at1]
theorem SX_at2 (i j : ℕ) : SX 2 i j = SX_2 i j := by unfold SX; rw [if_neg (by decide : ¬(2:ℕ) = 0), if_neg (by decide : ¬(2:ℕ) = 1), if_pos rfl]
theorem YP_at2 (i j : ℕ) : YP 2 i j = YP_2 i j := by unfold YP; rw [if_neg (by decide : ¬(2:ℕ) = 0), if_neg (by decide : ¬(2:ℕ) = 1), if_pos rfl]
theorem EY_sp2 (i j : ℕ) : EY_2 i j = EY_e  2 i j := by simp only [EY_2, EY_e, SX_at2, YP_at2]
theorem EY_me  : EY  = EY_e := …  -- left out, as it's much like another proof
theorem EY_eq : EY = (mm nM YP SX) := (EY_me ).trans rfl
theorem SG_eq : SG = (msub (vcat nX mI mO) LL) := (memo4 (SG_e )).trans rfl
theorem SC_sp0 (i j : ℕ) : SC_0 i j = SC_e  0 i j := by simp only [SC_0, SC_e, BS_at0, XP_at0]
theorem SC_sp1 (i j : ℕ) : SC_1 i j = SC_e  1 i j := by simp only [SC_1, SC_e, BS_at1, XP_at1]
theorem SC_sp2 (i j : ℕ) : SC_2 i j = SC_e  2 i j := by simp only [SC_2, SC_e, BS_at2, XP_at2]
theorem SC_me  : SC  = SC_e := …  -- left out, as it's much like another proof
theorem SC_eq : SC = (mm nM XP BS) := (SC_me ).trans rfl
theorem MV_at0 (i j : ℕ) : MV 0 i j = MV_0 i j := by unfold MV; rw [if_pos rfl]
theorem oT1_sp0 (i j : ℕ) : oT1_0 i j = oT1_e  0 i j := by simp only [oT1_0, oT1_e, LP_at0, MV_at0]
theorem MV_at1 (i j : ℕ) : MV 1 i j = MV_1 i j := by unfold MV; rw [if_neg (by decide : ¬(1:ℕ) = 0), if_pos rfl]
theorem oT1_sp1 (i j : ℕ) : oT1_1 i j = oT1_e  1 i j := by simp only [oT1_1, oT1_e, LP_at1, MV_at1]
theorem MV_at2 (i j : ℕ) : MV 2 i j = MV_2 i j := by unfold MV; rw [if_neg (by decide : ¬(2:ℕ) = 0), if_neg (by decide : ¬(2:ℕ) = 1), if_pos rfl]
theorem oT1_sp2 (i j : ℕ) : oT1_2 i j = oT1_e  2 i j := by simp only [oT1_2, oT1_e, LP_at2, MV_at2]
theorem oT1_me  : oT1  = oT1_e := …  -- left out, as it's much like another proof
theorem oT1_eq : oT1 = (mm nM LP MV) := (oT1_me ).trans rfl
theorem BR_at0 (A i j : ℕ) : BR A 0 i j = BR_0 A i j := by unfold BR; /-> ⊢ (if 0 = 0 then BR_0 A i j else if 0 = 1 then BR_1 A i j else if 0 = 2 then BR_2 A i j else if 0 = 3 then BR_3 A i j else BR_e A 0 i j) = BR_0 A i j -/ rw [if_pos rfl]
theorem SLP_at0 (i j : ℕ) : SLP 0 i j = SLP_0 i j := by unfold SLP; rw [if_pos rfl]
theorem oT2_sp0 (A i j : ℕ) : oT2_0 A i j = oT2_e A 0 i j := by simp only [oT2_0, oT2_e, BR_at0, SLP_at0, WP_at0]
theorem BR_at1 (A i j : ℕ) : BR A 1 i j = BR_1 A i j := by unfold BR; /-> ⊢ (if 1 = 0 then BR_0 A i j else if 1 = 1 then BR_1 A i j else if 1 = 2 then BR_2 A i j else if 1 = 3 then BR_3 A i j else BR_e A 1 i j) = BR_1 A i j -/ rw [if_neg (by decide : ¬(1:ℕ) = 0), if_pos rfl]
theorem SLP_at1 (i j : ℕ) : SLP 1 i j = SLP_1 i j := by unfold SLP; rw [if_neg (by decide : ¬(1:ℕ) = 0), if_pos rfl]
theorem oT2_sp1 (A i j : ℕ) : oT2_1 A i j = oT2_e A 1 i j := by simp only [oT2_1, oT2_e, BR_at1, SLP_at1, WP_at1]
theorem BR_at2 (A i j : ℕ) : BR A 2 i j = BR_2 A i j := by unfold BR; rw [if_neg (by decide : ¬(2:ℕ) = 0), if_neg (by decide : ¬(2:ℕ) = 1), if_pos rfl]
theorem SLP_at2 (i j : ℕ) : SLP 2 i j = SLP_2 i j := …  -- left out, as it's much like another proof
theorem oT2_sp2 (A i j : ℕ) : oT2_2 A i j = oT2_e A 2 i j := by simp only [oT2_2, oT2_e, BR_at2, SLP_at2, WP_at2]
theorem oT2_me (A : ℕ) : oT2 A = oT2_e A := by
  funext s i j; unfold oT2; rw [oT2_sp0, oT2_sp1, oT2_sp2]; /-> s i j : ℕ  ⊢ (if s = 0 then oT2_e A 0 i j else if s = 1 then oT2_e A 1 i j else if s = 2 then oT2_e A 2 i j else if s = 3 then oT2_3 A i j else oT2_e A s i j) = oT2_e A s i j -/ exact congrFun (congrFun (congrFun (memo4 (oT2_e A)) s) i) j
theorem oT2_eq (A ) : oT2 A = (msub (mm nM (WP A) (BR A)) (msc 2 SLP)) := (oT2_me A).trans rfl
theorem BQ_at0 (i j : ℕ) : BQ 0 i j = BQ_0 i j := by unfold BQ; rw [if_pos rfl]
theorem WQ_at0 (i j : ℕ) : WQ 0 i j = WQ_0 i j := by unfold WQ; rw [if_pos rfl]
theorem oT3_sp0 (i j : ℕ) : oT3_0 i j = oT3_e  0 i j := by simp only [oT3_0, oT3_e, BQ_at0, WP_at0, WQ_at0]
theorem BQ_at1 (i j : ℕ) : BQ 1 i j = BQ_1 i j := by unfold BQ; rw [if_neg (by decide : ¬(1:ℕ) = 0), if_pos rfl]
theorem WQ_at1 (i j : ℕ) : WQ 1 i j = WQ_1 i j := by unfold WQ; rw [if_neg (by decide : ¬(1:ℕ) = 0), if_pos rfl]
theorem oT3_sp1 (i j : ℕ) : oT3_1 i j = oT3_e  1 i j := by simp only [oT3_1, oT3_e, BQ_at1, WP_at1, WQ_at1]
theorem BQ_at2 (i j : ℕ) : BQ 2 i j = BQ_2 i j := by unfold BQ; rw [if_neg (by decide : ¬(2:ℕ) = 0), if_neg (by decide : ¬(2:ℕ) = 1), if_pos rfl]
theorem WQ_at2 (i j : ℕ) : WQ 2 i j = WQ_2 i j := by unfold WQ; rw [if_neg (by decide : ¬(2:ℕ) = 0), if_neg (by decide : ¬(2:ℕ) = 1), if_pos rfl]
theorem oT3_sp2 (i j : ℕ) : oT3_2 i j = oT3_e  2 i j := by simp only [oT3_2, oT3_e, BQ_at2, WP_at2, WQ_at2]
theorem oT3_me  : oT3  = oT3_e := …  -- left out, as it's much like another proof
theorem oT3_eq : oT3 = (madd (mm (rs nM) WQ (rs (BR 4))) (msc 2 (mm nM (WP 4) BQ))) := (oT3_me ).trans rfl
theorem oT4_sp0 (i j : ℕ) : oT4_0 i j = oT4_e  0 i j := by simp only [oT4_0, oT4_e, BG_at0, BS_at0, LP_at0, VP_at0]
theorem oT4_sp1 (i j : ℕ) : oT4_1 i j = oT4_e  1 i j := by simp only [oT4_1, oT4_e, BG_at1, BS_at1, LP_at1, VP_at1]
theorem oT4_sp2 (i j : ℕ) : oT4_2 i j = oT4_e  2 i j := by simp only [oT4_2, oT4_e, BG_at2, BS_at2, LP_at2, VP_at2]
theorem oT4_me  : oT4  = oT4_e := …  -- left out, as it's much like another proof
theorem oT4_eq : oT4 = (msub (mm nM VP BS) (msc 2 (mm nM LP BG))) := (oT4_me ).trans rfl

-- Left out here: 16 repetitive declarations (BJ_at0, oT5_sp0, BJ_at1, …, oT6_eq).
theorem oT7_eq : oT7 = (madd (msc TH SG) (msc 2 EY)) := (memo4 (oT7_e )).trans rfl
theorem oT8_eq : oT8 = (msub (msc iTJ EY) SG) := (memo4 (oT8_e )).trans rfl
theorem QZ_eq : QZ = (msub (msub (msub (msub (msub (msub (madd (msub (hcat nX (vcat nX mI mO) (msub (msc 2 YY) (vcat nX mO AM))) (mm nX SG oT7)) (msc iTJ (mm nX EY EY))) (mm nM LP oT1)) (msum 5 fun A => (msc (cE A) (mm nM (WP A) (oT2 A))))) (msc (cE 4) (mm (rs nM) WQ oT3))) (msc iEV (mm nM VP oT4))) (msc iTJ (mm nM YP oT5))) (msc 2 (mm n2 YY oT6))) := rfl
theorem LS_at0 (i j : ℕ) : LS 0 i j = LS_0 i j := by unfold LS; rw [if_pos rfl]
theorem EW_sp0 (i j : ℕ) : EW_0 i j = EW_e  0 i j := by simp only [EW_0, EW_e, LS_at0, XI_at0]
theorem LS_at1 (i j : ℕ) : LS 1 i j = LS_1 i j := by unfold LS; rw [if_neg (by decide : ¬(1:ℕ) = 0), if_pos rfl]
theorem EW_sp1 (i j : ℕ) : EW_1 i j = EW_e  1 i j := by simp only [EW_1, EW_e, LS_at1, XI_at1]
theorem LS_at2 (i j : ℕ) : LS 2 i j = LS_2 i j := by unfold LS; rw [if_neg (by decide : ¬(2:ℕ) = 0), if_neg (by decide : ¬(2:ℕ) = 1), if_pos rfl]
theorem EW_sp2 (i j : ℕ) : EW_2 i j = EW_e  2 i j := by simp only [EW_2, EW_e, LS_at2, XI_at2]
theorem EW_me  : EW  = EW_e := …  -- left out, as it's much like another proof
theorem EW_eq : EW = (mm nM LS XI) := (EW_me ).trans rfl
theorem QL_eq : QL = (msub (mm nX EW oT8) (msc iTJ (mm nM LJ YP))) := rfl
theorem QLL_eq : QLL = (madd mI (msc iTJ (msub (mm nX EW EW) LLJ))) := rfl
theorem CT_eq : CT = (vcat nX (tp CX) (tp CB)) := (memo4 (CT_e )).trans rfl
theorem ob2 (h : Ob.Facts) : ∀ s, s < 4 → Numerics.psd ((ad (ad (ad nX n2) nL) (ad nX n2)) s) ((vcat (ad (ad nX n2) nL) (hcat (ad (ad nX n2) nL) (vcat (ad nX n2) (hcat (ad nX n2) QZ mO) (hcat (ad nX n2) (msc 2 QL) QLL)) mO) (hcat (ad (ad nX n2) nL) (hcat (ad nX n2) (msub mO (msc 2 mI)) mO) (mm (ad nX n2) CT CT))) s) := h.2.1
-- END
def XF : Fam := tr nM XI BO.f
def anL (B : Bil H) (F : Fam) : H →ₗ[ℝ] V where
  toFun := an B F
  map_add' f g := by ext; /-> x✝¹ x✝ : ℕ  ⊢ an B F (f + g) x✝¹ x✝ = (an B F f + an B F g) x✝¹ x✝ -/ simp [an]
  map_smul' c f := by ext; /-> x✝¹ x✝ : ℕ  ⊢ an B F (c • f) x✝¹ x✝ = ((RingHom.id ℝ) c • an B F f) x✝¹ x✝ -/ simp [an]
theorem dot_anL (B n F f x) : dot n (anL B F f) x = B f (vec n F x) := dot_an ..
def Pj (B : Bil H) (n : ℕ → ℕ) (F : Fam) : Bil H := (dot n).compl₁₂ (anL B F) (anL B F)
theorem Pj_apply (B n F f g) : Pj B n F f g = dot n (anL B F f) (anL B F g) := rfl
def Dl : Bil H := kin - Pj kin nX XF
def Bt (f : H) := kin f f + pot vnuc f f + VV f f - MU0 * ov f f - bf n2 n2 AM (anL ov BF f) (anL ov BF f)
theorem kin_X (h : Ob.Facts) (f : H) (u : V) : kin (f - vec nX XF u) (f - vec nX XF u) ≤ Dl f f + dot nX (anL kin XF f - u) (anL kin XF f - u) := by
  have a := psd_bf (ob1 h) u
  --> a : 0 ≤ bf nX nX (msub mI (mm nM XI XK)) u u
  rw [bf_msub, bf_mI, XK_eq, (BT_gm.both nM nM XI XI).bf, ← XF] at a
  --> a : 0 ≤ ((dot nX) u) u - (kin ((vec nX XF) u)) ((vec nX XF) u)
  have b := dot_anL kin nX XF f u
  --> b : ((dot nX) ((anL kin XF) f)) u = (kin f) ((vec nX XF) u)
  simp only [Dl, map_sub, LinearMap.sub_apply, Pj_apply]
  --> ⊢ (kin f) f - (kin ((vec nX XF) u)) f - ((kin f) ((vec nX XF) u) - (kin ((vec nX XF) u)) ((vec nX XF) u)) ≤ (kin f) f - ((dot nX) ((anL kin XF) f)) ((anL kin XF) f) + (((dot nX) ((anL kin XF) f)) ((anL kin XF) f) - ((dot nX) u) ((anL kin XF) f) - (((dot nX) ((anL kin XF) f)) u - ((dot nX) u) u))
  linarith [kin_comm f (vec nX XF u), dot_comm nX u (anL kin XF f)]
theorem jdx (h : Ob.Facts) {y} (m : y ∈ Gsp) (f : H) {θ : ℝ} (t : 0 < θ) {η : V} (e : ∀ v, dot nX η v = ov y (vec nX XF v)) :
    2 * ov y f ≤ θ * Dl f f + 1 / θ * (JJ y y - dot nX η η) + 2 * dot nX η (anL kin XF f) := by
  have a := jd m (f - vec nX XF (anL kin XF f - (1 / θ) • η)) t
  --> a : 2 * (ov y) (f - (vec nX XF) ((anL kin XF) f - (1 / θ) • η)) ≤ θ * (kin (f - (vec nX XF) ((anL kin XF) f - (1 / θ) • η))) (f - (vec nX XF) ((anL kin XF) f - (1 / θ) • η)) + (JJ y) y / θ
  have b := mul_le_mul_of_nonneg_left (kin_X h f (anL kin XF f - (1 / θ) • η)) t.le
  --> b : θ * (kin (f - (vec nX XF) ((anL kin XF) f - (1 / θ) • η))) (f - (vec nX XF) ((anL kin XF) f - (1 / θ) • η)) ≤ θ * ((Dl f) f + ((dot nX) ((anL kin XF) f - ((anL kin XF) f - (1 / θ) • η))) ((anL kin XF) f - ((anL kin XF) f - (1 / θ) • η)))
  rw [map_sub (ov y), ← e, map_sub (dot nX η), map_smul (dot nX η), smul_eq_mul] at a
  --> a : 2 * ((ov y) f - (((dot nX) η) ((anL kin XF) f) - 1 / θ * ((dot nX) η) η)) ≤ …
  rw [sub_sub_cancel] at b
  --> b : … ≤ θ * ((Dl f) f + ((dot nX) ((1 / θ) • η)) ((1 / θ) • η))
  have c : θ * dot nX ((1 / θ) • η) ((1 / θ) • η) = 1 / θ * dot nX η η := by simp only [map_smul, LinearMap.smul_apply, smul_eq_mul]; /-> ⊢ θ * (1 / θ * (1 / θ * ((dot nX) η) η)) = 1 / θ * ((dot nX) η) η -/ field_simp
  linear_combination a + b + c
theorem nuc1 (C : Space) (w g : H) : 2 * ov w g ≤ pot (fun x => 1 / ‖x - C‖) g g + pot (fun x => ‖x - C‖) w w := by
  have i := wI (rad_inv.w1 C) g g; have j := wI (rad_r.w1 C) w w
  --> i : Integrable (fun x => 1 / ‖x - C‖ * (↑g x * ↑g x)) volume
  --> j : Integrable (fun x => ‖x - C‖ * (↑w x * ↑w x)) volume
  rw [pot_apply (rad_inv.w1 C), pot_apply (rad_r.w1 C), ov_apply, ← integral_const_mul, ← integral_add i j]
  --> ⊢ ∫ (a : Space), 2 * (↑w a * ↑g a) ≤ ∫ (a : Space), 1 / ‖a - C‖ * (↑g a * ↑g a) + ‖a - C‖ * (↑w a * ↑w a)
  refine integral_mono_ae (by fun_prop) (i.add j) ?_
  --> ⊢ (fun a => 2 * (↑w a * ↑g a)) ≤ᵐ[volume] fun a => 1 / ‖a - C‖ * (↑g a * ↑g a) + ‖a - C‖ * (↑w a * ↑w a)
  filter_upwards [Measure.ae_ne volume C] with x hx
  --> x : Space;  hx : x ≠ C  ⊢ 2 * (↑w x * ↑g x) ≤ 1 / ‖x - C‖ * (↑g x * ↑g x) + ‖x - C‖ * (↑w x * ↑w x)
  have r := norm_sub_pos_iff.2 hx
  --> r : 0 < ‖x - C‖
  have : 0 ≤ (g x - ‖x - C‖ * w x) ^ 2 / ‖x - C‖ := by positivity
  refine sub_nonneg.1 (this.trans_eq ?_); field_simp; /-> ⊢ (↑g x - ‖x - C‖ * ↑w x) ^ 2 = ↑g x ^ 2 + ‖x - C‖ ^ 2 * ↑w x ^ 2 - ↑g x * ‖x - C‖ * ↑w x * 2 -/ ring
theorem nuc2 (A) (a b g : H) : 2 * ov a g ≤ PV A g g + PR A a a + (PR A b b + 2 * PO A b a) := by
  have p := nuc1 (nC 1 A) (a + b) g; have q := nuc1 (nC (-1) A) (a - b) g
  --> p : 2 * (ov (a + b)) g ≤ ((pot fun x => 1 / ‖x - nC 1 A‖) g) g + ((pot fun x => ‖x - nC 1 A‖) (a + b)) (a + b)
  --> q : 2 * (ov (a - b)) g ≤ ((pot fun x => 1 / ‖x - nC (-1) A‖) g) g + ((pot fun x => ‖x - nC (-1) A‖) (a - b)) (a - b)
  simp only [PV, PR, PO, PK_apply, map_add, map_sub, LinearMap.add_apply, LinearMap.sub_apply, pot_comm _ a b] at p q ⊢; linarith
theorem nuc3 (A) (a b u d : H) : cN A * PV A (u + d) (u + d) ≤ cV A * PV A u u + cE A * (PR A a a - 2 * ov a u) + cE A * (PR A b b + 2 * PO A b a) + 2 * (cN A * ov a d) + cU A * PV A d d := by
  have e := eN_pos A
  --> e : 0 < eN A
  have p := mul_le_mul_of_nonneg_left (nuc2 A a b (u - eN A • d)) (a := cE A) (div_pos (cN_pos A) e).le
  --> p : cE A * (2 * (ov a) (u - eN A • d)) ≤ cE A * (((PV A) (u - eN A • d)) (u - eN A • d) + ((PR A) a) a + (((PR A) b) b + 2 * ((PO A) b) a))
  have c : cN A = cE A * eN A := by unfold cE; /-> ⊢ cN A = cN A / eN A * eN A -/ field_simp
  simp only [cV, cU, c, map_add, map_sub, map_smul, LinearMap.add_apply, LinearMap.sub_apply, LinearMap.smul_apply, smul_eq_mul, PV_comm A d u] at p ⊢; /-> p : cE A * (2 * ((ov a) u - eN A * (ov a) d)) ≤ cE A * (((PV A) u) u - eN A * ((PV A) u) d - eN A * (((PV A) u) d - eN A * ((PV A) d) d) + ((PR A) a) a + (((PR A) b) b + 2 * ((PO A) b) a))  ⊢ cE A * eN A * (((PV A) u) u + ((PV A) u) d + (((PV A) u) d + ((PV A) d) d)) ≤ (cE A * eN A + cE A) * ((PV A) u) u + … + … + 2 * (cE A * eN A * (ov a) d) + cE A * eN A * (1 + eN A) * ((PV A) d) d -/ linarith
theorem vv3 (w u d : H) : 0 ≤ 2 * VV u d - 2 * ov w d + EV * ov d d + iEV * (V2 u u + ov w w - 2 * VV w u) := by
  have a (g) : VV u g = ov (hmul vH u) g := by simp only [VV, PW_apply, ov_apply, hmul_apply]; congr 1; ext; /-> x✝ : Space  ⊢ ↑u x✝ * ↑g x✝ * ↑vH x✝ = ↑vH x✝ * ↑u x✝ * ↑g x✝ -/ ring
  have b : V2 u u = ov (hmul vH u) (hmul vH u) := by simp only [V2, PW_apply, ov_apply, hmul_apply]; congr 1; ext; /-> x✝ : Space  ⊢ ↑u x✝ * ↑u x✝ * (↑vH x✝ * ↑vH x✝) = ↑vH x✝ * ↑u x✝ * (↑vH x✝ * ↑u x✝) -/ ring
  rw [show VV w u = VV u w from PW_comm .., a, a, b]; generalize hmul vH u = v
  --> v : H  ⊢ 0 ≤ 2 * (ov v) d - 2 * (ov w) d + EV * (ov d) d + iEV * ((ov v) v + (ov w) w - 2 * (ov v) w)
  have p := ov_nonneg (v - w + EV • d)
  --> p : 0 ≤ (ov (v - w + EV • d)) (v - w + EV • d)
  simp only [map_add, map_sub, map_smul, LinearMap.add_apply, LinearMap.sub_apply, LinearMap.smul_apply, smul_eq_mul, ov_comm d v, ov_comm d w, ov_comm w v, iEV, EV] at p ⊢; norm_num at p ⊢; /-> p : 0 ≤ (ov v) v - (ov v) w + 1 / 32 * (ov v) d - ((ov v) w - (ov w) w + 1 / 32 * (ov w) d) + 1 / 32 * ((ov v) d - (ov w) d + 1 / 32 * (ov d) d)  ⊢ 0 ≤ 2 * (ov v) d - 2 * (ov w) d + 1 / 32 * (ov d) d + 32 * ((ov v) v + (ov w) w - 2 * (ov v) w) -/ linarith
theorem LS_gm : Gm ov LO.f BO.f LS := by rw [LS_eq]; /-> ⊢ Gm ov LO.f BO.f LS_e -/ exact fo_ov.gram LO BO
theorem LJ_gm : Gm JJ LO.f BO.f LJ := by rw [LJ_eq]; /-> ⊢ Gm JJ LO.f BO.f LJ_e -/ exact fo_JJ.gram LO BO
theorem LLJ_gm : Gm JJ LO.f LO.f LLJ := fo_JJ.gramS JJ_comm LO
theorem ob (l : Lat.Facts) (h : Ob.Facts) (f : H) (η b : V) : 2 * (dot nX η (anL kin XF f) + dot n2 b (anL ov BF f)) + TH1 * Dl f f ≤
    Bt f + dot (ad nX n2) (ap nX (tp CX) η + ap n2 (tp CB) b) (ap nX (tp CX) η + ap n2 (tp CB) b) := by
  obtain ⟨z, hz⟩ : ∃ z, z = cat nX (anL kin XF f) (anL ov BF f) := ⟨_, rfl⟩
  obtain ⟨P, hP⟩ : ∃ P : Mx → H, ∀ A, vec nM BO.f (ap (ad nX n2) A z) = P A := ⟨_, fun _ => rfl⟩
  have hu : vec nX XF (ap (ad nX n2) LL z) = P LP := by rw [← hP, LP_eq, XT_eq, ap_mm, tp_tp, vec_tr nX, XF]
  obtain ⟨d, hd⟩ : ∃ d, f - P LP = d := ⟨_, rfl⟩
  have hf : P LP + d = f := by rw [← hd]; /-> ⊢ P LP + (f - P LP) = f -/ abel
  have la := lat l d
  --> la : ∑ A ∈ range 5, cU A * ((PV A) d) d - (VV d) d + (MU0 + EV) * (ov d) d ≤ TH * (kin d) d + ((dot nL) (an ov LO.f d)) (an ov LO.f d)
  have le := dot_an ov nL LO.f d (an ov LO.f d)
  --> le : ((dot nL) (an ov LO.f d)) (an ov LO.f d) = (ov d) ((vec nL LO.f) (an ov LO.f d))
  generalize an ov LO.f d = ℓ at la le
  --> ℓ : V
  --> la : ∑ A ∈ range 5, cU A * ((PV A) d) d - (VV d) d + (MU0 + EV) * (ov d) d ≤ TH * (kin d) d + ((dot nL) ℓ) ℓ
  --> le : ((dot nL) ℓ) ℓ = (ov d) ((vec nL LO.f) ℓ)
  have p := psd_bf (ob2 h) (cat (ad (ad nX n2) nL) (cat (ad nX n2) z ℓ) (cat nX η b))
  --> p : 0 ≤ bf (ad (ad (ad nX n2) nL) (ad nX n2)) (ad (ad (ad nX n2) nL) (ad nX n2)) (vcat (ad (ad nX n2) nL) (hcat (ad (ad nX n2) nL) (vcat (ad nX n2) (hcat (ad nX n2) QZ mO) (hcat (ad nX n2) (msc 2 QL) QLL)) mO) (hcat (ad (ad nX n2) nL) (hcat (ad nX n2) (msub mO (msc 2 mI)) mO) (mm (ad nX n2) CT CT))) (cat (ad (ad nX n2) nL) (cat (ad nX n2) z ℓ) (cat nX η b)) (cat (ad (ad nX n2) nL) (cat (ad nX n2) z ℓ) (cat nX η b))
  simp only [bf_vcat, bf_hcat, bf_mO, bf_msc, bf_msub, bf_mI, add_zero] at p
  --> p : 0 ≤ bf (ad nX n2) (ad nX n2) QZ z z + (2 * bf nL (ad nX n2) QL ℓ z + bf nL nL QLL ℓ ℓ) + (0 - 2 * ((dot (ad nX n2)) (cat nX η b)) z + bf (ad nX n2) (ad nX n2) (mm (ad nX n2) CT CT) (cat nX η b) (cat nX η b))
  have ct : bf (ad nX n2) (ad nX n2) (mm (ad nX n2) CT CT) (cat nX η b) (cat nX η b) = dot (ad nX n2) (ap nX (tp CX) η + ap n2 (tp CB) b) (ap nX (tp CX) η + ap n2 (tp CB) b) := by
    rw [bf_mm, bf, CT_eq, ap_vcat]
  have dz : dot (ad nX n2) (cat nX η b) z = dot nX η (anL kin XF f) + dot n2 b (anL ov BF f) := by
    simp only [hz, dot_apply, ad, sum_range_add, ← sum_add_distrib (s := range 4)]
    --> ⊢ ∑ s ∈ range 4, (∑ i ∈ range (nX s), cat nX η b s i * cat nX ((anL kin XF) f) ((anL ov BF) f) s i + ∑ x ∈ range (n2 s), cat nX η b s (nX s + x) * cat nX ((anL kin XF) f) ((anL ov BF) f) s (nX s + x)) = ∑ x ∈ range 4, (∑ i ∈ range (nX x), η x i * (anL kin XF) f x i + ∑ i ∈ range (n2 x), b x i * (anL ov BF) f x i)
    refine sum_congr rfl fun s _ => congrArg₂ _ (sum_congr rfl fun i hi => ?_) (by simp [cat]); /-> s : ℕ;  x✝ : s ∈ range 4;  i : ℕ;  hi : i ∈ range (nX s)  ⊢ cat nX η b s i * cat nX ((anL kin XF) f) ((anL ov BF) f) s i = η s i * (anL kin XF) f s i -/ simp [cat, mem_range.1 hi]
  have sg (v) : dot nX (ap (ad nX n2) SG z) v = dot nX (anL kin XF f - ap (ad nX n2) LL z) v := by
    rw [← bf, SG_eq, bf_msub, LinearMap.map_sub₂]; congr 1; /-> ⊢ bf (ad nX n2) nX (vcat nX mI mO) z v = ((dot nX) ((anL kin XF) f)) v -/ rw [hz, bf_vcat, bf_mI, bf_mO, add_zero]
  have k := kin_X h f (ap (ad nX n2) LL z); rw [hu, hd, ← sg, dot_comm, ← sg] at k
  --> k : (kin d) d ≤ (Dl f) f + ((dot nX) (ap (ad nX n2) SG z)) (ap (ad nX n2) SG z)
  have he (v) : dot nX (ap (ad nX n2) EY z + ap nL EW ℓ) v = ov (P YP + vec nL LO.f ℓ) (vec nX XF v) := by
    rw [LinearMap.map_add₂, LinearMap.map_add₂, ← bf, ← bf, EW_eq, (LS_gm.right nM XI).bf, EY_eq, SX_eq, bf_mm, bf_mm, BS_gm.bf, hP, vec_tr, XF]
  have j := jdx h (add_mem (hP YP ▸ vec_mem BO.mem _ _) (vec_mem LO.mem nL ℓ)) f (θ := THJ) (by norm_num [THJ]) he
  --> j : 2 * (ov (P YP + (vec nL LO.f) ℓ)) f ≤ THJ * (Dl f) f + 1 / THJ * ((JJ (P YP + (vec nL LO.f) ℓ)) (P YP + (vec nL LO.f) ℓ) - ((dot nX) (ap (ad nX n2) EY z + ap nL EW ℓ)) (ap (ad nX n2) EY z + ap nL EW ℓ)) + 2 * ((dot nX) (ap (ad nX n2) EY z + ap nL EW ℓ)) ((anL kin XF) f)
  have j2 := he (ap (ad nX n2) LL z); rw [hu] at j2
  --> j2 : ((dot nX) (ap (ad nX n2) EY z + ap nL EW ℓ)) (ap (ad nX n2) LL z) = (ov (P YP + (vec nL LO.f) ℓ)) (P LP)
  have j3 := sg (ap (ad nX n2) EY z + ap nL EW ℓ); rw [dot_comm, dot_comm nX (_ - _), map_sub] at j3
  --> j3 : ((dot nX) (ap (ad nX n2) EY z + ap nL EW ℓ)) (ap (ad nX n2) SG z) = ((dot nX) (ap (ad nX n2) EY z + ap nL EW ℓ)) ((anL kin XF) f) - ((dot nX) (ap (ad nX n2) EY z + ap nL EW ℓ)) (ap (ad nX n2) LL z)
  have j4 := congrArg (ov (P YP + vec nL LO.f ℓ)) hd; rw [map_sub] at j4
  --> j4 : (ov (P YP + (vec nL LO.f) ℓ)) f - (ov (P YP + (vec nL LO.f) ℓ)) (P LP) = (ov (P YP + (vec nL LO.f) ℓ)) d
  have q0 : bf (ad nX n2) (ad nX n2) (hcat nX (vcat nX mI mO) (msub (msc 2 YY) (vcat nX mO AM))) z z = kin f f - Dl f f + 2 * ov f (vec n2 BF (ap (ad nX n2) YY z)) - bf n2 n2 AM (anL ov BF f) (anL ov BF f) := by
    rw [← dot_anL, dot_comm, ← bf]; simp only [hz, bf_hcat, bf_vcat, bf_msub, bf_msc, bf_mI, bf_mO, Dl, LinearMap.sub_apply, Pj_apply]; /-> ⊢ ((dot nX) ((anL kin XF) f)) ((anL kin XF) f) + 0 + (2 * bf (ad nX n2) n2 YY (cat nX ((anL kin XF) f) ((anL ov BF) f)) ((anL ov BF) f) - (0 + …)) = (kin f) f - ((kin f) f - ((dot nX) ((anL kin XF) f)) ((anL kin XF) f)) + 2 * bf (ad nX n2) n2 YY (cat nX ((anL kin XF) f) ((anL ov BF) f)) ((anL ov BF) f) - bf n2 n2 AM ((anL ov BF) f) ((anL ov BF) f) -/ ring
  have xp (v) : vec nM BO.f (ap n2 XP v) = vec n2 BF v := by rw [vec_tr, tr_XP, BF]
  have ql : bf nL (ad nX n2) QL ℓ z = iTJ * dot nX (ap (ad nX n2) EY z) (ap nL EW ℓ) - dot nX (ap nL EW ℓ) (ap (ad nX n2) SG z) - iTJ * JJ (vec nL LO.f ℓ) (P YP) := by
    rw [QL_eq, bf_msub, bf_msc, bf_mm, bf_mm', LJ_gm.bf, hP, oT8_eq, bf_msub, bf_msc, bf, bf, dot_comm nX (ap _ SG z)]
  have yp := congrArg (fun y => ov y d) (hP YP)
  --> yp : (ov ((vec nM BO.f) (ap (ad nX n2) YP z))) d = (ov (P YP)) d
  conv_lhs at yp => simp only [YP_eq, ap_madd, ap_msub, ap_msc, ap_msum, ap_mm, tp_tp, map_add, map_sub, map_smul, map_sum, hP, xp, LinearMap.add_apply, LinearMap.sub_apply, LinearMap.smul_apply, LinearMap.sum_apply, smul_eq_mul]
  --> yp : MU0 * (ov (P LP)) d - (ov (P VP)) d + ∑ x ∈ range 5, cN x * (ov (P (WP x))) d + (ov ((vec n2 BF) (ap (ad nX n2) YY z))) d = (ov (P YP)) d
  rw [ct, dz, ql] at p
  --> p : 0 ≤ bf (ad nX n2) (ad nX n2) QZ z z + (2 * (iTJ * ((dot nX) (ap (ad nX n2) EY z)) (ap nL EW ℓ) - ((dot nX) (ap nL EW ℓ)) (ap (ad nX n2) SG z) - iTJ * (JJ ((vec nL LO.f) ℓ)) (P YP)) + bf nL nL QLL ℓ ℓ) + (0 - 2 * (((dot nX) η) ((anL kin XF) f) + ((dot n2) b) ((anL ov BF) f)) + ((dot (ad nX n2)) (ap nX (tp CX) η + ap n2 (tp CB) b)) (ap nX (tp CX) η + ap n2 (tp CB) b))
  simp only [QZ_eq, QLL_eq, oT1_eq, oT2_eq, oT3_eq, oT4_eq, oT5_eq, oT6_eq, oT7_eq, MV_eq, SLP_eq, SC_eq, bf_madd, bf_msub, bf_msc, bf_msum, bf_mm, bf_mI, q0,
    BS_gm.bf, BG_gm.bf, BH_gm.bf, BJ_gm.bf, BQ_gm.bf, LLJ_gm.bf, fun A => (BV_gm A).bf, fun A => (BR_gm A).bf, (BR_gm 4).rs.bf, hP, xp] at p
  generalize vec (rs nM) (rs BO.f) (ap (ad nX n2) WQ z) = wb at p
  --> wb : H
  generalize vec n2 BF (ap (ad nX n2) YY z) = cy at p yp
  --> cy : H
  --> yp : MU0 * (ov (P LP)) d - (ov (P VP)) d + ∑ x ∈ range 5, cN x * (ov (P (WP x))) d + (ov cy) d = (ov (P YP)) d
  have n := sum_le_sum fun A (_ : A ∈ range 5) => nuc3 A (P (WP A)) (if A = 4 then wb else 0) (P LP) d
  --> n : ∑ i ∈ range 5, cN i * ((PV i) (P LP + d)) (P LP + d) ≤ ∑ i ∈ range 5, (cV i * ((PV i) (P LP)) (P LP) + cE i * (((PR i) (P (WP i))) (P (WP i)) - 2 * (ov (P (WP i))) (P LP)) + cE i * (((PR i) (if i = 4 then wb else 0)) (if i = 4 then wb else 0) + 2 * ((PO i) (if i = 4 then wb else 0)) (P (WP i))) + 2 * (cN i * (ov (P (WP i))) d) + cU i * ((PV i) d) d)
  have n4 : ∑ A ∈ range 5, cE A * (PR A (if A = 4 then wb else 0) (if A = 4 then wb else 0) + 2 * PO A (if A = 4 then wb else 0) (P (WP A))) = cE 4 * (PR 4 wb wb + 2 * PO 4 wb (P (WP 4))) := by
    simp [sum_range_succ]
  simp only [sum_add_distrib, n4, hf, ← mul_sum] at n
  --> n : ∑ x ∈ range 5, cN x * ((PV x) f) f ≤ ∑ x ∈ range 5, cV x * ((PV x) (P LP)) (P LP) + ∑ x ∈ range 5, cE x * (((PR x) (P (WP x))) (P (WP x)) - 2 * (ov (P (WP x))) (P LP)) + cE 4 * (((PR 4) wb) wb + 2 * ((PO 4) wb) (P (WP 4))) + 2 * ∑ i ∈ range 5, cN i * (ov (P (WP i))) d + ∑ x ∈ range 5, cU x * ((PV x) d) d
  have v := vv3 (P VP) (P LP) d
  --> v : 0 ≤ 2 * (VV (P LP)) d - 2 * (ov (P VP)) d + EV * (ov d) d + iEV * ((V2 (P LP)) (P LP) + (ov (P VP)) (P VP) - 2 * (VV (P VP)) (P LP))
  have ex (B : Bil H) (c : ∀ f g, B f g = B g f) : B f f = B (P LP) (P LP) + 2 * B (P LP) d + B d d := by
    rw [← hf]; simp only [map_add, LinearMap.add_apply, c d (P LP)]; /-> ⊢ (B (P LP)) (P LP) + (B (P LP)) d + ((B (P LP)) d + (B d) d) = (B (P LP)) (P LP) + 2 * (B (P LP)) d + (B d) d -/ ring
  have cy1 : ov cy d = ov f cy - ov (P LP) cy := by rw [ov_comm, ← hd, LinearMap.map_sub₂]
  rw [Bt, pot_vnuc, ex VV (PW_comm _), ex ov ov_comm]
  --> ⊢ … ≤ (kin f) f + -∑ A ∈ range 5, cN A * ((PV A) f) f + ((VV (P LP)) (P LP) + 2 * (VV (P LP)) d + (VV d) d) - MU0 * ((ov (P LP)) (P LP) + 2 * (ov (P LP)) d + (ov d) d) - bf n2 n2 AM ((anL ov BF) f) ((anL ov BF) f) + …
  rw [ov_comm] at le
  --> le : ((dot nL) ℓ) ℓ = (ov ((vec nL LO.f) ℓ)) d
  simp only [bf, map_add (dot nX _), LinearMap.map_add₂ (dot nX), map_add (JJ _), LinearMap.map_add₂ JJ, LinearMap.map_add₂ ov, JJ_comm (P YP) (vec nL _ _), dot_comm nX (ap nL EW ℓ) (ap _ EY z),
    show TH = 111 / 256 by norm_num [TH], show TH1 = 341 / 1280 by norm_num [TH1], iTJ, show THJ = 3 / 10 by norm_num [THJ]] at p j j2 j3 j4 la ⊢
  --> j2 : ((dot nX) (ap (ad nX n2) EY z)) (ap (ad nX n2) LL z) + ((dot nX) (ap nL EW ℓ)) (ap (ad nX n2) LL z) = (ov (P YP)) (P LP) + (ov ((vec nL LO.f) ℓ)) (P LP)
  --> j3 : ((dot nX) (ap (ad nX n2) EY z)) (ap (ad nX n2) SG z) + ((dot nX) (ap nL EW ℓ)) (ap (ad nX n2) SG z) = ((dot nX) (ap (ad nX n2) EY z)) ((anL kin XF) f) + ((dot nX) (ap nL EW ℓ)) ((anL kin XF) f) - (((dot nX) (ap (ad nX n2) EY z)) (ap (ad nX n2) LL z) + ((dot nX) (ap nL EW ℓ)) (ap (ad nX n2) LL z))
  --> j4 : (ov (P YP)) f + (ov ((vec nL LO.f) ℓ)) f - ((ov (P YP)) (P LP) + (ov ((vec nL LO.f) ℓ)) (P LP)) = (ov (P YP)) d + (ov ((vec nL LO.f) ℓ)) d
  --> la : ∑ A ∈ range 5, cU A * ((PV A) d) d - (VV d) d + (MU0 + EV) * (ov d) d ≤ 111 / 256 * (kin d) d + ((dot nL) ℓ) ℓ
  --> ⊢ … + 341 / 1280 * (Dl f) f ≤ … - ((dot n2) (ap n2 AM ((anL ov BF) f))) ((anL ov BF) f) + …
  linear_combination p + j + n + v + la + (111 / 256) * k + 2 * le + 2 * j2 - 2 * j3 - 2 * j4 + 2 * yp - 2 * cy1
end BB
end
end

-- Module Tail
def Tail.Facts : Prop :=
  (∀ «q» : ℕ, «q» < ((Numerics.«BN») + (1 : ℕ)) → (Numerics.psd (3 : ℕ) fun «A» «B» : ℕ => (((Numerics.«de» «A» «B») * (Numerics.«tco» «A» «q»)) - (Numerics.«TQq» «q» «A» «B»)))) ∧
  True
section
noncomputable section
namespace BB
open QM Finset Real
open Numerics hiding psd
def fro (a b : ℕ → ℕ) (W M : Mx) := ∑ s ∈ range 4, ∑ i ∈ range (a s), ∑ j ∈ range (b s), W s i j * M s i j
-- GEN
theorem BC_at0 (i j : ℕ) : BC 0 i j = BC_0 i j := by unfold BC; rw [if_pos rfl]
theorem KS_at0 (A i j : ℕ) : KS A 0 i j = KS_0 A i j := by unfold KS; /-> ⊢ (if 0 = 0 then KS_0 A i j else if 0 = 1 then KS_1 A i j else if 0 = 2 then KS_2 A i j else if 0 = 3 then KS_3 A i j else KS_e A 0 i j) = KS_0 A i j -/ rw [if_pos rfl]
theorem KX_sp0 (A i j : ℕ) : KX_0 A i j = KX_e A 0 i j := by simp only [KX_0, KX_e, BC_at0, KS_at0]
theorem BC_at1 (i j : ℕ) : BC 1 i j = BC_1 i j := by unfold BC; rw [if_neg (by decide : ¬(1:ℕ) = 0), if_pos rfl]
theorem KS_at1 (A i j : ℕ) : KS A 1 i j = KS_1 A i j := by unfold KS; /-> ⊢ (if 1 = 0 then KS_0 A i j else if 1 = 1 then KS_1 A i j else if 1 = 2 then KS_2 A i j else if 1 = 3 then KS_3 A i j else KS_e A 1 i j) = KS_1 A i j -/ rw [if_neg (by decide : ¬(1:ℕ) = 0), if_pos rfl]
theorem KX_sp1 (A i j : ℕ) : KX_1 A i j = KX_e A 1 i j := by simp only [KX_1, KX_e, BC_at1, KS_at1]
theorem BC_at2 (i j : ℕ) : BC 2 i j = BC_2 i j := by unfold BC; rw [if_neg (by decide : ¬(2:ℕ) = 0), if_neg (by decide : ¬(2:ℕ) = 1), if_pos rfl]
theorem KS_at2 (A i j : ℕ) : KS A 2 i j = KS_2 A i j := by unfold KS; /-> ⊢ (if 2 = 0 then KS_0 A i j else if 2 = 1 then KS_1 A i j else if 2 = 2 then KS_2 A i j else if 2 = 3 then KS_3 A i j else KS_e A 2 i j) = KS_2 A i j -/ rw [if_neg (by decide : ¬(2:ℕ) = 0), if_neg (by decide : ¬(2:ℕ) = 1), if_pos rfl]
theorem KX_sp2 (A i j : ℕ) : KX_2 A i j = KX_e A 2 i j := by simp only [KX_2, KX_e, BC_at2, KS_at2]
theorem KX_me (A : ℕ) : KX A = KX_e A := by
  funext s i j; unfold KX; rw [KX_sp0, KX_sp1, KX_sp2]; /-> s i j : ℕ  ⊢ (if s = 0 then KX_e A 0 i j else if s = 1 then KX_e A 1 i j else if s = 2 then KX_e A 2 i j else if s = 3 then KX_3 A i j else KX_e A s i j) = KX_e A s i j -/ exact congrFun (congrFun (congrFun (memo4 (KX_e A)) s) i) j
theorem KX_eq (A ) : KX A = (mm nB (KS A) BC) := (KX_me A).trans rfl
theorem DA_at0 (A i j : ℕ) : DA A 0 i j = DA_0 A i j := by unfold DA; /-> ⊢ (if 0 = 0 then DA_0 A i j else if 0 = 1 then DA_1 A i j else if 0 = 2 then DA_2 A i j else DA_3 A i j) = DA_0 A i j -/ rw [if_pos rfl]
theorem DS_sp0 (A i j : ℕ) : DS_0 A i j = DS_e A 0 i j := by simp only [DS_0, DS_e, BS_at0, DA_at0]
theorem DA_at1 (A i j : ℕ) : DA A 1 i j = DA_1 A i j := by unfold DA; /-> ⊢ (if 1 = 0 then DA_0 A i j else if 1 = 1 then DA_1 A i j else if 1 = 2 then DA_2 A i j else DA_3 A i j) = DA_1 A i j -/ rw [if_neg (by decide : ¬(1:ℕ) = 0), if_pos rfl]
theorem DS_sp1 (A i j : ℕ) : DS_1 A i j = DS_e A 1 i j := by simp only [DS_1, DS_e, BS_at1, DA_at1]
theorem DA_at2 (A i j : ℕ) : DA A 2 i j = DA_2 A i j := by unfold DA; rw [if_neg (by decide : ¬(2:ℕ) = 0), if_neg (by decide : ¬(2:ℕ) = 1), if_pos rfl]
theorem DS_sp2 (A i j : ℕ) : DS_2 A i j = DS_e A 2 i j := by simp only [DS_2, DS_e, BS_at2, DA_at2]
theorem DS_me (A : ℕ) : DS A = DS_e A := by
  funext s i j; unfold DS; rw [DS_sp0, DS_sp1, DS_sp2]; /-> s i j : ℕ  ⊢ (if s = 0 then DS_e A 0 i j else if s = 1 then DS_e A 1 i j else if s = 2 then DS_e A 2 i j else if s = 3 then DS_3 A i j else DS_e A s i j) = DS_e A s i j -/ exact congrFun (congrFun (congrFun (memo4 (DS_e A)) s) i) j
theorem DS_eq (A ) : DS A = (mm nM (DA A) (tp BS)) := (DS_me A).trans rfl
theorem DS_at0 (A i j : ℕ) : DS A 0 i j = DS_0 A i j := by unfold DS; /-> ⊢ (if 0 = 0 then DS_0 A i j else if 0 = 1 then DS_1 A i j else if 0 = 2 then DS_2 A i j else if 0 = 3 then DS_3 A i j else DS_e A 0 i j) = DS_0 A i j -/ rw [if_pos rfl]
theorem DX_sp0 (A i j : ℕ) : DX_0 A i j = DX_e A 0 i j := by simp only [DX_0, DX_e, BC_at0, DS_at0]
theorem DS_at1 (A i j : ℕ) : DS A 1 i j = DS_1 A i j := by unfold DS; /-> ⊢ (if 1 = 0 then DS_0 A i j else if 1 = 1 then DS_1 A i j else if 1 = 2 then DS_2 A i j else if 1 = 3 then DS_3 A i j else DS_e A 1 i j) = DS_1 A i j -/ rw [if_neg (by decide : ¬(1:ℕ) = 0), if_pos rfl]
theorem DX_sp1 (A i j : ℕ) : DX_1 A i j = DX_e A 1 i j := by simp only [DX_1, DX_e, BC_at1, DS_at1]
theorem DS_at2 (A i j : ℕ) : DS A 2 i j = DS_2 A i j := by unfold DS; /-> ⊢ (if 2 = 0 then DS_0 A i j else if 2 = 1 then DS_1 A i j else if 2 = 2 then DS_2 A i j else if 2 = 3 then DS_3 A i j else DS_e A 2 i j) = DS_2 A i j -/ rw [if_neg (by decide : ¬(2:ℕ) = 0), if_neg (by decide : ¬(2:ℕ) = 1), if_pos rfl]
theorem DX_sp2 (A i j : ℕ) : DX_2 A i j = DX_e A 2 i j := by simp only [DX_2, DX_e, BC_at2, DS_at2]
theorem DX_me (A : ℕ) : DX A = DX_e A := by
  funext s i j; unfold DX; rw [DX_sp0, DX_sp1, DX_sp2]; /-> s i j : ℕ  ⊢ (if s = 0 then DX_e A 0 i j else if s = 1 then DX_e A 1 i j else if s = 2 then DX_e A 2 i j else if s = 3 then DX_3 A i j else DX_e A s i j) = DX_e A s i j -/ exact congrFun (congrFun (congrFun (memo4 (DX_e A)) s) i) j
theorem DX_eq (A ) : DX A = (mm nB (DS A) BC) := (DX_me A).trans rfl
theorem DX_at0 (A i j : ℕ) : DX A 0 i j = DX_0 A i j := by unfold DX; /-> ⊢ (if 0 = 0 then DX_0 A i j else if 0 = 1 then DX_1 A i j else if 0 = 2 then DX_2 A i j else if 0 = 3 then DX_3 A i j else DX_e A 0 i j) = DX_0 A i j -/ rw [if_pos rfl]
theorem KX_at0 (A i j : ℕ) : KX A 0 i j = KX_0 A i j := by unfold KX; /-> ⊢ (if 0 = 0 then KX_0 A i j else if 0 = 1 then KX_1 A i j else if 0 = 2 then KX_2 A i j else if 0 = 3 then KX_3 A i j else KX_e A 0 i j) = KX_0 A i j -/ rw [if_pos rfl]
theorem GC_sp0 (A i j : ℕ) : GC_0 A i j = GC_e A 0 i j := by simp only [GC_0, GC_e, BC_at0, DX_at0, KX_at0]
theorem DX_at1 (A i j : ℕ) : DX A 1 i j = DX_1 A i j := by unfold DX; /-> ⊢ (if 1 = 0 then DX_0 A i j else if 1 = 1 then DX_1 A i j else if 1 = 2 then DX_2 A i j else if 1 = 3 then DX_3 A i j else DX_e A 1 i j) = DX_1 A i j -/ rw [if_neg (by decide : ¬(1:ℕ) = 0), if_pos rfl]
theorem KX_at1 (A i j : ℕ) : KX A 1 i j = KX_1 A i j := by unfold KX; /-> ⊢ (if 1 = 0 then KX_0 A i j else if 1 = 1 then KX_1 A i j else if 1 = 2 then KX_2 A i j else if 1 = 3 then KX_3 A i j else KX_e A 1 i j) = KX_1 A i j -/ rw [if_neg (by decide : ¬(1:ℕ) = 0), if_pos rfl]
theorem GC_sp1 (A i j : ℕ) : GC_1 A i j = GC_e A 1 i j := by simp only [GC_1, GC_e, BC_at1, DX_at1, KX_at1]
theorem DX_at2 (A i j : ℕ) : DX A 2 i j = DX_2 A i j := by unfold DX; rw [if_neg (by decide : ¬(2:ℕ) = 0), if_neg (by decide : ¬(2:ℕ) = 1), if_pos rfl]
theorem KX_at2 (A i j : ℕ) : KX A 2 i j = KX_2 A i j := by unfold KX; /-> ⊢ (if 2 = 0 then KX_0 A i j else if 2 = 1 then KX_1 A i j else if 2 = 2 then KX_2 A i j else if 2 = 3 then KX_3 A i j else KX_e A 2 i j) = KX_2 A i j -/ rw [if_neg (by decide : ¬(2:ℕ) = 0), if_neg (by decide : ¬(2:ℕ) = 1), if_pos rfl]
theorem GC_sp2 (A i j : ℕ) : GC_2 A i j = GC_e A 2 i j := by simp only [GC_2, GC_e, BC_at2, DX_at2, KX_at2]
theorem GC_me (A : ℕ) : GC A = GC_e A := by
  funext s i j; unfold GC; rw [GC_sp0, GC_sp1, GC_sp2]; /-> s i j : ℕ  ⊢ (if s = 0 then GC_e A 0 i j else if s = 1 then GC_e A 1 i j else if s = 2 then GC_e A 2 i j else if s = 3 then GC_3 A i j else GC_e A s i j) = GC_e A s i j -/ exact congrFun (congrFun (congrFun (memo4 (GC_e A)) s) i) j
theorem GC_eq (A ) : GC A = (msub (msc Hf (mm nB BC (tp (KX A)))) (DX A)) := (GC_me A).trans rfl
theorem EA_at0 (A i j : ℕ) : EA A 0 i j = EA_0 A i j := by unfold EA; rw [if_pos rfl]
theorem GC_at0 (A i j : ℕ) : GC A 0 i j = GC_0 A i j := by unfold GC; rw [if_pos rfl]
theorem RR_sp0 (A i j : ℕ) : RR_0 A i j = RR_e A 0 i j := by simp only [RR_0, RR_e, DA_at0, EA_at0, GC_at0, XP_at0]
theorem EA_at1 (A i j : ℕ) : EA A 1 i j = EA_1 A i j := by unfold EA; rw [if_neg (by decide : ¬(1:ℕ) = 0), if_pos rfl]
theorem GC_at1 (A i j : ℕ) : GC A 1 i j = GC_1 A i j := by unfold GC; rw [if_neg (by decide : ¬(1:ℕ) = 0), if_pos rfl]
theorem RR_sp1 (A i j : ℕ) : RR_1 A i j = RR_e A 1 i j := by simp only [RR_1, RR_e, DA_at1, EA_at1, GC_at1, XP_at1]
theorem EA_at2 (A i j : ℕ) : EA A 2 i j = EA_2 A i j := by unfold EA; rw [if_neg (by decide : ¬(2:ℕ) = 0), if_neg (by decide : ¬(2:ℕ) = 1), if_pos rfl]
theorem GC_at2 (A i j : ℕ) : GC A 2 i j = GC_2 A i j := by unfold GC; rw [if_neg (by decide : ¬(2:ℕ) = 0), if_neg (by decide : ¬(2:ℕ) = 1), if_pos rfl]
theorem RR_sp2 (A i j : ℕ) : RR_2 A i j = RR_e A 2 i j := by simp only [RR_2, RR_e, DA_at2, EA_at2, GC_at2, XP_at2]
theorem RR_me (A : ℕ) : RR A = RR_e A := by
  funext s i j; unfold RR; rw [RR_sp0, RR_sp1, RR_sp2]; /-> s i j : ℕ  ⊢ (if s = 0 then RR_e A 0 i j else if s = 1 then RR_e A 1 i j else if s = 2 then RR_e A 2 i j else if s = 3 then RR_3 A i j else RR_e A s i j) = RR_e A s i j -/ exact congrFun (congrFun (congrFun (memo4 (RR_e A)) s) i) j
theorem RR_eq (A ) : RR A = (madd (DA A) (mm n2 (madd (msc Hf (EA A)) (tp (GC A))) (tp XP))) := (RR_me A).trans rfl
theorem RR_at0 (A i j : ℕ) : RR A 0 i j = RR_0 A i j := by unfold RR; rw [if_pos rfl]
theorem YS_sp0 (A i j : ℕ) : YS_0 A i j = YS_e A 0 i j := by simp only [YS_0, YS_e, BC_at0, BS_at0, KS_at0, RR_at0]
theorem RR_at1 (A i j : ℕ) : RR A 1 i j = RR_1 A i j := by unfold RR; rw [if_neg (by decide : ¬(1:ℕ) = 0), if_pos rfl]
theorem YS_sp1 (A i j : ℕ) : YS_1 A i j = YS_e A 1 i j := by simp only [YS_1, YS_e, BC_at1, BS_at1, KS_at1, RR_at1]
theorem RR_at2 (A i j : ℕ) : RR A 2 i j = RR_2 A i j := by unfold RR; rw [if_neg (by decide : ¬(2:ℕ) = 0), if_neg (by decide : ¬(2:ℕ) = 1), if_pos rfl]
theorem YS_sp2 (A i j : ℕ) : YS_2 A i j = YS_e A 2 i j := by simp only [YS_2, YS_e, BC_at2, BS_at2, KS_at2, RR_at2]
theorem YS_me (A : ℕ) : YS A = YS_e A := by
  funext s i j; unfold YS; rw [YS_sp0, YS_sp1, YS_sp2]; /-> s i j : ℕ  ⊢ (if s = 0 then YS_e A 0 i j else if s = 1 then YS_e A 1 i j else if s = 2 then YS_e A 2 i j else if s = 3 then YS_3 A i j else YS_e A s i j) = YS_e A s i j -/ exact congrFun (congrFun (congrFun (memo4 (YS_e A)) s) i) j
theorem YS_eq (A ) : YS A = (msub (mm nB BC (tp (KS A))) (mm nM (RR A) (tp BS))) := (YS_me A).trans rfl
theorem YS_at0 (A i j : ℕ) : YS A 0 i j = YS_0 A i j := by unfold YS; rw [if_pos rfl]
theorem YX_sp0 (A i j : ℕ) : YX_0 A i j = YX_e A 0 i j := by simp only [YX_0, YX_e, XI_at0, YS_at0]
theorem YS_at1 (A i j : ℕ) : YS A 1 i j = YS_1 A i j := by unfold YS; rw [if_neg (by decide : ¬(1:ℕ) = 0), if_pos rfl]
theorem YX_sp1 (A i j : ℕ) : YX_1 A i j = YX_e A 1 i j := by simp only [YX_1, YX_e, XI_at1, YS_at1]
theorem YS_at2 (A i j : ℕ) : YS A 2 i j = YS_2 A i j := by unfold YS; rw [if_neg (by decide : ¬(2:ℕ) = 0), if_neg (by decide : ¬(2:ℕ) = 1), if_pos rfl]
theorem YX_sp2 (A i j : ℕ) : YX_2 A i j = YX_e A 2 i j := by simp only [YX_2, YX_e, XI_at2, YS_at2]
theorem YX_me (A : ℕ) : YX A = YX_e A := …  -- left out, as it's much like another proof
theorem YX_eq (A ) : YX A = (mm nM (YS A) XI) := (YX_me A).trans rfl
theorem CX_at0 (i j : ℕ) : CX 0 i j = CX_0 i j := by unfold CX; rw [if_pos rfl]
theorem YX_at0 (A i j : ℕ) : YX A 0 i j = YX_0 A i j := by unfold YX; rw [if_pos rfl]
theorem YC_sp0 (A i j : ℕ) : YC_0 A i j = YC_e A 0 i j := by simp only [YC_0, YC_e, CX_at0, YX_at0]
theorem CX_at1 (i j : ℕ) : CX 1 i j = CX_1 i j := by unfold CX; rw [if_neg (by decide : ¬(1:ℕ) = 0), if_pos rfl]
theorem YX_at1 (A i j : ℕ) : YX A 1 i j = YX_1 A i j := by unfold YX; rw [if_neg (by decide : ¬(1:ℕ) = 0), if_pos rfl]
theorem YC_sp1 (A i j : ℕ) : YC_1 A i j = YC_e A 1 i j := by simp only [YC_1, YC_e, CX_at1, YX_at1]
theorem CX_at2 (i j : ℕ) : CX 2 i j = CX_2 i j := by unfold CX; rw [if_neg (by decide : ¬(2:ℕ) = 0), if_neg (by decide : ¬(2:ℕ) = 1), if_pos rfl]
theorem YX_at2 (A i j : ℕ) : YX A 2 i j = YX_2 A i j := by unfold YX; rw [if_neg (by decide : ¬(2:ℕ) = 0), if_neg (by decide : ¬(2:ℕ) = 1), if_pos rfl]
theorem YC_sp2 (A i j : ℕ) : YC_2 A i j = YC_e A 2 i j := by simp only [YC_2, YC_e, CX_at2, YX_at2]
theorem YC_me (A : ℕ) : YC A = YC_e A := …  -- left out, as it's much like another proof
theorem YC_eq (A ) : YC A = (mm nX (YX A) CX) := (YC_me A).trans rfl
theorem CJ_sp0 (A i j : ℕ) : CJ_0 A i j = CJ_e A 0 i j := by simp only [CJ_0, CJ_e, BC_at0]
theorem CJ_sp1 (A i j : ℕ) : CJ_1 A i j = CJ_e A 1 i j := by simp only [CJ_1, CJ_e, BC_at1]
theorem CJ_sp2 (A i j : ℕ) : CJ_2 A i j = CJ_e A 2 i j := by simp only [CJ_2, CJ_e, BC_at2]
theorem CJ_me (A : ℕ) : CJ A = CJ_e A := …  -- left out, as it's much like another proof
theorem CJ_eq (A ) : CJ A = (mm nB BC (tp (KJ A))) := (CJ_me A).trans rfl
theorem CJ_at0 (A i j : ℕ) : CJ A 0 i j = CJ_0 A i j := by unfold CJ; rw [if_pos rfl]
theorem YJ_sp0 (A i j : ℕ) : YJ_0 A i j = YJ_e A 0 i j := by simp only [YJ_0, YJ_e, BJ_at0, CJ_at0, RR_at0]
theorem CJ_at1 (A i j : ℕ) : CJ A 1 i j = CJ_1 A i j := by unfold CJ; rw [if_neg (by decide : ¬(1:ℕ) = 0), if_pos rfl]
theorem YJ_sp1 (A i j : ℕ) : YJ_1 A i j = YJ_e A 1 i j := by simp only [YJ_1, YJ_e, BJ_at1, CJ_at1, RR_at1]
theorem CJ_at2 (A i j : ℕ) : CJ A 2 i j = CJ_2 A i j := by unfold CJ; rw [if_neg (by decide : ¬(2:ℕ) = 0), if_neg (by decide : ¬(2:ℕ) = 1), if_pos rfl]
theorem YJ_sp2 (A i j : ℕ) : YJ_2 A i j = YJ_e A 2 i j := by simp only [YJ_2, YJ_e, BJ_at2, CJ_at2, RR_at2]
theorem YJ_me (A : ℕ) : YJ A = YJ_e A := …  -- left out, as it's much like another proof
theorem YJ_eq (A ) : YJ A = (msub (CJ A) (mm nM (RR A) (tp BJ))) := (YJ_me A).trans rfl
theorem TQ_eq (A B ) : TQ A B = (madd (msc iT1 (msub (msub (msub (mm nB BC (mm nB BC (KJJ A B))) (mm nM (RR A) (CJ B))) (mm nM (YJ A) (RR B))) (mm nX (YX A) (YX B)))) (mm (ad nX n2) (YC A) (YC B))) := rfl
theorem CB_at0 (i j : ℕ) : CB 0 i j = CB_0 i j := by unfold CB; rw [if_pos rfl]
theorem E2_sp0 (i j : ℕ) : E2_0 i j = E2_e  0 i j := by simp only [E2_0, E2_e, CB_at0, CX_at0, XP_at0, XT_at0]
theorem CB_at1 (i j : ℕ) : CB 1 i j = CB_1 i j := by unfold CB; rw [if_neg (by decide : ¬(1:ℕ) = 0), if_pos rfl]
theorem E2_sp1 (i j : ℕ) : E2_1 i j = E2_e  1 i j := by simp only [E2_1, E2_e, CB_at1, CX_at1, XP_at1, XT_at1]
theorem CB_at2 (i j : ℕ) : CB 2 i j = CB_2 i j := by unfold CB; rw [if_neg (by decide : ¬(2:ℕ) = 0), if_neg (by decide : ¬(2:ℕ) = 1), if_pos rfl]
theorem E2_sp2 (i j : ℕ) : E2_2 i j = E2_e  2 i j := by simp only [E2_2, E2_e, CB_at2, CX_at2, XP_at2, XT_at2]
theorem E2_me  : E2  = E2_e := …  -- left out, as it's much like another proof
theorem E2_eq : E2 = (msc Hf (msub (mm nX CX XT) (mm n2 CB (tp XP)))) := (E2_me ).trans rfl
theorem E2T_eq : E2T = (tp E2) := (memo4 (E2T_e )).trans rfl
theorem WK1_sp0 (i j : ℕ) : WK1_0 i j = WK1_e  0 i j := by simp only [WK1_0, WK1_e, XT_at0]
theorem WK1_sp1 (i j : ℕ) : WK1_1 i j = WK1_e  1 i j := by simp only [WK1_1, WK1_e, XT_at1]
theorem WK1_sp2 (i j : ℕ) : WK1_2 i j = WK1_e  2 i j := by simp only [WK1_2, WK1_e, XT_at2]
theorem WK1_me  : WK1  = WK1_e := …  -- left out, as it's much like another proof
theorem WK1_eq : WK1 = (mm nX XT XT) := (WK1_me ).trans rfl
theorem E2T_at0 (i j : ℕ) : E2T 0 i j = E2T_0 i j := by unfold E2T; rw [if_pos rfl]
theorem WK2_sp0 (i j : ℕ) : WK2_0 i j = WK2_e  0 i j := by simp only [WK2_0, WK2_e, E2T_at0]
theorem E2T_at1 (i j : ℕ) : E2T 1 i j = E2T_1 i j := by unfold E2T; rw [if_neg (by decide : ¬(1:ℕ) = 0), if_pos rfl]
theorem WK2_sp1 (i j : ℕ) : WK2_1 i j = WK2_e  1 i j := by simp only [WK2_1, WK2_e, E2T_at1]
theorem E2T_at2 (i j : ℕ) : E2T 2 i j = E2T_2 i j := …  -- left out, as it's much like another proof
theorem WK2_sp2 (i j : ℕ) : WK2_2 i j = WK2_e  2 i j := by simp only [WK2_2, WK2_e, E2T_at2]
theorem WK2_me  : WK2  = WK2_e := …  -- left out, as it's much like another proof
theorem WK2_eq : WK2 = (mm (ad nX n2) E2T E2T) := (WK2_me ).trans rfl
theorem WK3_sp0 (i j : ℕ) : WK3_0 i j = WK3_e  0 i j := by simp only [WK3_0, WK3_e, CB_at0, E2T_at0]
theorem WK3_sp1 (i j : ℕ) : WK3_1 i j = WK3_e  1 i j := by simp only [WK3_1, WK3_e, CB_at1, E2T_at1]
theorem WK3_sp2 (i j : ℕ) : WK3_2 i j = WK3_e  2 i j := by simp only [WK3_2, WK3_e, CB_at2, E2T_at2]
theorem WK3_me  : WK3  = WK3_e := …  -- left out, as it's much like another proof
theorem WK3_eq : WK3 = (mm (ad nX n2) E2T (tp CB)) := (WK3_me ).trans rfl
theorem WK4_sp0 (i j : ℕ) : WK4_0 i j = WK4_e  0 i j := by simp only [WK4_0, WK4_e, CB_at0]
theorem WK4_sp1 (i j : ℕ) : WK4_1 i j = WK4_e  1 i j := by simp only [WK4_1, WK4_e, CB_at1]
theorem WK4_sp2 (i j : ℕ) : WK4_2 i j = WK4_e  2 i j := by simp only [WK4_2, WK4_e, CB_at2]
theorem WK4_me  : WK4  = WK4_e := …  -- left out, as it's much like another proof
theorem WK4_eq : WK4 = (mm (ad nX n2) (tp CB) (tp CB)) := (WK4_me ).trans rfl
theorem E2_at0 (i j : ℕ) : E2 0 i j = E2_0 i j := by unfold E2; rw [if_pos rfl]
theorem PA_sp0 (A i j : ℕ) : PA_0 A i j = PA_e A 0 i j := by simp only [PA_0, PA_e, CB_at0, DX_at0, E2_at0, KX_at0]
theorem E2_at1 (i j : ℕ) : E2 1 i j = E2_1 i j := by unfold E2; rw [if_neg (by decide : ¬(1:ℕ) = 0), if_pos rfl]
theorem PA_sp1 (A i j : ℕ) : PA_1 A i j = PA_e A 1 i j := by simp only [PA_1, PA_e, CB_at1, DX_at1, E2_at1, KX_at1]
theorem E2_at2 (i j : ℕ) : E2 2 i j = E2_2 i j := by unfold E2; rw [if_neg (by decide : ¬(2:ℕ) = 0), if_neg (by decide : ¬(2:ℕ) = 1), if_pos rfl]
theorem PA_sp2 (A i j : ℕ) : PA_2 A i j = PA_e A 2 i j := by simp only [PA_2, PA_e, CB_at2, DX_at2, E2_at2, KX_at2]
theorem PA_me (A : ℕ) : PA A = PA_e A := …  -- left out, as it's much like another proof
theorem PA_eq (A ) : PA A = (madd (mm nM E2 (tp (KX A))) (mm n2 CB (tp (DX A)))) := (PA_me A).trans rfl
theorem tF1m_eq (A B ) : tF1m A B = (KK A B) := rfl
theorem tF1_eq (A B) : tF1 A B = fro nM nM WK1 (KK A B) := by rw [← tF1m_eq A B]; /-> ⊢ tF1 A B = fro nM nM WK1 (tF1m A B) -/ rfl
theorem tF2m_eq (A B ) : tF2m A B = (KK A B) := rfl
theorem tF2_eq (A B) : tF2 A B = fro nM nM WK2 (KK A B) := by rw [← tF2m_eq A B]; rfl
theorem tF3m_eq (A B ) : tF3m A B = (mm nM (KS A) (DA B)) := rfl
theorem tF3_eq (A B) : tF3 A B = fro nM n2 WK3 (mm nM (KS A) (DA B)) := by rw [← tF3m_eq A B]; /-> ⊢ tF3 A B = fro nM n2 WK3 (tF3m A B) -/ rfl
theorem tF4m_eq (A B ) : tF4m A B = (mm nM (DS A) (DA B)) := rfl
theorem tF4_eq (A B) : tF4 A B = fro n2 n2 WK4 (mm nM (DS A) (DA B)) := by rw [← tF4m_eq A B]; /-> ⊢ tF4 A B = fro n2 n2 WK4 (tF4m A B) -/ rfl
theorem tF5m_eq (A B ) : tF5m A B = (PA B) := rfl
theorem tF5_eq (A B) : tF5 A B = fro (ad nX n2) n2 (PA A) (PA B) := by rw [← tF5m_eq A B]; /-> ⊢ tF5 A B = fro (ad nX n2) n2 (PA A) (tF5m A B) -/ rfl
theorem tail1 (h : Tail.Facts) : ∀ q, q < BN + 1 → Numerics.psd 3 fun A B => de A B * tco A q - TQq q A B := h.1
-- END
theorem Hf_val : Hf = 1 / 2 := by norm_num [Hf]
theorem TH1_pos : 0 < TH1 := by norm_num [TH1]
def trc (B : Bil H) (n : ℕ → ℕ) : Bil Fam := LinearMap.mk₂ ℝ (fun F G => ∑ s ∈ range 4, ∑ i ∈ range (n s), B (F s i) (G s i))
  (by intros; simp [sum_add_distrib]) (by intros; simp [mul_sum]) (by intros; simp [sum_add_distrib]) (by intros; /-> c✝ : ℝ;  m✝ n✝ : Fam  ⊢ ∑ s ∈ range 4, ∑ i ∈ range (n s), (B (m✝ s i)) ((c✝ • n✝) s i) = c✝ • ∑ s ∈ range 4, ∑ i ∈ range (n s), (B (m✝ s i)) (n✝ s i) -/ simp [mul_sum])
theorem trc_apply (B n F G) : trc B n F G = ∑ s ∈ range 4, ∑ i ∈ range (n s), B (F s i) (G s i) := rfl
def trL (n : ℕ → ℕ) (C : Mx) : Fam →ₗ[ℝ] Fam where
  toFun := tr n C
  map_add' F G := by funext s i; /-> s i : ℕ  ⊢ tr n C (F + G) s i = (tr n C F + tr n C G) s i -/ simp [tr, lc, sum_add_distrib]
  map_smul' c F := by funext s i; /-> s i : ℕ  ⊢ tr n C (c • F) s i = ((RingHom.id ℝ) c • tr n C F) s i -/ simp [tr, lc, smul_sum, smul_comm c]
def anF (f : H) : Fam →ₗ[ℝ] V where
  toFun F := an ov F f
  map_add' F G := by funext s i; /-> s i : ℕ  ⊢ an ov (F + G) f s i = (an ov F f + an ov G f) s i -/ simp [an]
  map_smul' c F := by funext s i; /-> s i : ℕ  ⊢ an ov (c • F) f s i = ((RingHom.id ℝ) c • an ov F f) s i -/ simp [an]
theorem an_trC (n C F f) : ap n (tp C) (an ov F f) = an ov (tr n C F) f := by
  funext s i; /-> s i : ℕ  ⊢ ap n (tp C) (an ov F f) s i = an ov (tr n C F) f s i -/ simp only [an, ap, tp, tr, lc_map, mul_comm]
theorem tr_madd (n A B F) : tr n (madd A B) F = tr n A F + tr n B F := by funext s i; /-> s i : ℕ  ⊢ tr n (madd A B) F s i = (tr n A F + tr n B F) s i -/ simp [tr, lc, madd, add_smul, sum_add_distrib]
theorem tr_msub (n A B F) : tr n (msub A B) F = tr n A F - tr n B F := by funext s i; /-> s i : ℕ  ⊢ tr n (msub A B) F s i = (tr n A F - tr n B F) s i -/ simp [tr, lc, msub, sub_smul]
theorem tr_msc (n c A F) : tr n (msc c A) F = c • tr n A F := by funext s i; /-> s i : ℕ  ⊢ tr n (msc c A) F s i = (c • tr n A F) s i -/ simp [tr, lc, msc, mul_smul, smul_sum]
section
variable {B : Bil H} {F F' G G' P : Fam} {M N : Mx}
theorem Gm.subL (h : Gm B F G M) (k : Gm B F' G N) : Gm B (F - F') G (msub M N) := fun s a t b i j => by
  --> ⊢ (B ((F - F') s i)) (G t j) = if s = t then msub M N s i j else 0
  simp only [Pi.sub_apply, map_sub, LinearMap.sub_apply, h s a t b, k s a t b, msub]; /-> ⊢ ((if s = t then M s i j else 0) - if s = t then N s i j else 0) = if s = t then M s i j - N s i j else 0 -/ split_ifs <;> simp
theorem Gm.subR (h : Gm B F G M) (k : Gm B F G' N) : Gm B F (G - G') (msub M N) := fun s a t b i j => by
  --> ⊢ (B (F s i)) ((G - G') t j) = if s = t then msub M N s i j else 0
  simp only [Pi.sub_apply, map_sub, h s a t b, k s a t b, msub]; split_ifs <;> simp
theorem Gm.addL (h : Gm B F G M) (k : Gm B F' G N) : Gm B (F + F') G (madd M N) := fun s a t b i j => by
  --> ⊢ (B ((F + F') s i)) (G t j) = if s = t then madd M N s i j else 0
  simp only [Pi.add_apply, map_add, LinearMap.add_apply, h s a t b, k s a t b, madd]; /-> ⊢ ((if s = t then M s i j else 0) + if s = t then N s i j else 0) = if s = t then M s i j + N s i j else 0 -/ split_ifs <;> simp
theorem Gm.smulL (h : Gm B F G M) (c : ℝ) : Gm B (c • F) G (msc c M) := fun s a t b i j => by simp [h s a t b, msc]
theorem Gm.pj (h : Gm B F P M) (k : Gm B G P N) (n) : Gm (Pj B n P) F G (mm n M N) := fun s a t b i j => by
  --> ⊢ ((Pj B n P) (F s i)) (G t j) = if s = t then mm n M N s i j else 0
  rw [Pj_apply, dot_apply]; change ∑ u ∈ range 4, ∑ l ∈ range (n u), B _ _ * B _ _ = _
  --> ⊢ ∑ u ∈ range 4, ∑ l ∈ range (n u), (B (F s i)) (P u l) * (B (G t j)) (P u l) = if s = t then mm n M N s i j else 0
  rw [sum_eq_single_of_mem s (mem_range.2 a) fun u c e => by simp [h s a u (mem_range.1 c), e.symm]]
  --> ⊢ ∑ l ∈ range (n s), (B (F s i)) (P s l) * (B (G t j)) (P s l) = if s = t then mm n M N s i j else 0
  by_cases e : s = t
  --> e : s = t
  · subst e; /-> b : s < 4  ⊢ ∑ l ∈ range (n s), (B (F s i)) (P s l) * (B (G s j)) (P s l) = if s = s then mm n M N s i j else 0 -/ simp [h.at a, k.at a, mm]
  --> e : ¬s = t
  · simp [k t b s a, e, Ne.symm e]
theorem Gm.trc (h : Gm B F G M) (n) : trc B n F G = ∑ s ∈ range 4, ∑ i ∈ range (n s), M s i i := by rw [trc_apply]; /-> ⊢ ∑ s ∈ range 4, ∑ i ∈ range (n s), (B (F s i)) (G s i) = ∑ s ∈ range 4, ∑ i ∈ range (n s), M s i i -/ exact sum_congr rfl fun s a => by simp only [h.at (mem_range.1 a)]
theorem Gm.fro (h : Gm B F G M) (n a b C D) : fro a b (mm n (tp C) (tp D)) M = BB.trc B n (tr a C F) (tr b D G) := by
  rw [(h.both a b C D).trc]; refine sum_congr rfl fun s _ => ?_
  --> s : ℕ;  x✝ : s ∈ range 4
  --> ⊢ ∑ i ∈ range (a s), ∑ j ∈ range (b s), mm n (tp C) (tp D) s i j * M s i j = ∑ i ∈ range (n s), mm a C (mm b D M) s i i
  simp only [mm, tp, sum_mul, mul_sum]; conv_rhs => rw [sum_comm]
  --> ⊢ ∑ x ∈ range (a s), ∑ j ∈ range (b s), ∑ i ∈ range (n s), C s i x * D s i j * M s x j = ∑ y ∈ range (a s), ∑ x ∈ range (n s), ∑ i ∈ range (b s), C s x y * (D s x i * M s y i)
  refine sum_congr rfl fun i _ => ?_; rw [sum_comm]; /-> i : ℕ;  x✝ : i ∈ range (a s)  ⊢ ∑ y ∈ range (n s), ∑ x ∈ range (b s), C s y i * D s y x * M s i x = ∑ x ∈ range (n s), ∑ i_1 ∈ range (b s), C s x i * (D s x i_1 * M s i i_1) -/ simp only [mul_assoc]
end
def KC (A : ℕ) : Fam := tr nB BC (KA A)
def Kξ (A : ℕ) : Fam := tr nM XI (KA A)
def Df (A : ℕ) : Fam := tr nM (DA A) BO.f
def GF (A : ℕ) : Fam := Hf • KC A - Df A
def YF (A : ℕ) : Fam := KC A - tr nM (RR A) BO.f
def Ψf (K G : Fam) : Fam := Hf • trL nX CX K - trL n2 CB G
def Cst : Bil H := iT1 • (JJ - Pj ov nX XF) + Pj ov (ad nX n2) (tr nX CX XF)
theorem KX_gm (A) : Gm ov (KA A) BF (KX A) := by rw [KX_eq]; /-> ⊢ Gm ov (KA A) BF (mm nB (KS A) BC) -/ exact (KS_gm A).right _ _
theorem DS_gm (A) : Gm ov (Df A) BO.f (DS A) := by rw [DS_eq]; /-> ⊢ Gm ov (Df A) BO.f (mm nM (DA A) (tp BS)) -/ exact BS_gm.left _ _
theorem DX_gm (A) : Gm ov (Df A) BF (DX A) := by rw [DX_eq]; /-> ⊢ Gm ov (Df A) BF (mm nB (DS A) BC) -/ exact (DS_gm A).right _ _
theorem GC_gm (A) : Gm ov (GF A) BF (GC A) := by rw [GC_eq]; /-> ⊢ Gm ov (GF A) BF (msub (msc Hf (mm nB BC (tp (KX A)))) (DX A)) -/ exact (((KX_gm A).left _ _).smulL _).subL (DX_gm A)
theorem TQ_gm (A B) : Gm Cst (YF A) (YF B) (TQ A B) := by
  have x (A) : Gm ov (YF A) XF (YX A) := by rw [YX_eq, YS_eq]; /-> ⊢ Gm ov (YF A) XF (mm nM (msub (mm nB BC (tp (KS A))) (mm nM (RR A) (tp BS))) XI) -/ exact (((KS_gm A).left _ _).subL (BS_gm.left _ _)).right _ _
  have c (A) : Gm ov (YF A) (tr nX CX XF) (YC A) := by rw [YC_eq]; /-> ⊢ Gm ov (YF A) (tr nX CX XF) (mm nX (YX A) CX) -/ exact (x A).right _ _
  have j (A) : Gm JJ (KC A) BO.f (CJ A) := by rw [CJ_eq]; /-> ⊢ Gm JJ (KC A) BO.f (mm nB BC (tp (KJ A))) -/ exact (KJ_gm A).left _ _
  have y : Gm JJ (YF A) BO.f (YJ A) := by rw [YJ_eq]; /-> ⊢ Gm JJ (YF A) BO.f (msub (CJ A) (mm nM (RR A) (tp BJ))) -/ exact (j A).subL (BJ_gm.left _ _)
  have k := (((KJJ_gm A B).both nB nB BC BC).subL (((j B).swap JJ_comm).left nM (RR A))).subR (y.right nM (RR B))
  --> k : Gm JJ (tr nB BC (KA A) - tr nM (RR A) BO.f) (tr nB BC (KA B) - tr nM (RR B) BO.f) (msub (msub (mm nB BC (mm nB BC (KJJ A B))) (mm nM (RR A) (tp (tp (CJ B))))) (mm nM (YJ A) (RR B)))
  rw [TQ_eq]; /-> ⊢ Gm Cst (YF A) (YF B) (madd (msc iT1 (msub (msub (msub (mm nB BC (mm nB BC (KJJ A B))) (mm nM (RR A) (CJ B))) (mm nM (YJ A) (RR B))) (mm nX (YX A) (YX B)))) (mm (ad nX n2) (YC A) (YC B))) -/ exact ((k.sub ((x A).pj (x B) nX)).smul iT1).add ((c A).pj (c B) _)
theorem TQL_eq (A B) : TQL A B = iT1 / 4 * (Jx A B - trc ov nX (Kξ A) (Kξ B)) + (trc ov (ad nX n2) (Ψf (Kξ A) (GF A)) (Ψf (Kξ B) (GF B)) - trc (Pj ov n2 BF) (ad nX n2) (Ψf (Kξ A) (GF A)) (Ψf (Kξ B) (GF B))) := by
  have e (A) : Ψf (Kξ A) (GF A) = tr nM E2 (KA A) + tr n2 CB (Df A) := by
    rw [E2_eq, XT_eq, tr_msc, tr_msub, tr_tr, tr_tr, tr_XP, Ψf, GF, map_sub, map_smul, smul_sub]; /-> ⊢ Hf • (trL nX CX) (Kξ A) - (Hf • (trL n2 CB) (KC A) - (trL n2 CB) (Df A)) = Hf • tr nX CX (tr nM XI (KA A)) - Hf • tr n2 CB (tr nB BC (KA A)) + tr n2 CB (Df A) -/ exact (sub_add _ _ _).symm
  have p (A) : Gm ov (Ψf (Kξ A) (GF A)) BF (PA A) := by rw [e, PA_eq]; /-> ⊢ Gm ov (tr nM E2 (KA A) + tr n2 CB (Df A)) BF (madd (mm nM E2 (tp (KX A))) (mm n2 CB (tp (DX A)))) -/ exact ((KX_gm A).left _ _).addL ((DX_gm A).left _ _)
  have c (F G) : trc ov (ad nX n2) F G = trc ov (ad nX n2) G F := by simp only [trc_apply, ov_comm (F _ _)]
  have f5 : tF5 A B = _ := (tF5_eq A B).trans (((p A).pj (p B) n2).trc (ad nX n2)).symm
  --> f5 : tF5 A B = ((trc (Pj ov n2 BF) (ad nX n2)) (Ψf (Kξ A) (GF A))) (Ψf (Kξ B) (GF B))
  have f3 (A B) : tF3 A B = trc ov (ad nX n2) (tr nM E2 (KA A)) (tr n2 CB (Df B)) := by rw [tF3_eq, WK3_eq, E2T_eq]; /-> ⊢ fro nM n2 (mm (ad nX n2) (tp E2) (tp CB)) (mm nM (KS A) (DA B)) = … -/ exact ((KS_gm A).right _ _).fro _ _ _ _ _
  have f4 : tF4 A B = trc ov (ad nX n2) (tr n2 CB (Df A)) (tr n2 CB (Df B)) := by rw [tF4_eq, WK4_eq]; /-> ⊢ fro n2 n2 (mm (ad nX n2) (tp CB) (tp CB)) (mm nM (DS A) (DA B)) = … -/ exact ((DS_gm A).right _ _).fro _ _ _ _ _
  rw [← f5, TQL, f3, f3, f4, tF1_eq, tF2_eq, WK1_eq, WK2_eq, XT_eq, E2T_eq, (KK_gm A B).fro, (KK_gm A B).fro, e, e, c (tr nM E2 (KA B))]
  simp only [map_add, LinearMap.add_apply, Kξ]; ring
theorem head_le (l : Lat.Facts) (h : Ob.Facts) {y} (m : y ∈ Gsp) (f) : 2 * ov y f ≤ Bt f + Cst y y := by
  have a := jdx h m f TH1_pos (dot_anL ov nX XF y)
  --> a : 2 * (ov y) f ≤ TH1 * (Dl f) f + 1 / TH1 * ((JJ y) y - ((dot nX) ((anL ov XF) y)) ((anL ov XF) y)) + 2 * ((dot nX) ((anL ov XF) y)) ((anL kin XF) f)
  have b := ob l h f (anL ov XF y) 0
  --> b : 2 * (((dot nX) ((anL ov XF) y)) ((anL kin XF) f) + ((dot n2) 0) ((anL ov BF) f)) + TH1 * (Dl f) f ≤ Bt f + ((dot (ad nX n2)) (ap nX (tp CX) ((anL ov XF) y) + ap n2 (tp CB) 0)) (ap nX (tp CX) ((anL ov XF) y) + ap n2 (tp CB) 0)
  have e : ap nX (tp CX) (anL ov XF y) + ap n2 (tp CB) 0 = anL ov (tr nX CX XF) y := by
    refine Eq.trans ?_ (an_trC _ _ _ _); funext s i; /-> s i : ℕ  ⊢ (ap nX (tp CX) ((anL ov XF) y) + ap n2 (tp CB) 0) s i = ap nX (tp CX) (an ov XF y) s i -/ simp [ap, anL]
  simp only [e, map_zero, LinearMap.zero_apply] at b
  --> b : 2 * (… + 0) + TH1 * (Dl f) f ≤ Bt f + ((dot (ad nX n2)) ((anL ov (tr nX CX XF)) y)) ((anL ov (tr nX CX XF)) y)
  simp only [Cst, LinearMap.add_apply, LinearMap.smul_apply, LinearMap.sub_apply, Pj_apply, smul_eq_mul, iT1]; /-> ⊢ 2 * (ov y) f ≤ Bt f + (1 / TH1 * ((JJ y) y - ((dot nX) ((anL ov XF) y)) ((anL ov XF) y)) + ((dot (ad nX n2)) ((anL ov (tr nX CX XF)) y)) ((anL ov (tr nX CX XF)) y)) -/ linarith
theorem slice {κ : HH} {sl : Space → H} (e : ∀ x y, sl y x = κ (x, y)) (f g : H) : HI (fun y => g y * ov (sl y) f) (ov2 κ (tens f g)) := by
  have i : Integrable (fun x => κ x * tens f g x) (volume.prod volume) := by
    have a := κ.rapid; have b := (tens f g).rapid
    --> a : Rapid ↑κ;  b : Rapid ↑((tens f) g)
    exact Rapid.integrable (by fun_prop)
  have k (y) : g y * ov (sl y) f = ∫ x, κ (x, y) * tens f g (x, y) := by
    rw [ov_apply, ← integral_const_mul]; congr 1; funext x; rw [e, tens_apply]; /-> x : Space  ⊢ ↑g y * (↑κ (x, y) * ↑f x) = ↑κ (x, y) * (↑f (x, y).1 * ↑g (x, y).2) -/ ring
  simp only [k, ov2_apply]; /-> ⊢ HI (fun y => ∫ (x : Space), ↑κ (x, y) * ↑((tens f) g) (x, y)) (∫ (x : Space × Space), ↑κ x * ↑((tens f) g) x) -/ exact ⟨i.integral_prod_right, (integral_prod_symm _ i).symm⟩
theorem sl_tr {u : H} {y} {F G : Fam} (h : ∀ s i, ov u (F s i) = G s i y) (n C s i) : ov u (tr n C F s i) = tr n C G s i y := by
  simp only [tr, lc, map_sum, map_smul, H.sum_apply, H.smul_apply, h, smul_eq_mul]
theorem κ_tr (A n C s i g) : ov2 (κA A) (tens (tr n C BO.f s i) g) = ov g (tr n C (KA A) s i) := by
  rw [← (slice (slA_apply A) _ _).2, ov_apply]; /-> ⊢ ∫ (y : Space), (fun y => ↑g y * (ov (slA A y)) (tr n C BO.f s i)) y = ∫ (x : Space), ↑g x * ↑(tr n C (KA A) s i) x -/ simp only [sl_tr (ov_slA A _)]
theorem κ_comm (A f g) : ov2 (κA A) (tens f g) = ov2 (κA A) (tens g f) := by
  rw [ov2_apply, ov2_apply]; refine (integral_prod_swap (μ := volume) (ν := volume) _).symm.trans ?_
  --> ⊢ ∫ (z : Space × Space), ↑(κA A) z.swap * ↑((tens f) g) z.swap ∂volume.prod volume = ∫ (x : Space × Space), ↑(κA A) x * ↑((tens g) f) x
  congr 1; funext x; simp only [tens_apply, Prod.swap, κA_symm A x.2 x.1]; /-> x : Space × Space  ⊢ ↑(κA A) (x.1, x.2) * (↑f x.2 * ↑g x.1) = ↑(κA A) x * (↑g x.1 * ↑f x.2) -/ ring
def Rq (κ : HH) (K G : Fam) (f g : H) := ov2 κ (tens (f - vec nX XF (anL kin XF f)) g) + dot nX (anF g K) (anL kin XF f) - 2 * dot n2 (anF g G) (anL ov BF f)
structure Ext (L : ℕ) (φ : ℕ → H) : Prop where
  b : Bs.Facts
  o : ON L φ
  le : BN ≤ L
  eq : ∀ p < BN, φ p = Bφ p
theorem Ext.sum {L φ} (x : Ext L φ) (f : ℕ → ℝ) : ∑ q ∈ range L, f q = ∑ q ∈ range BN, f q + ∑ q ∈ Ico BN L, f q := (sum_range_add_sum_Ico f x.le).symm
theorem dot_flat (b : Bs.Facts) (x y : V) : dot n2 x y = ∑ p ∈ range BN, x (Bpa p) (Bpo p) * y (Bpa p) (Bpo p) := ((Ben b).sum fun s i => x s i * y s i).symm
theorem tail_le (l : Lat.Facts) (h : Ob.Facts) {L φ} (x : Ext L φ) (F : ℕ → H) {κ : HH} {sl : Space → H} (e : ∀ x y, sl y x = κ (x, y)) (m : ∀ y, sl y ∈ Gsp)
    {K : Fam} (k : ∀ y s i, ov (sl y) (XF s i) = K s i y) {J} (j : HI (fun y => JJ (sl y) (sl y)) J) (G : Fam) :
    ∑ q ∈ Ico BN L, Rq κ K G (F q) (φ q) ≤ ∑ q ∈ Ico BN L, Bt (F q) + (iT1 / 4 * (J - trc ov nX K K) + (trc ov (ad nX n2) (Ψf K G) (Ψf K G) - trc (Pj ov n2 BF) (ad nX n2) (Ψf K G) (Ψf K G))) := by
  let f (y) := ∑ q ∈ Ico BN L, φ q y • F q
  have i1 : HI (fun y => Dl (f y) (f y)) (∑ q ∈ Ico BN L, Dl (F q) (F q)) := by
    simp only [f, bil_sum]; convert HI.sum (Ico BN L) fun p => HI.sum (Ico BN L) fun q => (HI.ov (φ p) (φ q)).mul (Dl (F p) (F q)) using 1
    --> ⊢ ∑ q ∈ Ico BN L, (Dl (F q)) (F q) = ∑ i ∈ Ico BN L, ∑ i_1 ∈ Ico BN L, (Dl (F i)) (F i_1) * (ov (φ i)) (φ i_1)
    refine sum_congr rfl fun p hp => ?_
    --> p : ℕ;  hp : p ∈ Ico BN L  ⊢ (Dl (F p)) (F p) = ∑ i ∈ Ico BN L, (Dl (F p)) (F i) * (ov (φ p)) (φ i)
    rw [sum_eq_single_of_mem p hp fun q hq n => by simp [x.o p (mem_Ico.1 hp).2 q (mem_Ico.1 hq).2, n.symm]]; /-> ⊢ (Dl (F p)) (F p) = (Dl (F p)) (F p) * (ov (φ p)) (φ p) -/ simp [x.o p (mem_Ico.1 hp).2 p (mem_Ico.1 hp).2]
  have i2 : HI (fun y => dot nX (an ov XF (sl y)) (an ov XF (sl y))) (trc ov nX K K) := by
    simp only [dot_apply, an, k]; /-> ⊢ HI (fun y => ∑ x ∈ range 4, ∑ x_1 ∈ range (nX x), ↑(K x x_1) y * ↑(K x x_1) y) (((trc ov nX) K) K) -/ exact HI.sum _ fun s => HI.sum _ fun i => HI.ov _ _
  have a := ((HI.sum (Ico BN L) fun q => slice e (F q - vec nX XF (anL kin XF (F q))) (φ q)).mul 2).le ((i1.mul (2 * TH1)).add ((j.sub i2).mul (1 / (2 * TH1)))) fun y => by
    --> y : Space
    --> ⊢ 2 * ∑ i ∈ Ico BN L, ↑(φ i) y * (ov (sl y)) (F i - (vec nX XF) ((anL kin XF) (F i))) ≤ 2 * TH1 * (Dl (f y)) (f y) + 1 / (2 * TH1) * ((JJ (sl y)) (sl y) - ((dot nX) (an ov XF (sl y))) (an ov XF (sl y)))
    have u := jdx h (m y) (f y) (mul_pos two_pos TH1_pos) (dot_an ov nX XF (sl y))
    --> u : 2 * (ov (sl y)) (f y) ≤ 2 * TH1 * (Dl (f y)) (f y) + 1 / (2 * TH1) * ((JJ (sl y)) (sl y) - ((dot nX) (an ov XF (sl y))) (an ov XF (sl y))) + 2 * ((dot nX) (an ov XF (sl y))) ((anL kin XF) (f y))
    have v : ∑ q ∈ Ico BN L, φ q y * ov (sl y) (F q - vec nX XF (anL kin XF (F q))) = ov (sl y) (f y) - dot nX (an ov XF (sl y)) (anL kin XF (f y)) := by
      simp only [dot_an, f, map_sum, map_smul, map_sub, smul_eq_mul, mul_sub, sum_sub_distrib]
    linarith
  --> a : 2 * ∑ i ∈ Ico BN L, (ov2 κ) ((tens (F i - (vec nX XF) ((anL kin XF) (F i)))) (φ i)) ≤ 2 * TH1 * ∑ q ∈ Ico BN L, (Dl (F q)) (F q) + 1 / (2 * TH1) * (J - ((trc ov nX) K) K)
  have b (q) : Rq κ K G (F q) (φ q) + TH1 * Dl (F q) (F q) ≤ ov2 κ (tens (F q - vec nX XF (anL kin XF (F q))) (φ q)) + Bt (F q) + dot (ad nX n2) (anF (φ q) (Ψf K G)) (anF (φ q) (Ψf K G)) := by
    have u := ob l h (F q) (anF (φ q) (Hf • K)) (anF (φ q) (-G))
    --> u : 2 * (((dot nX) ((anF (φ q)) (Hf • K))) ((anL kin XF) (F q)) + ((dot n2) ((anF (φ q)) (-G))) ((anL ov BF) (F q))) + TH1 * (Dl (F q)) (F q) ≤ Bt (F q) + ((dot (ad nX n2)) (ap nX (tp CX) ((anF (φ q)) (Hf • K)) + ap n2 (tp CB) ((anF (φ q)) (-G)))) (ap nX (tp CX) ((anF (φ q)) (Hf • K)) + ap n2 (tp CB) ((anF (φ q)) (-G)))
    have v (n C F) : ap n (tp C) (anF (φ q) F) = anF (φ q) (trL n C F) := an_trC _ _ _ _
    rw [v, v, ← map_add, map_smul (trL _ _), map_neg (trL _ _), ← sub_eq_add_neg, ← Ψf] at u
    --> u : … ≤ Bt (F q) + ((dot (ad nX n2)) ((anF (φ q)) (Ψf K G))) ((anF (φ q)) (Ψf K G))
    simp only [map_smul, map_neg, LinearMap.smul_apply, LinearMap.neg_apply, smul_eq_mul, Hf_val] at u; rw [Rq]; /-> u : 2 * (1 / 2 * ((dot nX) ((anF (φ q)) K)) ((anL kin XF) (F q)) + -((dot n2) ((anF (φ q)) G)) ((anL ov BF) (F q))) + TH1 * (Dl (F q)) (F q) ≤ …  ⊢ … + ((dot nX) ((anF (φ q)) K)) ((anL kin XF) (F q)) - 2 * ((dot n2) ((anF (φ q)) G)) ((anL ov BF) (F q)) + TH1 * (Dl (F q)) (F q) ≤ (ov2 κ) ((tens (F q - (vec nX XF) ((anL kin XF) (F q)))) (φ q)) + Bt (F q) + … -/ linarith
  have c (P : Fam) : ∑ q ∈ Ico BN L, dot (ad nX n2) (anF (φ q) P) (anF (φ q) P) ≤ trc ov (ad nX n2) P P - trc (Pj ov n2 BF) (ad nX n2) P P := by
    simp only [dot_apply, trc_apply, ← sum_sub_distrib]; rw [sum_comm]; refine sum_le_sum fun s _ => ?_; rw [sum_comm]; refine sum_le_sum fun i _ => ?_
    --> s : ℕ;  x✝¹ : s ∈ range 4;  i : ℕ;  x✝ : i ∈ range (ad nX n2 s)
    --> ⊢ ∑ x ∈ Ico BN L, (anF (φ x)) P s i * (anF (φ x)) P s i ≤ (ov (P s i)) (P s i) - ((Pj ov n2 BF) (P s i)) (P s i)
    rw [le_sub_iff_add_le']; refine le_of_eq_of_le ?_ (x.o.bessel (P s i)); rw [x.sum, Pj_apply, dot_flat x.b]
    --> ⊢ ∑ p ∈ range BN, (anL ov BF) (P s i) (Bpa p) (Bpo p) * (anL ov BF) (P s i) (Bpa p) (Bpo p) + … = ∑ q ∈ range BN, (ov (P s i)) (φ q) ^ 2 + ∑ q ∈ Ico BN L, (ov (P s i)) (φ q) ^ 2
    exact congrArg₂ _ (sum_congr rfl fun p hp => by rw [x.eq p (mem_range.1 hp), sq]; rfl) (sum_congr rfl fun p _ => by rw [sq, ov_comm]; /-> p : ℕ;  x✝ : p ∈ Ico BN L  ⊢ (anF (φ p)) P s i * (anF (φ p)) P s i = (ov (φ p)) (P s i) * (ov (φ p)) (P s i) -/ rfl)
  have b := sum_le_sum (s := Ico BN L) fun q _ => b q
  --> b : ∑ i ∈ Ico BN L, (Rq κ K G (F i) (φ i) + TH1 * (Dl (F i)) (F i)) ≤ ∑ i ∈ Ico BN L, ((ov2 κ) ((tens (F i - (vec nX XF) ((anL kin XF) (F i)))) (φ i)) + Bt (F i) + ((dot (ad nX n2)) ((anF (φ i)) (Ψf K G))) ((anF (φ i)) (Ψf K G)))
  simp only [sum_add_distrib, ← mul_sum] at b
  --> b : ∑ x ∈ Ico BN L, Rq κ K G (F x) (φ x) + TH1 * ∑ i ∈ Ico BN L, (Dl (F i)) (F i) ≤ ∑ x ∈ Ico BN L, (ov2 κ) ((tens (F x - (vec nX XF) ((anL kin XF) (F x)))) (φ x)) + ∑ x ∈ Ico BN L, Bt (F x) + ∑ x ∈ Ico BN L, ((dot (ad nX n2)) ((anF (φ x)) (Ψf K G))) ((anF (φ x)) (Ψf K G))
  rw [show 1 / (2 * TH1) = iT1 / 2 by rw [iT1]; ring] at a; /-> a : … ≤ … + iT1 / 2 * (J - ((trc ov nX) K) K) -/ linarith [c (Ψf K G)]
theorem piece {a c : ℕ → ℝ} {b ω : ℝ} {Q : ℕ → ℕ → ℝ} (h : ∀ z : ℕ → ℝ, ∑ A ∈ range 3, z A * a A ≤ b + ∑ A ∈ range 3, ∑ B ∈ range 3, Q A B * (z A * z B))
    (p : Numerics.psd 3 fun A B => de A B * c A - Q A B) (o : 0 < ω) (z : ℕ → ℝ) : ∑ A ∈ range 3, z A * a A ≤ ω * b + ∑ A ∈ range 3, z A ^ 2 * (c A / ω) := by
  obtain ⟨y, rfl⟩ : ∃ y : ℕ → ℝ, z = fun A => ω * y A := ⟨fun A => z A / ω, by funext A; /-> A : ℕ  ⊢ z A = ω * (fun A => z A / ω) A -/ field_simp⟩
  --> ⊢ ∑ A ∈ range 3, (fun A => ω * y A) A * a A ≤ ω * b + ∑ A ∈ range 3, (fun A => ω * y A) A ^ 2 * (c A / ω)
  have e (A) : (ω * y A) ^ 2 * (c A / ω) = ω * (y A ^ 2 * c A) := by field_simp
  simp only [e, mul_assoc, ← mul_sum, ← mul_add]; refine mul_le_mul_of_nonneg_left ?_ o.le
  --> ⊢ ∑ i ∈ range 3, y i * a i ≤ b + ∑ i ∈ range 3, y i ^ 2 * c i
  have h := h y; have p := p y
  --> h : ∑ A ∈ range 3, y A * a A ≤ b + ∑ A ∈ range 3, ∑ B ∈ range 3, Q A B * (y A * y B)
  norm_num [sum_range_succ, de_eq] at h p ⊢; linarith
def Φc (L : ℕ) (φ : ℕ → H) (c : ℕ → ℕ → ℝ) : HH := ∑ p ∈ range L, ∑ q ∈ range L, c p q • tens (φ p) (φ q)
def eAv (A : ℕ) (c : ℕ → ℕ → ℝ) := ∑ p ∈ range BN, ∑ q ∈ range BN, flm Bpa Bpo (EA A) p q * c p q
theorem tail_id {L φ} (x : Ext L φ) {c : ℕ → ℕ → ℝ} (sy : ∀ p q, c p q = c q p) (A) : ov2 (κA A) (Φc L φ c) - eAv A c =
    ∑ q ∈ range BN, 2 * ov (YF A (Bpa q) (Bpo q)) (lc L (c · q) φ) + ∑ q ∈ Ico BN L, Rq (κA A) (Kξ A) (GF A) (lc L (c · q) φ) (φ q) := by
  set F := fun q => lc L (c · q) φ
  let g (p q) := ov (GF A (Bpa p) (Bpo p)) (φ q)
  have en := Ben x.b
  --> en : En BN 4 n2 Bpa Bpo Bix
  have co (q) {p} (hp : p ∈ range BN) : ov (F q) (BF (Bpa p) (Bpo p)) = c p q := by
    rw [← Bφ, ← x.eq p (mem_range.1 hp)]; /-> ⊢ (ov (F q)) (φ p) = c p q -/ first | exact x.o.coef _ ((mem_range.1 hp).trans_le x.le) | (rw [ov_comm]; exact x.o.coef _ ((mem_range.1 hp).trans_le x.le))
  have r (q) : Rq (κA A) (Kξ A) (GF A) (F q) (φ q) = ov2 (κA A) (tens (F q) (φ q)) - 2 * ∑ p ∈ range BN, g p q * c p q := by
    have u (v) : ov2 (κA A) (tens (vec nX XF v) (φ q)) = dot nX (anF (φ q) (Kξ A)) v := by
      simp only [vec_apply, map_sum, map_smul, LinearMap.sum_apply, LinearMap.smul_apply, XF, κ_tr, dot_apply, smul_eq_mul, mul_comm (v _ _)]; /-> ⊢ ∑ x ∈ range 4, ∑ x_1 ∈ range (nX x), (ov (φ q)) (tr nM XI (KA A) x x_1) * v x x_1 = ∑ s ∈ range 4, ∑ i ∈ range (nX s), (anF (φ q)) (Kξ A) s i * v s i -/ rfl
    simp only [Rq, map_sub, LinearMap.sub_apply, u, sub_add_cancel, dot_flat x.b]; congr 2
    --> ⊢ ∑ p ∈ range BN, (anF (φ q)) (GF A) (Bpa p) (Bpo p) * (anL ov BF) (F q) (Bpa p) (Bpo p) = ∑ p ∈ range BN, g p q * c p q
    exact sum_congr rfl fun p hp => congrArg₂ _ (ov_comm _ _) (co q hp)
  have t (M : Mx) {q} (hq : q ∈ range BN) : ov (tr n2 M BF (Bpa q) (Bpo q)) (F q) = ∑ p ∈ range BN, flm Bpa Bpo M q p * c q p := by
    rw [tr, lc_left, ← en.row (en.1 q (mem_range.1 hq)).1 fun s j => M (Bpa q) (Bpo q) j * ov (BF s j) (F q)]
    --> ⊢ (∑ q_1 ∈ range BN, if Bpa q = Bpa q_1 then M (Bpa q) (Bpo q) (Bpo q_1) * (ov (BF (Bpa q_1) (Bpo q_1))) (F q) else 0) = …
    refine sum_congr rfl fun p hp => ?_; rw [ov_comm, co q hp, flm, sy]; /-> p : ℕ;  hp : p ∈ range BN  ⊢ (if Bpa q = Bpa p then M (Bpa q) (Bpo q) (Bpo p) * c q p else 0) = (if Bpa q = Bpa p then M (Bpa q) (Bpo q) (Bpo p) else 0) * c q p -/ simp
  have y (q) (hq : q ∈ range BN) : 2 * ov (YF A (Bpa q) (Bpo q)) (F q) = ov2 (κA A) (tens (F q) (φ q)) + 2 * ∑ p ∈ range L, g q p * c q p
      - ∑ p ∈ range BN, flm Bpa Bpo (EA A) q p * c q p - 2 * ∑ p ∈ range BN, g p q * c p q := by
    have a : ∑ p ∈ range L, g q p * c q p = ov (GF A (Bpa q) (Bpo q)) (F q) := by rw [lc_map]; /-> ⊢ ∑ p ∈ range L, g q p * c q p = ∑ i ∈ range L, c i q * (ov (GF A (Bpa q) (Bpo q))) (φ i) -/ exact sum_congr rfl fun p _ => by rw [sy, mul_comm]
    have b : ∑ p ∈ range BN, g p q * c p q = ov (tr n2 (tp (GC A)) BF (Bpa q) (Bpo q)) (F q) := by
      rw [t _ hq]; refine sum_congr rfl fun p hp => congrArg₂ _ ?_ (sy _ _)
      --> p : ℕ;  hp : p ∈ range BN  ⊢ g p q = flm Bpa Bpo (tp (GC A)) q p
      simp only [g, x.eq q (mem_range.1 hq), Bφ, GC_gm A _ (en.1 p (mem_range.1 hp)).1 _ (en.1 q (mem_range.1 hq)).1, flm, tp]
      --> ⊢ (if Bpa p = Bpa q then GC A (Bpa p) (Bpo p) (Bpo q) else 0) = if Bpa q = Bpa p then GC A (Bpa q) (Bpo p) (Bpo q) else 0
      by_cases e : Bpa p = Bpa q <;> simp [e, Ne.symm]
    rw [a, b, ← t _ hq, κ_comm, x.eq q (mem_range.1 hq), Bφ, BF, κ_tr, ov_comm (F q), YF, RR_eq, tr_madd, tr_tr, tr_XP, tr_madd, tr_msc]
    --> ⊢ 2 * (ov ((KC A - (tr nM (DA A) BO.f + (Hf • tr n2 (EA A) (tr nB BC BO.f) + tr n2 (tp (GC A)) (tr nB BC BO.f)))) (Bpa q) (Bpo q))) (F q) = (ov (tr nB BC (KA A) (Bpa q) (Bpo q))) (F q) + 2 * (ov (GF A (Bpa q) (Bpo q))) (F q) - (ov (tr n2 (EA A) (tr nB BC BO.f) (Bpa q) (Bpo q))) (F q) - 2 * (ov (tr n2 (tp (GC A)) (tr nB BC BO.f) (Bpa q) (Bpo q))) (F q)
    simp only [GF, Df, KC, Pi.sub_apply, Pi.add_apply, Pi.smul_apply, map_sub, map_add, map_smul, LinearMap.sub_apply, LinearMap.add_apply, LinearMap.smul_apply, smul_eq_mul, Hf_val]; /-> ⊢ 2 * (… - ((ov (tr nM (DA A) BO.f (Bpa q) (Bpo q))) (F q) + (1 / 2 * … + …))) = (ov (tr nB BC (KA A) (Bpa q) (Bpo q))) (F q) + 2 * (1 / 2 * (ov (tr nB BC (KA A) (Bpa q) (Bpo q))) (F q) - (ov (tr nM (DA A) BO.f (Bpa q) (Bpo q))) (F q)) - (ov (tr n2 (EA A) (tr nB BC BO.f) (Bpa q) (Bpo q))) (F q) - 2 * (ov (tr n2 (tp (GC A)) (tr nB BC BO.f) (Bpa q) (Bpo q))) (F q) -/ ring
  have k : ov2 (κA A) (Φc L φ c) = ∑ q ∈ range L, ov2 (κA A) (tens (F q) (φ q)) := by
    rw [Φc, sum_comm]; /-> ⊢ (ov2 (κA A)) (∑ y ∈ range L, ∑ x ∈ range L, c x y • (tens (φ x)) (φ y)) = … -/ simp only [F, lc, map_sum, map_smul, LinearMap.sum_apply, LinearMap.smul_apply]
  rw [sum_congr rfl y, sum_congr rfl fun q _ => r q, k, eAv]; simp only [x.sum, mul_add, sum_sub_distrib, sum_add_distrib, ← mul_sum]
  linarith [sum_comm (s := range BN) (t := range BN) (f := fun p q => g p q * c p q), sum_comm (s := range BN) (t := Ico BN L) (f := fun p q => g p q * c p q)]
theorem tail (l : Lat.Facts) (h : Ob.Facts) (t : Tail.Facts) {L φ} (x : Ext L φ) {c : ℕ → ℕ → ℝ} (sy : ∀ p q, c p q = c q p) {ω : ℕ → ℝ} (o : ∀ q, 0 < ω q) (z : ℕ → ℝ) :
    ∑ A ∈ range 3, z A * (ov2 (κA A) (Φc L φ c) - eAv A c) ≤ ∑ q ∈ range L, ω (min q BN) * Bt (lc L (c · q) φ) + ∑ A ∈ range 3, z A ^ 2 * ∑ q ∈ range (BN + 1), tco A q / ω q := by
  have a (q) (hq : q ∈ range BN) := piece (a := fun A => 2 * ov (YF A (Bpa q) (Bpo q)) (lc L (c · q) φ)) (b := Bt (lc L (c · q) φ)) (fun z => by
    --> q : ℕ;  hq : q ∈ range BN
    --> ⊢ ∑ A ∈ range 3, z A * (2 * (ov (YF A (Bpa q) (Bpo q))) (lc L (fun x => c x q) φ)) ≤ Bt (lc L (fun x => c x q) φ) + ∑ A ∈ range 3, ∑ B ∈ range 3, TQq q A B * (z A * z B)
    have := head_le l h (y := ∑ A ∈ range 3, z A • YF A (Bpa q) (Bpo q))
      (Submodule.sum_mem _ fun A _ => Submodule.smul_mem _ _ (Submodule.sub_mem _ (lc_mem ((KO A).mem _) _ _) (lc_mem (BO.mem _) _ _))) (lc L (c · q) φ)
    --> this : 2 * (ov (∑ A ∈ range 3, z A • YF A (Bpa q) (Bpo q))) (lc L (fun x => c x q) φ) ≤ Bt (lc L (fun x => c x q) φ) + (Cst (∑ A ∈ range 3, z A • YF A (Bpa q) (Bpo q))) (∑ A ∈ range 3, z A • YF A (Bpa q) (Bpo q))
    rw [bil_sum] at this
    --> this : … ≤ Bt (lc L (fun x => c x q) φ) + ∑ i ∈ range 3, ∑ j ∈ range 3, (Cst (YF i (Bpa q) (Bpo q))) (YF j (Bpa q) (Bpo q)) * (z i * z j)
    simpa only [TQq, if_pos (mem_range.1 hq), (TQ_gm _ _).at ((Ben x.b).1 q (mem_range.1 hq)).1, map_sum, map_smul, LinearMap.sum_apply, LinearMap.smul_apply, smul_eq_mul, mul_sum, mul_left_comm (2 : ℝ)] using this)
    (tail1 t q (by have := mem_range.1 hq; omega)) (o q) z
  --> a : ∀ q ∈ range BN, ∑ A ∈ range 3, z A * (2 * (ov (YF A (Bpa q) (Bpo q))) (lc L (fun x => c x q) φ)) ≤ ω q * Bt (lc L (fun x => c x q) φ) + ∑ A ∈ range 3, z A ^ 2 * (tco A q / ω q)
  have b := piece (a := fun A => ∑ q ∈ Ico BN L, Rq (κA A) (Kξ A) (GF A) (lc L (c · q) φ) (φ q)) (b := ∑ q ∈ Ico BN L, Bt (lc L (c · q) φ)) (fun z => by
    --> a : ∀ q ∈ range BN, ∑ A ∈ range 3, z✝ A * … ≤ ω q * Bt (lc L (fun x => c x q) φ) + ∑ A ∈ range 3, z✝ A ^ 2 * (tco A q / ω q)
    --> ⊢ ∑ A ∈ range 3, z A * ∑ q ∈ Ico BN L, Rq (κA A) (Kξ A) (GF A) (lc L (fun x => c x q) φ) (φ q) ≤ ∑ q ∈ Ico BN L, Bt (lc L (fun x => c x q) φ) + ∑ A ∈ range 3, ∑ B ∈ range 3, TQq BN A B * (z A * z B)
    have := tail_le l h x (fun q => lc L (c · q) φ) (κ := ∑ A ∈ range 3, z A • κA A) (sl := fun y => ∑ A ∈ range 3, z A • slA A y) (by simp [slA_apply])
      (fun y => Submodule.sum_mem _ fun A _ => Submodule.smul_mem _ _ (slA_mem A y)) (K := ∑ A ∈ range 3, z A • Kξ A) (fun y s i => by simp [XF, Kξ, sl_tr (ov_slA _ y)])
      (J := ∑ A ∈ range 3, ∑ B ∈ range 3, Jx A B * (z A * z B)) (by simp only [bil_sum]; exact HI.sum _ fun A => HI.sum _ fun B => (Jx_eq A B).mul' _) (∑ A ∈ range 3, z A • GF A)
    have e : Ψf (∑ A ∈ range 3, z A • Kξ A) (∑ A ∈ range 3, z A • GF A) = ∑ A ∈ range 3, z A • Ψf (Kξ A) (GF A) := by
      simp only [Ψf, map_sum, map_smul, smul_sub, sum_sub_distrib, smul_sum, smul_comm Hf]
    rw [e, bil_sum, bil_sum, bil_sum] at this; refine le_of_eq_of_le ?_ (this.trans_eq ?_)
    --> ⊢ … = ∑ q ∈ Ico BN L, Rq (∑ A ∈ range 3, z A • κA A) (∑ A ∈ range 3, z A • Kξ A) (∑ A ∈ range 3, z A • GF A) (lc L (fun x => c x q) φ) (φ q)
    · simp only [mul_sum]; rw [sum_comm]; refine sum_congr rfl fun q _ => ?_
      --> q : ℕ;  x✝ : q ∈ Ico BN L
      --> ⊢ ∑ x ∈ range 3, z x * Rq (κA x) (Kξ x) (GF x) (lc L (fun x => c x q) φ) (φ q) = …
      simp only [Rq, sum_range_succ, sum_range_zero, zero_add, map_add, map_smul, LinearMap.add_apply, LinearMap.smul_apply, smul_eq_mul]; ring
    --> ⊢ … + (iT1 / 4 * (∑ A ∈ range 3, ∑ B ∈ range 3, Jx A B * (z A * z B) - ∑ i ∈ range 3, ∑ j ∈ range 3, ((trc ov nX) (Kξ i)) (Kξ j) * (z i * z j)) + (∑ i ∈ range 3, ∑ j ∈ range 3, ((trc ov (ad nX n2)) (Ψf (Kξ i) (GF i))) (Ψf (Kξ j) (GF j)) * (z i * z j) - ∑ i ∈ range 3, ∑ j ∈ range 3, ((trc (Pj ov n2 BF) (ad nX n2)) (Ψf (Kξ i) (GF i))) (Ψf (Kξ j) (GF j)) * (z i * z j))) = ∑ q ∈ Ico BN L, Bt (lc L (fun x => c x q) φ) + …
    · simp only [TQq, lt_irrefl, if_false, TQL_eq, sum_range_succ, sum_range_zero]; ring) (tail1 t BN (by omega)) (o BN) z
  --> b : ∑ A ∈ range 3, z A * ∑ q ∈ Ico BN L, Rq (κA A) (Kξ A) (GF A) (lc L (fun x => c x q) φ) (φ q) ≤ ω BN * ∑ q ∈ Ico BN L, Bt (lc L (fun x => c x q) φ) + ∑ A ∈ range 3, z A ^ 2 * (tco A BN / ω BN)
  have a := sum_le_sum a
  --> a : ∑ i ∈ range BN, ∑ A ∈ range 3, z A * (2 * (ov (YF A (Bpa i) (Bpo i))) (lc L (fun x => c x i) φ)) ≤ ∑ i ∈ range BN, (ω i * Bt (lc L (fun x => c x i) φ) + ∑ A ∈ range 3, z A ^ 2 * (tco A i / ω i))
  rw [sum_add_distrib, sum_comm, sum_comm (s := range BN)] at a
  --> a : ∑ y ∈ range 3, ∑ x ∈ range BN, z y * (2 * (ov (YF y (Bpa x) (Bpo x))) (lc L (fun x_1 => c x_1 x) φ)) ≤ ∑ x ∈ range BN, ω x * Bt (lc L (fun x_1 => c x_1 x) φ) + ∑ y ∈ range 3, ∑ x ∈ range BN, z y ^ 2 * (tco y x / ω x)
  rw [x.sum, sum_congr rfl fun q (hq : q ∈ range BN) => by rw [min_eq_left (mem_range.1 hq).le], sum_congr rfl fun q (hq : q ∈ Ico BN L) => by rw [min_eq_right (mem_Ico.1 hq).1]]
  --> ⊢ … ≤ ∑ q ∈ range BN, ω q * Bt (lc L (fun x => c x q) φ) + ∑ q ∈ Ico BN L, ω BN * Bt (lc L (fun x => c x q) φ) + …
  simp only [tail_id x sy, sum_range_succ _ BN, mul_add, sum_add_distrib]; simp only [← mul_sum] at a ⊢; linarith
end BB
end
end

-- Module Pair
def Pair.Facts : Prop :=
  (∀ «s» : ℕ, «s» < (4 : ℕ) → (∀ «j» : ℕ, «j» < (Numerics.«B1n» «s») → (((200 : ℕ) ≤ (Numerics.«B1A» «s» «j»)) ∧ (((200 : ℕ) ≤ (Numerics.«B1B» «s» «j»)) ∧ (((Numerics.«xr» ((Numerics.«B1A» «s» «j») % (4 : ℕ)) ((Numerics.«B1B» «s» «j») % (4 : ℕ))) = «s») ∧ (∀ «t» : ℕ, «t» < … (the rest restates the numerics in Lean)
section
noncomputable section
namespace BB
open QM Finset Real
open Numerics hiding psd
-- GEN
def BPO : Orb := pO BO BPA BPB BPK BPls
def B1L : PL := ⟨B1n, B1A, B1B, B1I⟩
theorem B1f (h : Pair.Facts) : St1 BO BPA BPB BPK BPls B1L B1i B1m := h.1
def B1F : Fam := sF B1l B1c B1i BPO.f
theorem B1is (b : Bs.Facts) (h : Pair.Facts) : B1L.Is (uni BO Bφ) B1F := st1 rfl (B1f h) _
def B2L : PL := ⟨B2n, B2A, B2B, B2I⟩
theorem B2f (h : Pair.Facts) : St2 BN nB Bpa B1L B2L := h.2.1
theorem Bex (b : Bs.Facts) : Ex BN nB Bpa Bcf (uni BO Bφ) := uni_ex BO nB BC (Ben b) (Ble b)
def B2F : Fam := sF B2l B2c B2i B1F
theorem B2is (b : Bs.Facts) (h : Pair.Facts) : B2L.Is (uni BO Bφ) B2F := st2 (Bex b) (B1is b h) (B2f h)
def B3L : PL := ⟨B3n, B3A, B3B, B3I⟩
theorem B3f (h : Pair.Facts) : St2 BN nB Bpa B2L B3L := h.2.2.1
def B3F : Fam := sF B3l B3c B3i B2F
theorem B3is (b : Bs.Facts) (h : Pair.Facts) : B3L.Is (uni BO Bφ) B3F := st2 (Bex b) (B2is b h) (B3f h)
theorem cP_nn (h : Pair.Facts) : ∀ i, i < 6 → 0 ≤ cP i := h.2.2.2.1
theorem pmesh (h : Pair.Facts) : ∀ i, i < 1000000 → 1 ≤ pPo (pMe i) * (1 - pMe (i + 1) * pKf (pMe i)) := h.2.2.2.2.1
theorem pfar (h : Pair.Facts) : 1 ≤ pPo 64 * (1 - ∑ t ∈ range 4, kk t / (aT t * 64)) := h.2.2.2.2.2.1
theorem pen (h : Pair.Facts) : En pN 3 pn pA pT pix := h.2.2.2.2.2.2.1
theorem pz0 (h : Pair.Facts) : ∀ A, A < 3 → 0 < pn A ∧ oA A (pta A 0) = A ∧ oA A (ptb A 0) = A := h.2.2.2.2.2.2.2.1
theorem pok (h : Pair.Facts) : ∀ k, k < pN → pda k < BN ∧ pdb k < BN ∧ plo k + pln k ≤ pN ∧ ∀ l, l < pN → phk (pda k) (pda l) = 1 ∧ (phk (pda k) (pdb l) = 1 ∨ phk (pdb k) (pda l) = 1) := h.2.2.2.2.2.2.2.2.1
theorem ph2 (h : Pair.Facts) : ∀ r, r < pNL → ∀ t, t < BN → ∀ i, i < nB (Bpa t) → B2L.Has (Bsg r t) (Bsi t i) r := h.2.2.2.2.2.2.2.2.2.1
theorem ph1 (h : Pair.Facts) : ∀ r, r < BN → r < pNL ∨ ∀ t, t < BN → ∀ i, i < nB (Bpa t) → ∀ j, j < nB (Bpa r) → B1L.Has (Bsg r t) (Bsi r j) (Bsi t i) := h.2.2.2.2.2.2.2.2.2.2.1
theorem pexf (h : Pair.Facts) : ∀ A, A < 3 → ∀ p, p < BN → ∀ q, q < BN → pEx A p q < pN ∧ (((pda (pEx A p q) = p ∧ pdb (pEx A p q) = q) ∨ (pda (pEx A p q) = q ∧ pdb (pEx A p q) = p)) ∨ pEf A p q = 0) := h.2.2.2.2.2.2.2.2.2.2.2.1
theorem BG0_eq : BG0 = BG0_e := memo4 _
theorem BG0_gm : Gm rad_rho.I BPO.f BPO.f BG0 := by rw [BG0_eq]; /-> ⊢ Gm rad_rho.I BPO.f BPO.f BG0_e -/ exact (Fo.ofd (fun a b d => sp (a + b) * gP (rm a b) d) rad_rho.I_ga).gramS rad_rho.I_comm BPO
theorem BG1_eq : BG1 = (sM B1l B1c B1i BG0) := (memo4 (BG1_e )).trans rfl
theorem BG1_gm : Gm rad_rho.I B1F BPO.f BG1 := by rw [BG1_eq]; /-> ⊢ Gm rad_rho.I B1F BPO.f (sM B1l B1c B1i BG0) -/ exact BG0_gm.sp _ _ _
theorem BG2_eq : BG2 = (sM B2l B2c B2i BG1) := (memo4 (BG2_e )).trans rfl
theorem BG2_gm : Gm rad_rho.I B2F BPO.f BG2 := by rw [BG2_eq]; exact BG1_gm.sp _ _ _
theorem BG3_eq : BG3 = (sM B3l B3c B3i BG2) := (memo4 (BG3_e )).trans rfl
theorem BG3_gm : Gm rad_rho.I B3F BPO.f BG3 := by rw [BG3_eq]; exact BG2_gm.sp _ _ _
theorem BG4_eq : BG4 = (sM B1l B1c B1i (tp BG3)) := (memo4 (BG4_e )).trans rfl
theorem BG4_gm : Gm rad_rho.I B1F B3F BG4 := by rw [BG4_eq]; /-> ⊢ Gm rad_rho.I B1F B3F (sM B1l B1c B1i (tp BG3)) -/ exact (BG3_gm.swap rad_rho.I_comm).sp _ _ _
theorem BG5_eq : BG5 = (sM B2l B2c B2i BG4) := (memo4 (BG5_e )).trans rfl
theorem BG5_gm : Gm rad_rho.I B2F B3F BG5 := by rw [BG5_eq]; /-> ⊢ Gm rad_rho.I B2F B3F (sM B2l B2c B2i BG4) -/ exact BG4_gm.sp _ _ _
theorem ppsd (h : Pair.Facts) : Numerics.psd pN pM := h.2.2.2.2.2.2.2.2.2.2.2.2.1
-- END
def wS (x : Space × Space) : ℝ := 1 / ‖x.1 - x.2‖ - Kf ‖x.1 - x.2‖
theorem pKf_eq (r) : pKf r = Kf r := rfl
theorem Kf_anti {a b : ℝ} (h : a ^ 2 ≤ b ^ 2) : Kf b ≤ Kf a := sle fun t _ => mul_le_mul_of_nonneg_left (exp_le_exp.2 (by nlinarith [aT_pos t])) (kk_nn t)
theorem Kf_abs (r) : |Kf r| ≤ Kf 0 := by
  rw [abs_of_nonneg (show 0 ≤ Kf r from sum_nonneg fun t _ => mul_nonneg (kk_nn t) (exp_pos _).le)]; /-> ⊢ Kf r ≤ Kf 0 -/ exact Kf_anti (by nlinarith [sq_nonneg r])
theorem wS_w : Weight wS := by
  have s : Slow fun x : Space × Space => Kf ‖x.1 - x.2‖ := Slow.of_bounded (by unfold Kf; fun_prop) _ fun x => Kf_abs _
  exact Weight.sub rad_inv.w2 s.weight
theorem wS_w' (i j) : Weight fun x : Config 19 => wS (x i, x j) := by
  have s : Slow fun x : Config 19 => Kf ‖x i - x j‖ := Slow.of_bounded (by unfold Kf; fun_prop) _ fun x => Kf_abs _
  exact Weight.sub (show Weight fun x : Config 19 => 1 / ‖x i - x j‖ by fun_prop) s.weight
theorem pPo_nn (h : Pair.Facts) {r} (hr : 0 ≤ r) : 0 ≤ pPo r := sum_nonneg fun i hi => mul_nonneg (cP_nn h i (mem_range.1 hi)) (pow_nonneg hr _)
theorem rho_step (h : Pair.Facts) {a r b} (ha : 0 ≤ a) (l : a ≤ r) (m : 1 ≤ pPo a * (1 - b)) (k : r * Kf r ≤ b) : 1 ≤ pPo r * (1 - r * Kf r) := by
  have p : pPo a ≤ pPo r := sle fun i hi => mul_le_mul_of_nonneg_left (pow_le_pow_left₀ ha l _) (cP_nn h i hi)
  have n := pPo_nn h ha
  --> n : 0 ≤ pPo a
  have : 0 ≤ 1 - b := by by_contra c; /-> c : ¬0 ≤ 1 - b  ⊢ False -/ nlinarith [not_le.1 c]
  exact m.trans (mul_le_mul p (by linarith) this (n.trans p))
theorem rho_ge (h : Pair.Facts) {r} (hr : 0 < r) : 1 ≤ pPo r * (1 - r * Kf r) := by
  rcases le_total r 64 with c | c
  --> c : r ≤ 64
  · obtain ⟨i, hi, a, b⟩ := exists_mesh_cell pMe (m := 1000000) (x := r) (by norm_num) ⟨by norm_num [pMe, hr.le], by norm_num [pMe, c]⟩
    --> i : ℕ;  hi : i < 1000000;  a : pMe i ≤ r;  b : r ≤ pMe (i + 1)
    have n : 0 ≤ pMe i := by unfold pMe; /-> ⊢ 0 ≤ 64 * (↑i / 1000000) ^ 2 -/ positivity
    exact rho_step h n a (pmesh h i hi) (mul_le_mul b (Kf_anti (pow_le_pow_left₀ n a 2)) (sum_nonneg fun t _ => mul_nonneg (kk_nn t) (exp_pos _).le) (hr.le.trans b))
  --> c : 64 ≤ r
  refine rho_step h (by norm_num) c (pfar h) ?_
  --> ⊢ r * Kf r ≤ ∑ t ∈ range 4, kk t / (aT t * 64)
  rw [Kf, mul_sum]; refine sle fun t _ => ?_
  --> t : ℕ;  x✝ : t < 4  ⊢ r * (kk t * rexp (-aT t * r ^ 2)) ≤ kk t / (aT t * 64)
  have a := aT_pos t; have k := kk_nn t
  --> a : 0 < aT t;  k : 0 ≤ kk t
  have e : aT t * r ^ 2 * Real.exp (-aT t * r ^ 2) ≤ 1 := by
    rw [neg_mul, Real.exp_neg, ← div_eq_mul_inv, div_le_one (exp_pos _)]; /-> ⊢ aT t * r ^ 2 ≤ rexp (aT t * r ^ 2) -/ linarith [add_one_le_exp (aT t * r ^ 2)]
  rw [le_div_iff₀ (by positivity)]
  --> ⊢ r * (kk t * rexp (-aT t * r ^ 2)) * (aT t * 64) ≤ kk t
  calc _ ≤ r * (kk t * Real.exp (-aT t * r ^ 2)) * (aT t * r) := by gcongr
    _ ≤ _ := by nlinarith [mul_le_mul_of_nonneg_left e k]
theorem wI2 {w : Space × Space → ℝ} (hw : Weight w) (f g : HH) : Integrable fun x => w x * (f x * g x) := by
  have e (f g : Space × Space → ℝ) (hf : Rapid f) (hg : Rapid g) : Integrable fun x => w x * (f x * g x) := by fun_prop
  exact e _ _ f.rapid g.rapid
theorem pdual (h : Pair.Facts) (Y Φ : HH) : 2 * ov2 Y Φ - Pρ Y Y ≤ pot2 wS Φ Φ := by
  have i1 := wI2 (w := fun _ => 2) (by fun_prop) Y Φ; have i2 := wI2 rad_rho.w2 Y Y
  --> i1 : Integrable (fun x => 2 * (↑Y x * ↑Φ x)) volume
  --> i2 : Integrable (fun x => rho ‖x.1 - x.2‖ * (↑Y x * ↑Y x)) volume
  rw [ov2_apply, Pρ, pot2_apply rad_rho.w2, pot2_apply wS_w, ← integral_const_mul, ← integral_sub i1 i2]
  --> ⊢ ∫ (a : Space × Space), 2 * (↑Y a * ↑Φ a) - rho ‖a.1 - a.2‖ * (↑Y a * ↑Y a) ≤ ∫ (x : Space × Space), wS x * (↑Φ x * ↑Φ x)
  refine integral_mono_ae (i1.sub i2) (wI2 wS_w Φ Φ) ?_
  --> ⊢ (fun a => 2 * (↑Y a * ↑Φ a) - rho ‖a.1 - a.2‖ * (↑Y a * ↑Y a)) ≤ᵐ[volume] fun x => wS x * (↑Φ x * ↑Φ x)
  have ae : ∀ᵐ x : Space × Space, x.1 ≠ x.2 := (Measure.ae_prod_iff_ae_ae (isOpen_ne_fun continuous_fst continuous_snd).measurableSet).2 (.of_forall fun x => by filter_upwards [Measure.ae_ne volume x] with y h using h.symm)
  filter_upwards [ae] with x hx
  --> x : Space × Space;  hx : x.1 ≠ x.2
  --> ⊢ 2 * (↑Y x * ↑Φ x) - rho ‖x.1 - x.2‖ * (↑Y x * ↑Y x) ≤ wS x * (↑Φ x * ↑Φ x)
  have p : 0 < ‖x.1 - x.2‖ := norm_pos_iff.2 (sub_ne_zero.2 hx)
  simp only [wS]; generalize ‖x.1 - x.2‖ = r at p; generalize Y x = y; generalize Φ x = f
  --> r : ℝ;  p : 0 < r;  y f : ℝ  ⊢ 2 * (y * f) - rho r * (y * y) ≤ (1 / r - Kf r) * (f * f)
  have e : rho r = pPo r * r := by simp only [rho, pPo, sum_mul, pow_succ, mul_assoc]
  have g : 1 ≤ rho r * (1 / r - Kf r) := (rho_ge h p).trans_eq (by rw [e]; /-> ⊢ pPo r * (1 - r * Kf r) = pPo r * r * (1 / r - Kf r) -/ field_simp)
  have n : 0 < rho r := (e ▸ mul_nonneg (pPo_nn h p.le) p.le : 0 ≤ rho r).lt_of_ne fun k => by rw [← k] at g; /-> g : 1 ≤ 0 * (1 / r - Kf r);  k : 0 = rho r  ⊢ False -/ norm_num at g
  refine le_of_mul_le_mul_left ?_ n; /-> ⊢ rho r * (2 * (y * f) - rho r * (y * y)) ≤ rho r * ((1 / r - Kf r) * (f * f)) -/ nlinarith [sq_nonneg (rho r * y - f), mul_le_mul_of_nonneg_right g (mul_self_nonneg f)]
theorem uni_B (b : Bs.Facts) {p} (hp : p < BN) : uni BO Bφ p = Bφ p := by have := Ble b; /-> this : BN ≤ 200 -/ rw [uni, if_pos (by omega)]
def pD (k : ℕ) : HH := (1 / 2 : ℝ) • (tens (Bφ (pda k)) (Bφ (pdb k)) + tens (Bφ (pdb k)) (Bφ (pda k)))
def pY (k : ℕ) : HH := lc (pln k) (pW k) (fun t => pD (plo k + t)) + de (pT k) 0 • κA (pA k)
theorem pY_ap (h : Pair.Facts) (F : HH →ₗ[ℝ] ℝ) {k} (hk : k < pN) {f : ℕ → ℝ} (e : ∀ l, l < pN → F (pD l) = f l) :
    F (pY k) = ∑ t ∈ range (pln k), pW k t * f (plo k + t) + de (pT k) 0 * F (κA (pA k)) := by
  rw [pY, map_add, lc_map, map_smul, smul_eq_mul]; congr 1; /-> ⊢ ∑ i ∈ range (pln k), pW k i * F (pD (plo k + i)) = ∑ t ∈ range (pln k), pW k t * f (plo k + t) -/ exact scongr fun t ht => by rw [e _ (by have := (pok h k hk).2.2.1; /-> t : ℕ;  ht : t < pln k;  this : plo k + pln k ≤ pN  ⊢ plo k + t < pN -/ omega)]
section
variable (b : Bs.Facts) (h : Pair.Facts)
include b h
theorem pE1_eq {r t} (hr : r < BN) (ht : t < BN) {s} (hs : s < 4) (k) : rad_rho.I (hmul (Bφ r) (Bφ t)) (B3F s k) = if Bsg r t = s then pE1 r t k else 0 := by
  have g : Bsg r t < 4 := xr_lt _ _
  rw [← uni_B b hr, ← uni_B b ht, pE1]
  --> ⊢ (rad_rho.I ((hmul (uni BO Bφ r)) (uni BO Bφ t))) (B3F s k) = if Bsg r t = s then if r < pNL then ∑ i ∈ range (nB (Bpa t)), Bcf t i * BG5 (Bsg r t) (B2I (Bsi t i) r) k else ∑ i ∈ range (nB (Bpa t)), Bcf t i * ∑ j ∈ range (nB (Bpa r)), Bcf r j * BG4 (Bsg r t) (B1I (Bsi r j) (Bsi t i)) k else 0
  by_cases c : r < pNL
  --> c : r < pNL
  · rw [hmul_comm, Ex.at (Bex b) (B2is b h) g ht (ph2 h r c t ht), lc_left]
    --> ⊢ ∑ i ∈ range (nB (Bpa t)), Bcf t i * (rad_rho.I (B2F (Bsg r t) (B2L.I (200 + 4 * i + Bpa t) r))) (B3F s k) = …
    simp only [BG5_gm _ g _ hs, if_pos c, Bsi]; /-> ⊢ (∑ x ∈ range (nB (Bpa t)), Bcf t x * if Bsg r t = s then BG5 (Bsg r t) (B2L.I (200 + 4 * x + Bpa t) r) k else 0) = if Bsg r t = s then ∑ i ∈ range (nB (Bpa t)), Bcf t i * BG5 (Bsg r t) (B2I (200 + 4 * i + Bpa t) r) k else 0 -/ split_ifs <;> first | rfl | (simp; done) 
  --> c : ¬r < pNL
  · have e := (ph1 h r hr).resolve_left c t ht
    --> e : ∀ i < nB (Bpa t), ∀ j < nB (Bpa r), B1L.Has (Bsg r t) (Bsi r j) (Bsi t i)
    have l (u n c) (f : ℕ → H) : hmul u (lc n c f) = lc n c fun i => hmul u (f i) := by simp [lc]
    rw [Bex b t ht, l, lc_congr (fun _ _ => rfl) fun i hi => Ex.at (b := 200 + 4 * i + Bpa t) (Bex b) (B1is b h) g hr (e i hi)]
    --> ⊢ (rad_rho.I (lc (nB (Bpa t)) (Bcf t) fun i => lc (nB (Bpa r)) (Bcf r) fun t_1 => B1F (Bsg r t) (B1L.I (200 + 4 * t_1 + Bpa r) (200 + 4 * i + Bpa t)))) (B3F s k) = …
    simp only [lc_left, BG4_gm _ g _ hs, if_neg c, Bsi]; /-> ⊢ (∑ x ∈ range (nB (Bpa t)), Bcf t x * ∑ x_1 ∈ range (nB (Bpa r)), Bcf r x_1 * if Bsg r t = s then BG4 (Bsg r t) (B1L.I (200 + 4 * x_1 + Bpa r) (200 + 4 * x + Bpa t)) k else 0) = if Bsg r t = s then ∑ i ∈ range (nB (Bpa t)), Bcf t i * ∑ j ∈ range (nB (Bpa r)), Bcf r j * BG4 (Bsg r t) (B1I (200 + 4 * j + Bpa r) (200 + 4 * i + Bpa t)) k else 0 -/ split_ifs <;> first | rfl | (simp; done) 
theorem pE3_eq {r t p q} (hr : r < BN) (ht : t < BN) (hp : p < BN) (hq : q < BN) (k : phk p q = 1) : rad_rho.I (hmul (Bφ r) (Bφ t)) (hmul (Bφ p) (Bφ q)) = pE3 r t p q := by
  have g : Bsg p q < 4 := xr_lt _ _
  have a : B3L.Has (Bsg p q) p q := by by_contra c; have : phk p q = 0 := if_neg c; /-> c : ¬B3L.Has (Bsg p q) p q  ⊢ False -/ omega
  have e := (B3is b h).at g a; rw [uni_B b hp, uni_B b hq] at e
  --> e : (hmul (Bφ p)) (Bφ q) = B3F (Bsg p q) (B3L.I p q)
  rw [e, pE3]; split_ifs
  --> h✝ : r < t  ⊢ (rad_rho.I ((hmul (Bφ r)) (Bφ t))) (B3F (Bsg p q) (B3L.I p q)) = pE2 r t p q
  · exact pE1_eq b h hr ht g _
  --> h✝ : ¬r < t  ⊢ (rad_rho.I ((hmul (Bφ r)) (Bφ t))) (B3F (Bsg p q) (B3L.I p q)) = pE2 t r p q
  · rw [hmul_comm]; /-> ⊢ (rad_rho.I ((hmul (Bφ t)) (Bφ r))) (B3F (Bsg p q) (B3L.I p q)) = pE2 t r p q -/ exact pE1_eq b h ht hr g _
theorem pR_eq {k} (hk : k < pN) (l) (hl : l < pN) : Pρ (pD k) (pD l) = pR k l := by
  obtain ⟨a1, a2, -, m⟩ := pok h k hk; obtain ⟨b1, b2, -⟩ := pok h l hl; obtain ⟨m1, m2⟩ := m l hl
  --> a1 : pda k < BN;  a2 : pdb k < BN
  --> m : ∀ l < pN, phk (pda k) (pda l) = 1 ∧ (phk (pda k) (pdb l) = 1 ∨ phk (pdb k) (pda l) = 1)
  --> b1 : pda l < BN;  b2 : pdb l < BN;  m1 : phk (pda k) (pda l) = 1
  --> m2 : phk (pda k) (pdb l) = 1 ∨ phk (pdb k) (pda l) = 1
  have e : (if phk (pda k) (pdb l) = 1 then pE3 (pdb k) (pda l) (pda k) (pdb l) else pE3 (pda k) (pdb l) (pdb k) (pda l)) = rad_rho.I (hmul (Bφ (pdb k)) (Bφ (pda l))) (hmul (Bφ (pda k)) (Bφ (pdb l))) := by
    split_ifs with c
    --> c : phk (pda k) (pdb l) = 1  ⊢ pE3 (pdb k) (pda l) (pda k) (pdb l) = …
    · exact (pE3_eq b h a2 b1 a1 b2 c).symm
    --> c : ¬phk (pda k) (pdb l) = 1  ⊢ pE3 (pda k) (pdb l) (pdb k) (pda l) = …
    · rw [rad_rho.I_comm, pE3_eq b h a1 b2 a2 b1 (m2.resolve_left c)]
  rw [pR, e, ← pE3_eq b h a2 b2 a1 b1 m1]
  --> ⊢ (Pρ (pD k)) (pD l) = ((rad_rho.I ((hmul (Bφ (pdb k))) (Bφ (pdb l)))) ((hmul (Bφ (pda k))) (Bφ (pda l))) + (rad_rho.I ((hmul (Bφ (pdb k))) (Bφ (pda l)))) ((hmul (Bφ (pda k))) (Bφ (pdb l)))) / 2
  simp only [pD, map_smul, map_add, LinearMap.smul_apply, LinearMap.add_apply, Pρ, rad_rho.pot2, smul_eq_mul]
  rw [rad_rho.I_comm (hmul (Bφ (pda k)) (Bφ (pda l))), rad_rho.I_comm (hmul (Bφ (pda k)) (Bφ (pdb l)))]; /-> ⊢ 1 / 2 * (1 / 2 * … + 1 / 2 * ((rad_rho.I ((hmul (Bφ (pdb k))) (Bφ (pda l)))) ((hmul (Bφ (pda k))) (Bφ (pdb l))) + (rad_rho.I ((hmul (Bφ (pdb k))) (Bφ (pdb l)))) ((hmul (Bφ (pda k))) (Bφ (pda l))))) = ((rad_rho.I ((hmul (Bφ (pdb k))) (Bφ (pdb l)))) ((hmul (Bφ (pda k))) (Bφ (pda l))) + (rad_rho.I ((hmul (Bφ (pdb k))) (Bφ (pda l)))) ((hmul (Bφ (pda k))) (Bφ (pdb l)))) / 2 -/ ring
theorem pK_eq (A k) (hk : k < pN) : Pρ (κA A) (pD k) = pK A k := by
  obtain ⟨a1, a2, -⟩ := pok h k hk
  --> a1 : pda k < BN;  a2 : pdb k < BN
  have e {p q} (hp : p < BN) (hq : q < BN) : Pρ (κA A) (tens (Bφ p) (Bφ q)) = pK0 A p q := RKC_gm A _ ((Ben b).1 p hp).1 _ ((Ben b).1 q hq).1 _ _
  rw [pD, map_smul, map_add, e a1 a2, e a2 a1, pK, smul_eq_mul]; /-> ⊢ 1 / 2 * (pK0 A (pda k) (pdb k) + pK0 A (pdb k) (pda k)) = (pK0 A (pda k) (pdb k) + pK0 A (pdb k) (pda k)) / 2 -/ ring
theorem pYY_eq {l k} (hl : l < pN) (hk : k < pN) : Pρ (pY l) (pY k) = pYY l k := by
  have c (f g) : Pρ f g = Pρ g f := pot2_comm _ f g
  have e (m) (hm : m < pN) : Pρ (pY l) (pD m) = pYR l m := by rw [c, pY_ap h _ hl (pR_eq b h hm), c, pK_eq b h _ m hm]; /-> ⊢ ∑ t ∈ range (pln l), pW l t * pR m (plo l + t) + de (pT l) 0 * pK (pA l) m = pYR l m -/ rfl
  rw [pY_ap h _ hk e, c, pY_ap h _ hl (pK_eq b h _), Rkk_eq]; /-> ⊢ ∑ t ∈ range (pln k), pW k t * pYR l (plo k + t) + de (pT k) 0 * (∑ t ∈ range (pln l), pW l t * pK (pA k) (plo l + t) + de (pT l) 0 * Rkk (pA k) (pA l)) = pYY l k -/ rfl
end
def zA (c : ℕ → ℕ → ℝ) (A t : ℕ) := c (oA A (pta A t)) (oA A (ptb A t))
def GA (A : ℕ) (c : ℕ → ℕ → ℝ) := ∑ t ∈ range (pn A), ∑ u ∈ range (pn A), pG A t u * (zA c A t * zA c A u)
theorem Φc_coef {L φ} (x : Ext L φ) (c) {p q} (hp : p < BN) (hq : q < BN) : ov2 (Φc L φ c) (tens (Bφ p) (Bφ q)) = c p q := by
  have a := hp.trans_le x.le; have b := hq.trans_le x.le
  --> a : p < L;  b : q < L
  rw [← x.eq p hp, ← x.eq q hq, ov2_comm]; simp only [Φc, map_sum, map_smul, ov2_tens, smul_eq_mul]
  --> ⊢ ∑ x ∈ range L, ∑ x_1 ∈ range L, c x x_1 * ((ov (φ p)) (φ x) * (ov (φ q)) (φ x_1)) = c p q
  trans ∑ u ∈ range L, ∑ v ∈ range L, c u v * ((if p = u then 1 else 0) * if q = v then 1 else 0)
  --> ⊢ … = ∑ u ∈ range L, ∑ v ∈ range L, c u v * ((if p = u then 1 else 0) * if q = v then 1 else 0)
  · exact scongr fun u hu => scongr fun v hv => by rw [x.o p a u hu, x.o q b v hv]
  --> ⊢ ∑ u ∈ range L, ∑ v ∈ range L, c u v * ((if p = u then 1 else 0) * if q = v then 1 else 0) = c p q
  simp [a, b]
theorem pair_le (h : Pair.Facts) {L φ} (x : Ext L φ) {c : ℕ → ℕ → ℝ} (sy : ∀ p q, c p q = c q p) :
    ∑ A ∈ range 3, GA A c + 2 * ∑ A ∈ range 3, c A A * (ov2 (κA A) (Φc L φ c) - eAv A c) ≤ pot2 wS (Φc L φ c) (Φc L φ c) := by
  have E := pen h; have t := @Φc_coef L φ x c
  --> E : En pN 3 pn pA pT pix
  --> t : ∀ {p q : ℕ}, p < BN → q < BN → (ov2 (Φc L φ c)) ((tens (Bφ p)) (Bφ q)) = c p q
  generalize Φc L φ c = Φ at t ⊢
  --> Φ : HH;  t : ∀ {p q : ℕ}, p < BN → q < BN → (ov2 Φ) ((tens (Bφ p)) (Bφ q)) = c p q
  --> ⊢ ∑ A ∈ range 3, GA A c + 2 * ∑ A ∈ range 3, c A A * ((ov2 (κA A)) Φ - eAv A c) ≤ ((pot2 wS) Φ) Φ
  let z (k) := c (pda k) (pdb k)
  have d (k) (hk : k < pN) : ov2 Φ (pD k) = z k := by
    obtain ⟨a1, a2, -⟩ := pok h k hk; rw [pD, map_smul, map_add, t a1 a2, t a2 a1, sy (pdb k)]; simp only [z, smul_eq_mul]; /-> a1 : pda k < BN;  a2 : pdb k < BN  ⊢ 1 / 2 * (c (pda k) (pdb k) + c (pda k) (pdb k)) = c (pda k) (pdb k) -/ ring
  have s (f : ℕ → ℝ) : ∑ k ∈ range pN, z k * (de (pT k) 0 * f (pA k)) = ∑ A ∈ range 3, c A A * f A :=
    (E.sum fun A t => zA c A t * (de t 0 * f A)).trans (scongr fun A hA => by obtain ⟨a, b, c⟩ := pz0 h A hA; /-> sy : ∀ (p q : ℕ), c✝ p q = c✝ q p;  t : ∀ {p q : ℕ}, p < BN → q < BN → (ov2 Φ) ((tens (Bφ p)) (Bφ q)) = c✝ p q;  f : ℕ → ℝ;  A : ℕ;  hA : A < 3;  a : 0 < pn A;  b : oA A (pta A 0) = A;  c : oA A (ptb A 0) = A  ⊢ ∑ i ∈ range (pn A), zA c✝ A i * (de i 0 * f A) = c✝ A A * f A -/ simp [de_eq, zA, a, b, c])
  have w (k) (hk : k < pN) : ∑ l ∈ range pN, pWf k l * z l = ∑ t ∈ range (pln k), pW k t * z (plo k + t) := by
    simp only [pWf, ite_mul, zero_mul, ← sum_filter]
    --> ⊢ ∑ a ∈ range pN with plo k ≤ a ∧ a < plo k + pln k, pW k (a - plo k) * z a = …
    rw [show (range pN).filter (fun l => plo k ≤ l ∧ l < plo k + pln k) = Ico (plo k) (plo k + pln k) by have := (pok h k hk).2.2.1; ext; simp; omega, sum_Ico_eq_sum_range]; /-> ⊢ ∑ k_1 ∈ range (plo k + pln k - plo k), pW k (plo k + k_1 - plo k) * z (plo k + k_1) = … -/ simp
  have e (A) (hA : A < 3) : ∑ l ∈ range pN, pEz A l * z l = eAv A c := by
    simp only [pEz, sum_mul]; rw [sum_comm]; refine scongr fun p hp => ?_; rw [sum_comm]; refine scongr fun q hq => ?_
    --> p : ℕ;  hp : p < BN;  q : ℕ;  hq : q < BN
    --> ⊢ ∑ x ∈ range pN, (if pEx A p q = x then pEf A p q else 0) * z x = flm Bpa Bpo (EA A) p q * c p q
    obtain ⟨a, b⟩ := pexf h A hA p hp q hq
    --> a : pEx A p q < pN
    --> b : (pda (pEx A p q) = p ∧ pdb (pEx A p q) = q ∨ pda (pEx A p q) = q ∧ pdb (pEx A p q) = p) ∨ pEf A p q = 0
    simp only [ite_mul, zero_mul, sum_ite_eq, mem_range, a, if_true, z]; show _ = pEf A p q * c p q
    --> ⊢ pEf A p q * c (pda (pEx A p q)) (pdb (pEx A p q)) = pEf A p q * c p q
    rcases b with (⟨u, v⟩ | ⟨u, v⟩) | u
    --> u : pda (pEx A p q) = p;  v : pdb (pEx A p q) = q
    · rw [u, v]
    --> u : pda (pEx A p q) = q;  v : pdb (pEx A p q) = p
    · rw [u, v, sy]
    --> u : pEf A p q = 0
    · simp [u]
  have g : ∑ k ∈ range pN, ∑ l ∈ range pN, flm pA pT pG k l * (z k * z l) = ∑ A ∈ range 3, GA A c := by
    rw [E.sum2]; /-> ⊢ ∑ s ∈ range 3, ∑ i ∈ range (pn s), ∑ j ∈ range (pn s), pG s i j * (z (pix s i) * z (pix s j)) = ∑ A ∈ range 3, GA A c -/ exact scongr fun A hA => scongr fun t ht => scongr fun u hu => by simp only [z, zA, pda, pdb, (E.2 A hA t ht).2, (E.2 A hA u hu).2]
  have r (k) (hk : k < pN) : ∑ l ∈ range pN, z k * pM k l * z l = 2 * (z k * ov2 (pY k) Φ) - z k * Pρ (pY k) (lc pN z pY) - ∑ l ∈ range pN, flm pA pT pG k l * (z k * z l) - 2 * (z k * (de (pT k) 0 * (ov2 (κA (pA k)) Φ - eAv (pA k) c))) := by
    rw [ov2_comm, pY_ap h _ hk d, ← w k hk, ← e _ (E.1 k hk).1, lc_map, ov2_comm Φ]
    --> ⊢ ∑ l ∈ range pN, z k * pM k l * z l = 2 * (z k * (∑ l ∈ range pN, pWf k l * z l + de (pT k) 0 * (ov2 (κA (pA k))) Φ)) - z k * ∑ i ∈ range pN, z i * (Pρ (pY k)) (pY i) - … - 2 * (z k * (de (pT k) 0 * ((ov2 (κA (pA k))) Φ - ∑ l ∈ range pN, pEz (pA k) l * z l)))
    trans 2 * z k * ∑ l ∈ range pN, pWf k l * z l + 2 * z k * de (pT k) 0 * ∑ l ∈ range pN, pEz (pA k) l * z l - z k * ∑ l ∈ range pN, z l * Pρ (pY k) (pY l) - ∑ l ∈ range pN, flm pA pT pG k l * (z k * z l)
    --> ⊢ ∑ l ∈ range pN, z k * pM k l * z l = 2 * z k * ∑ l ∈ range pN, pWf k l * z l + 2 * z k * de (pT k) 0 * ∑ l ∈ range pN, pEz (pA k) l * z l - z k * ∑ l ∈ range pN, z l * (Pρ (pY k)) (pY l) - …
    · simp only [mul_sum, ← sum_add_distrib, ← sum_sub_distrib]; /-> ⊢ ∑ l ∈ range pN, z k * pM k l * z l = ∑ x ∈ range pN, (2 * z k * (pWf k x * z x) + 2 * z k * de (pT k) 0 * (pEz (pA k) x * z x) - z k * (z x * (Pρ (pY k)) (pY x)) - flm pA pT pG k x * (z k * z x)) -/ exact scongr fun l hl => by rw [pYY_eq x.b h hk hl, pM, flm]; /-> l : ℕ;  hl : l < pN  ⊢ z k * (2 * pWf k l + 2 * (de (pT k) 0 * pEz (pA k) l) - pYY k l - if pA k = pA l then pG (pA k) (pT k) (pT l) else 0) * z l = 2 * z k * (pWf k l * z l) + 2 * z k * de (pT k) 0 * (pEz (pA k) l * z l) - z k * (z l * pYY k l) - (if pA k = pA l then pG (pA k) (pT k) (pT l) else 0) * (z k * z l) -/ ring
    --> ⊢ 2 * z k * ∑ l ∈ range pN, pWf k l * z l + 2 * z k * de (pT k) 0 * ∑ l ∈ range pN, pEz (pA k) l * z l - z k * ∑ l ∈ range pN, z l * (Pρ (pY k)) (pY l) - … = 2 * (z k * (∑ l ∈ range pN, pWf k l * z l + de (pT k) 0 * (ov2 (κA (pA k))) Φ)) - z k * ∑ i ∈ range pN, z i * (Pρ (pY k)) (pY i) - ∑ l ∈ range pN, flm pA pT pG k l * (z k * z l) - …
    ring
  have P := (ppsd h z).trans_eq (scongr r)
  --> P : 0 ≤ ∑ i ∈ range pN, (2 * (z i * (ov2 (pY i)) Φ) - z i * (Pρ (pY i)) (lc pN z pY) - ∑ l ∈ range pN, flm pA pT pG i l * (z i * z l) - 2 * (z i * (de (pT i) 0 * ((ov2 (κA (pA i))) Φ - eAv (pA i) c))))
  rw [sum_sub_distrib, sum_sub_distrib, sum_sub_distrib, g, ← mul_sum, ← mul_sum, s fun A => ov2 (κA A) Φ - eAv A c, ← lc_left ov2, ← lc_left Pρ] at P
  --> P : 0 ≤ 2 * (ov2 (lc pN z pY)) Φ - (Pρ (lc pN z pY)) (lc pN z pY) - ∑ A ∈ range 3, GA A c - 2 * ∑ A ∈ range 3, c A A * ((ov2 (κA A)) Φ - eAv A c)
  linarith [pdual h (lc pN z pY) Φ]
end BB
end
end

-- Module So0
section
noncomputable section
namespace BB
open QM Finset Real
variable {L k n : ℕ} {o : ℕ → ℕ}
theorem sos0 (hl : ∀ q < n, o q < L) (hi : ∀ q < n, ∀ r < n, o q = o r → q = r) (α : Occ → ℝ) (β : ℕ → Occ → ℝ) :
    0 ≤ Sm L (k+2) (fun ν => α ν * α ν) + Sm L (k+1) (fun ν => ∑ q ∈ range n, (2 * (α (o q ::ₘ ν) * β q ν) + β q ν * β q ν)) + Sm L k (fun ν => ∑ q ∈ range n, ∑ r ∈ range n, β r (o q ::ₘ ν) * β q (o r ::ₘ ν)) := by
  let γ (ν : Occ) := ∑ q ∈ range n, (ν.count (o q) : ℝ) * β q (ν.erase (o q))
  have a (f : Occ → ℝ) : Sm L (k+2) (fun ν => γ ν * f ν) = Sm L (k+1) fun ν => ∑ q ∈ range n, β q ν * f (o q ::ₘ ν) := by
    simp only [γ, sum_mul, Sm_sum, mul_assoc]; /-> ⊢ (∑ i ∈ range n, Sm L (k + 2) fun ν => ↑(Multiset.count (o i) ν) * (β i (Multiset.erase ν (o i)) * f ν)) = ∑ i ∈ range n, Sm L (k + 1) fun ν => β i ν * f (o i ::ₘ ν) -/ exact scongr fun q hq => by rw [Sm_count (hl q hq)]; /-> q : ℕ;  hq : q < n  ⊢ (Sm L (k + 1) fun ν => β q ((o q ::ₘ ν).erase (o q)) * f (o q ::ₘ ν)) = Sm L (k + 1) fun ν => β q ν * f (o q ::ₘ ν) -/ simp only [Multiset.erase_cons_head]
  have b (q) (hq : q < n) (ν : Occ) : γ (o q ::ₘ ν) = β q ν + ∑ r ∈ range n, ν.count (o r) * β r (o q ::ₘ ν.erase (o r)) := by
    rw [show β q ν = ∑ r ∈ range n, if r = q then β q ν else 0 by simp [hq], ← sum_add_distrib]; refine scongr fun r hr => ?_
    --> r : ℕ;  hr : r < n
    --> ⊢ ↑(Multiset.count (o r) (o q ::ₘ ν)) * β r ((o q ::ₘ ν).erase (o r)) = (if r = q then β q ν else 0) + …
    by_cases e : r = q
    --> e : r = q
    · subst e; by_cases m : o r ∈ ν
      --> hq : r < n;  m : o r ∈ ν
      --> ⊢ ↑(Multiset.count (o r) (o r ::ₘ ν)) * β r ((o r ::ₘ ν).erase (o r)) = (if r = r then β r ν else 0) + ↑(Multiset.count (o r) ν) * β r (o r ::ₘ Multiset.erase ν (o r))
      · simp [Multiset.cons_erase m]; /-> ⊢ (↑(Multiset.count (o r) ν) + 1) * β r ν = β r ν + ↑(Multiset.count (o r) ν) * β r ν -/ ring
      --> hq : r < n;  m : o r ∉ ν
      --> ⊢ ↑(Multiset.count (o r) (o r ::ₘ ν)) * β r ((o r ::ₘ ν).erase (o r)) = (if r = r then β r ν else 0) + ↑(Multiset.count (o r) ν) * β r (o r ::ₘ Multiset.erase ν (o r))
      · simp [m]
    --> e : ¬r = q
    · have ne : o r ≠ o q := fun c => e (hi r hr q hq c)
      simp [e, ne, Multiset.erase_cons_tail _ ne.symm]
  have c : Sm L (k+1) (fun ν => ∑ q ∈ range n, (∑ r ∈ range n, ν.count (o r) * β r (o q ::ₘ ν.erase (o r))) * β q ν) = Sm L k (fun ν => ∑ q ∈ range n, ∑ r ∈ range n, β r (o q ::ₘ ν) * β q (o r ::ₘ ν)) := by
    simp only [sum_mul, mul_assoc, Sm_sum]; /-> ⊢ (∑ x ∈ range n, ∑ i ∈ range n, Sm L (k + 1) fun ν => ↑(Multiset.count (o i) ν) * (β i (o x ::ₘ Multiset.erase ν (o i)) * β x ν)) = ∑ x ∈ range n, ∑ i ∈ range n, Sm L k fun ν => β i (o x ::ₘ ν) * β x (o i ::ₘ ν) -/ exact scongr fun q _ => scongr fun r hr => by rw [Sm_count (hl r hr)]; /-> q : ℕ;  x✝ : q < n;  r : ℕ;  hr : r < n  ⊢ (Sm L k fun ν => β r (o q ::ₘ (o r ::ₘ ν).erase (o r)) * β q (o r ::ₘ ν)) = Sm L k fun ν => β r (o q ::ₘ ν) * β q (o r ::ₘ ν) -/ simp only [Multiset.erase_cons_head]
  have p : 0 ≤ Sm L (k+2) fun ν => α ν * α ν + γ ν * (2 * α ν + γ ν) := Sm_nonneg fun ν _ => by nlinarith [sq_nonneg (α ν + γ ν)]
  rw [Sm_add, a] at p; rw [← c, add_assoc, ← Sm_add]; refine p.trans_eq (congrArg _ (Sm_congr fun ν _ => ?_))
  --> p : 0 ≤ (Sm L (k + 2) fun ν => α ν * α ν) + Sm L (k + 1) fun ν => ∑ q ∈ range n, β q ν * (2 * α (o q ::ₘ ν) + γ (o q ::ₘ ν))
  --> ν : Occ;  x✝ : Ok L (k + 1) ν
  --> ⊢ ∑ q ∈ range n, β q ν * (2 * α (o q ::ₘ ν) + γ (o q ::ₘ ν)) = … + ∑ q ∈ range n, (∑ r ∈ range n, ↑(Multiset.count (o r) ν) * β r (o q ::ₘ Multiset.erase ν (o r))) * β q ν
  rw [← sum_add_distrib]; /-> ⊢ … = ∑ x ∈ range n, (2 * (α (o x ::ₘ ν) * β x ν) + β x ν * β x ν + (∑ r ∈ range n, ↑(Multiset.count (o r) ν) * β r (o x ::ₘ Multiset.erase ν (o r))) * β x ν) -/ exact scongr fun q hq => by rw [b q hq]; /-> q : ℕ;  hq : q < n  ⊢ β q ν * (2 * α (o q ::ₘ ν) + (β q ν + ∑ r ∈ range n, ↑(Multiset.count (o r) ν) * β r (o q ::ₘ Multiset.erase ν (o r)))) = 2 * (α (o q ::ₘ ν) * β q ν) + β q ν * β q ν + (∑ r ∈ range n, ↑(Multiset.count (o r) ν) * β r (o q ::ₘ Multiset.erase ν (o r))) * β q ν -/ ring
theorem sos1 (k) (hl : ∀ q < n, o q < L) (hi : ∀ q < n, ∀ r < n, o q = o r → q = r) {A} (o0 : o 0 = A) (α : ℕ → Occ → ℝ) (β : ℕ → ℕ → Occ → ℝ) (z : ∀ j ν, β j 0 ν = 0) :
    0 ≤ Sm L (k+2) (fun ν => α (ν.count A) ν * α (ν.count A) ν) + Sm L (k+1) (fun ν => ∑ q ∈ range n, (2 * (α (ν.count A) (o q ::ₘ ν) * β (ν.count A) q ν) + β (ν.count A) q ν * β (ν.count A) q ν)) +
      Sm L k (fun ν => ∑ q ∈ range n, ∑ r ∈ range n, β (ν.count A) r (o q ::ₘ ν) * β (ν.count A) q (o r ::ₘ ν)) := by
  have c {q} (hq : q < n) (e : ¬q = 0) (ν : Occ) : (o q ::ₘ ν).count A = ν.count A := Multiset.count_cons_of_ne (fun c => e (hi q hq 0 (by omega) (by omega))) _
  refine (sos0 (k := k) hl hi (fun ν => α (ν.count A) ν) fun q ν => β (ν.count A) q ν).trans_eq (congrArg₂ _ (congrArg _ (Sm_congr fun ν _ => scongr fun q hq => ?_)) (Sm_congr fun ν _ => scongr fun q hq => scongr fun r hr => ?_))
  --> ν : Occ;  x✝ : Ok L (k + 1) ν;  q : ℕ;  hq : q < n
  --> ⊢ 2 * (α (Multiset.count A (o q ::ₘ ν)) (o q ::ₘ ν) * β (Multiset.count A ν) q ν) + … = 2 * (α (Multiset.count A ν) (o q ::ₘ ν) * β (Multiset.count A ν) q ν) + β (Multiset.count A ν) q ν * β (Multiset.count A ν) q ν
  · by_cases e : q = 0
    --> e : q = 0
    · simp [e, z]
    --> e : ¬q = 0
    · simp only [c hq e]
  --> ν : Occ;  x✝ : Ok L k ν;  q : ℕ;  hq : q < n;  r : ℕ;  hr : r < n
  --> ⊢ β (Multiset.count A (o q ::ₘ ν)) r (o q ::ₘ ν) * β (Multiset.count A (o r ::ₘ ν)) q (o r ::ₘ ν) = …
  · by_cases e : q = 0; /-> e : q = 0 -/ simp [e, z]
    --> e : ¬q = 0
    by_cases f : r = 0; /-> f : r = 0 -/ simp [f, z]
    --> f : ¬r = 0
    simp only [c hq e, c hr f]
def qf (a b : ℕ) (T : ℕ → ℕ → ℝ) (f g : ℕ → ℝ) := ∑ p ∈ range a, ∑ r ∈ range b, T p r * (f p * g r)
def lf (a : ℕ) (x f : ℕ → ℝ) := ∑ p ∈ range a, x p * f p
theorem lf_mul (a b x y f g) : lf a x f * lf b y g = qf a b (fun p r => x p * y r) f g := by
  rw [lf, lf, sum_mul_sum]; /-> ⊢ ∑ i ∈ range a, ∑ j ∈ range b, x i * f i * (y j * g j) = qf a b (fun p r => x p * y r) f g -/ exact scongr fun p _ => scongr fun r _ => by ring
theorem qf_sum (n a b) (T : ℕ → ℕ → ℕ → ℝ) (f g) : ∑ t ∈ range n, qf a b (T t) f g = qf a b (fun p r => ∑ t ∈ range n, T t p r) f g := by
  simp only [qf, sum_mul]; rw [sum_comm]; /-> ⊢ ∑ y ∈ range a, ∑ x ∈ range n, ∑ r ∈ range b, T x y r * (f y * g r) = ∑ x ∈ range a, ∑ x_1 ∈ range b, ∑ i ∈ range n, T i x x_1 * (f x * g x_1) -/ exact scongr fun p _ => sum_comm
def Q4 (a b a' b' : ℕ) (T : ℕ → ℕ → ℕ → ℕ → ℝ) (Φ : ℕ → ℕ → ℝ) := ∑ q ∈ range b, ∑ s ∈ range b', qf a a' (fun p r => T p q r s) (Φ · q) (Φ · s)
def lin2 (a b : ℕ) (f Φ : ℕ → ℕ → ℝ) := ∑ q ∈ range b, ∑ p ∈ range a, f p q * Φ p q
def co2 (a b : ℕ) (f : ℕ → ℕ → ℝ) (p q : ℕ) : ℝ := (if p < a ∧ q < b then f p q else 0) + (if q < a ∧ p < b ∧ p ≠ q then f q p else 0)
def Cv (N : ℕ) (x y : ℕ → ℕ) (a b : ℕ) := ∀ p, p < a → ∀ q, q < b → (∑ t ∈ range N, if (x t = p ∧ y t = q) ∨ (x t = q ∧ y t = p) then 1 else 0) = 1
theorem lin2_eq {N x y a b} (h : Cv N x y a b) {Φ : ℕ → ℕ → ℝ} (sy : ∀ p q, Φ p q = Φ q p) (f) : lin2 a b f Φ = ∑ t ∈ range N, co2 a b f (x t) (y t) * Φ (x t) (y t) := by
  have d (u v : ℕ) : (∑ q ∈ range b, ∑ p ∈ range a, if u = p ∧ v = q then f p q * Φ p q else 0) = if u < a ∧ v < b then f u v * Φ u v else 0 := by
    by_cases c : u < a <;> simp [ite_and, c]
  have e (u v) : co2 a b f u v * Φ u v = ∑ q ∈ range b, ∑ p ∈ range a, if (u = p ∧ v = q) ∨ (u = q ∧ v = p) then f p q * Φ p q else 0 := by
    by_cases c : u = v
    --> c : u = v
    · subst c; refine Eq.trans ?_ ((d u u).symm.trans (scongr fun q _ => scongr fun p _ => if_congr (by omega) rfl rfl)); /-> ⊢ co2 a b f u u * Φ u u = if u < a ∧ u < b then f u u * Φ u u else 0 -/ simp [co2]
    --> c : ¬u = v
    refine Eq.trans ?_ ((congrArg₂ (· + ·) (d u v) (d v u)).symm.trans ?_)
    --> ⊢ co2 a b f u v * Φ u v = (if u < a ∧ v < b then f u v * Φ u v else 0) + if v < a ∧ u < b then f v u * Φ v u else 0
    · simp [co2, c, add_mul, sy v u]
    --> ⊢ ((∑ q ∈ range b, ∑ p ∈ range a, if u = p ∧ v = q then f p q * Φ p q else 0) + ∑ q ∈ range b, ∑ p ∈ range a, if v = p ∧ u = q then f p q * Φ p q else 0) = …
    simp only [← sum_add_distrib]; refine scongr fun q _ => scongr fun p _ => ?_; /-> q : ℕ;  x✝¹ : q < b;  p : ℕ;  x✝ : p < a  ⊢ ((if u = p ∧ v = q then f p q * Φ p q else 0) + …) = … -/ split_ifs <;> first | omega | simp
  simp only [e]; rw [sum_comm]; refine scongr fun q hq => ?_; rw [sum_comm]; refine scongr fun p hp => ?_
  --> q : ℕ;  hq : q < b;  p : ℕ;  hp : p < a
  --> ⊢ f p q * Φ p q = ∑ x_1 ∈ range N, if x x_1 = p ∧ y x_1 = q ∨ x x_1 = q ∧ y x_1 = p then f p q * Φ p q else 0
  have := h p hp q hq; rw [← card_filter] at this; /-> this : #({i ∈ range N | x i = p ∧ y i = q ∨ x i = q ∧ y i = p}) = 1 -/ rw [← sum_filter, sum_const, this, one_smul]
theorem Q4_eq {N x y a b a' b'} (h : Cv N x y a b) (h' : Cv N x y a' b') {Φ : ℕ → ℕ → ℝ} (sy : ∀ p q, Φ p q = Φ q p) (T) {B : ℕ → ℕ → ℕ → ℕ → ℝ}
    (e : ∀ p q r s, B p q r s = co2 a b (fun p q => co2 a' b' (T p q) r s) p q) : Q4 a b a' b' T Φ = ∑ t ∈ range N, ∑ u ∈ range N, Φ (x t) (y t) * B (x t) (y t) (x u) (y u) * Φ (x u) (y u) := by
  trans ∑ q ∈ range b, ∑ p ∈ range a, lin2 a' b' (T p q) Φ * Φ p q
  --> ⊢ Q4 a b a' b' T Φ = ∑ q ∈ range b, ∑ p ∈ range a, lin2 a' b' (T p q) Φ * Φ p q
  · refine scongr fun q _ => ?_; simp only [qf]; rw [sum_comm]; simp only [lin2, sum_mul]; /-> q : ℕ;  x✝ : q < b  ⊢ ∑ y ∈ range a, ∑ x ∈ range b', ∑ x_1 ∈ range a', T y q x_1 x * (Φ y q * Φ x_1 x) = ∑ p ∈ range a, ∑ x ∈ range b', ∑ i ∈ range a', T p q i x * Φ i x * Φ p q -/ exact scongr fun p _ => scongr fun s _ => scongr fun r _ => by ring
  --> ⊢ ∑ q ∈ range b, ∑ p ∈ range a, lin2 a' b' (T p q) Φ * Φ p q = …
  trans ∑ u ∈ range N, lin2 a b (fun p q => co2 a' b' (T p q) (x u) (y u)) Φ * Φ (x u) (y u)
  --> ⊢ … = ∑ u ∈ range N, lin2 a b (fun p q => co2 a' b' (T p q) (x u) (y u)) Φ * Φ (x u) (y u)
  · conv_lhs => simp only [lin2_eq h' sy]
    --> ⊢ ∑ x_1 ∈ range b, ∑ x_2 ∈ range a, (∑ t ∈ range N, co2 a' b' (T x_2 x_1) (x t) (y t) * Φ (x t) (y t)) * Φ x_2 x_1 = …
    simp only [lin2, sum_mul]; symm; rw [sum_comm]; refine scongr fun q _ => ?_; rw [sum_comm]; /-> q : ℕ;  x✝ : q < b  ⊢ ∑ y_1 ∈ range a, ∑ x_1 ∈ range N, co2 a' b' (T y_1 q) (x x_1) (y x_1) * Φ y_1 q * Φ (x x_1) (y x_1) = ∑ x_1 ∈ range a, ∑ i ∈ range N, co2 a' b' (T x_1 q) (x i) (y i) * Φ (x i) (y i) * Φ x_1 q -/ exact scongr fun p _ => scongr fun u _ => by ring
  --> ⊢ ∑ u ∈ range N, lin2 a b (fun p q => co2 a' b' (T p q) (x u) (y u)) Φ * Φ (x u) (y u) = …
  rw [sum_comm]; simp only [lin2_eq h sy, sum_mul, e]; /-> ⊢ ∑ x_1 ∈ range N, ∑ i ∈ range N, co2 a b (fun p q => co2 a' b' (T p q) (x x_1) (y x_1)) (x i) (y i) * Φ (x i) (y i) * Φ (x x_1) (y x_1) = ∑ x_1 ∈ range N, ∑ x_2 ∈ range N, Φ (x x_2) (y x_2) * co2 a b (fun p q => co2 a' b' (T p q) (x x_1) (y x_1)) (x x_2) (y x_2) * Φ (x x_1) (y x_1) -/ exact scongr fun u _ => scongr fun t _ => by ring
theorem sum_ltn {n N} (h : n ≤ N) (f : ℕ → ℝ) : (∑ u ∈ range N, if u < n then f u else 0) = ∑ u ∈ range n, f u := by
  rw [← sum_filter]; congr 1; ext; simp; omega
def n2c (A : ℕ) (ν : Occ) : ℝ := ν.count A * (ν.count A - 1)
theorem Sm_c2 {A} (hA : A < L) (f : Occ → ℝ) : Sm L (k+2) (fun ν => n2c A ν * f ν) = Sm L k fun ν => f (A ::ₘ A ::ₘ ν) := by
  simp only [n2c, mul_assoc]; rw [Sm_count hA]; simp only [Multiset.count_cons_self, Nat.cast_succ, add_sub_cancel_right]; /-> ⊢ (Sm L (k + 1) fun ν => ↑(Multiset.count A ν) * f (A ::ₘ ν)) = Sm L k fun ν => f (A ::ₘ A ::ₘ ν) -/ rw [Sm_count hA]
def Wt (L : ℕ) (w : ℕ → ℝ) (ν : Occ) := ∑ q ∈ range L, ν.count q * w q
theorem Wt_cons {q} (hq : q < L) (w ν) : Wt L w (q ::ₘ ν) = Wt L w ν + w q := by simp [Wt, Multiset.count_cons, add_mul, sum_add_distrib, hq]
theorem Sm_W (w) (f : Occ → ℝ) : Sm L (k+1) (fun ν => Wt L w ν * f ν) = Sm L k fun ν => ∑ q ∈ range L, w q * f (q ::ₘ ν) := by
  simp only [Wt, sum_mul, Sm_sum, mul_assoc]; /-> ⊢ (∑ i ∈ range L, Sm L (k + 1) fun ν => ↑(Multiset.count i ν) * (w i * f ν)) = ∑ i ∈ range L, Sm L k fun ν => w i * f (i ::ₘ ν) -/ exact scongr fun q hq => Sm_count hq _
theorem cnt3 (ν : Occ) : ν.count 0 + ν.count 1 + ν.count 2 ≤ ν.card := by
  induction ν using Multiset.induction with
  --> ⊢ Multiset.count 0 0 + Multiset.count 1 0 + Multiset.count 2 0 ≤ Multiset.card 0
  | empty => simp
  --> a : ℕ;  ν : Multiset ℕ;  h : Multiset.count 0 ν + Multiset.count 1 ν + Multiset.count 2 ν ≤ ν.card
  --> ⊢ Multiset.count 0 (a ::ₘ ν) + Multiset.count 1 (a ::ₘ ν) + Multiset.count 2 (a ::ₘ ν) ≤ (a ::ₘ ν).card
  | cons a ν h => simp only [Multiset.count_cons, Multiset.card_cons]; /-> ⊢ (Multiset.count 0 ν + if 0 = a then 1 else 0) + (Multiset.count 1 ν + if 1 = a then 1 else 0) + (Multiset.count 2 ν + if 2 = a then 1 else 0) ≤ ν.card + 1 -/ split_ifs <;> omega
theorem sum19 (l : 3 ≤ L) {ν} (o : Ok L 19 ν) (f : ℕ → ℕ → ℕ → ℕ → ℝ) : ∑ p ∈ range L, ν.count p * f ((ν.erase p).count 0) ((ν.erase p).count 1) ((ν.erase p).count 2) (min p 3) =
    ν.count 0 * f (ν.count 0 - 1) (ν.count 1) (ν.count 2) 0 + ν.count 1 * f (ν.count 0) (ν.count 1 - 1) (ν.count 2) 1 + ν.count 2 * f (ν.count 0) (ν.count 1) (ν.count 2 - 1) 2 +
      (19 - ν.count 0 - ν.count 1 - ν.count 2) * f (ν.count 0) (ν.count 1) (ν.count 2) 3 := by
  have s : ∑ p ∈ range L, (ν.count p : ℝ) = 19 := by rw [← Nat.cast_sum, Multiset.sum_count_eq_card fun p h => mem_range.2 (o.2 p h), o.1]; /-> ⊢ ↑19 = 19 -/ norm_num
  obtain ⟨m, rfl⟩ := Nat.exists_eq_add_of_le l
  --> m : ℕ;  l : 3 ≤ 3 + m;  o : Ok (3 + m) 19 ν;  s : ∑ p ∈ range (3 + m), ↑(Multiset.count p ν) = 19
  --> ⊢ ∑ p ∈ range (3 + m), … = …
  have e (A p) (h : A < 3) : (ν.erase (3 + p)).count A = ν.count A := Multiset.count_erase_of_ne (by omega) _
  rw [sum_range_add] at s ⊢; congr 1
  --> s : ∑ x ∈ range 3, ↑(Multiset.count x ν) + ∑ x ∈ range m, ↑(Multiset.count (3 + x) ν) = 19
  --> ⊢ ∑ x ∈ range 3, ↑(Multiset.count x ν) * f (Multiset.count 0 (Multiset.erase ν x)) (Multiset.count 1 (Multiset.erase ν x)) (Multiset.count 2 (Multiset.erase ν x)) (min x 3) = …
  · simp [sum_range_succ]
  --> s : ∑ x ∈ range 3, ↑(Multiset.count x ν) + ∑ x ∈ range m, ↑(Multiset.count (3 + x) ν) = 19
  --> ⊢ ∑ x ∈ range m, ↑(Multiset.count (3 + x) ν) * f (Multiset.count 0 (Multiset.erase ν (3 + x))) (Multiset.count 1 (Multiset.erase ν (3 + x))) (Multiset.count 2 (Multiset.erase ν (3 + x))) (min (3 + x) 3) = …
  simp only [e 0 _ (by omega), e 1 _ (by omega), e 2 _ (by omega), min_eq_right (Nat.le_add_right _ _), ← sum_mul]; congr 1
  --> ⊢ ∑ i ∈ range m, ↑(Multiset.count (3 + i) ν) = … - ↑(Multiset.count 2 ν)
  simp only [sum_range_succ, sum_range_zero] at s; /-> s : 0 + ↑(Multiset.count 0 ν) + ↑(Multiset.count 1 ν) + ↑(Multiset.count 2 ν) + … = 19 -/ linarith
end BB
end
end

-- Module Sos
def Sos.Facts : Prop :=
  (∀ «A» : ℕ, «A» < (3 : ℕ) → (((Numerics.«oA» «A» (0 : ℕ)) = «A») ∧ (((Numerics.«nLoc» «A») ≤ (Numerics.«BN»)) ∧ (∀ «u» : ℕ, «u» < (Numerics.«BN») → (((Numerics.«oA» «A» «u») < (Numerics.«BN»)) ∧ (((Numerics.«lpA» «A» (Numerics.«oA» «A» «u»)) = «u») ∧ (((Numerics.«lpA» «A» … (the rest restates the numerics in Lean)
section
noncomputable section
namespace BB
open QM Finset Real
open Numerics hiding psd
-- GEN
theorem sok (h : Sos.Facts) : ∀ A, A < 3 → oA A 0 = A ∧ nLoc A ≤ BN ∧ ∀ u, u < BN → oA A u < BN ∧ lpA A (oA A u) = u ∧ lpA A u < BN ∧ oA A (lpA A u) = u := h.1
theorem sBN (h : Sos.Facts) : 3 ≤ BN := h.2.1
def Cov (A a b : ℕ) := ∀ p, p < a → ∀ q, q < b → sCv A p q = 1
theorem scov (h : Sos.Facts) : ∀ A, A < 3 → Cov A (nLoc A) (nLoc A) ∧ Cov A 14 1 ∧ Cov A 14 (nLoc A) ∧ Cov A BN 1 := h.2.2.1
theorem spsd (h : Sos.Facts) : ∀ A, A < 3 → ∀ j, j < 18 → Numerics.psd (pn A) fun t u => pG A t u / 2 - sMx A j (pta A t) (ptb A t) (pta A u) (ptb A u) := h.2.2.2.1
-- END
def Qa (A j : ℕ) (Φ : ℕ → ℕ → ℝ) := ∑ t ∈ range (nLoc A), ∑ q ∈ range (nLoc A), (2 * (lf (nLoc A) (sU A j t) (Φ · q) * lf 14 (sL A j t q) (Φ · 0)) + lf 14 (sL A j t q) (Φ · 0) * lf 14 (sL A j t q) (Φ · 0))
def Qb (A j : ℕ) (Φ : ℕ → ℕ → ℝ) := ∑ t ∈ range (nLoc A), ∑ q ∈ range (nLoc A), ∑ r ∈ range (nLoc A), lf 14 (sL A j t r) (Φ · q) * lf 14 (sL A j t q) (Φ · r)
def Qc (A j : ℕ) (Φ : ℕ → ℕ → ℝ) := ∑ q ∈ range (nLoc A), ∑ r ∈ range (nLoc A), lf (nLoc A) (sW A j r) (Φ · q) * lf (nLoc A) (sW A j q) (Φ · r)
theorem sos_le (h : Sos.Facts) {A j} (hA : A < 3) (hj : j < 18) {Φ : ℕ → ℕ → ℝ} (sy : ∀ p q, Φ p q = Φ q p) :
    Qa A j Φ + j * Qb A (j - 1) Φ + Qc A j Φ + qf BN BN (sX A j) (Φ · 0) (Φ · 0) ≤ 1 / 2 * ∑ t ∈ range (pn A), ∑ u ∈ range (pn A), pG A t u * (Φ (pta A t) (ptb A t) * Φ (pta A u) (ptb A u)) := by
  have cv {a b} (k : Cov A a b) : Cv (pn A) (pta A) (ptb A) a b := k
  obtain ⟨c1, c2, c3, c4⟩ := scov h A hA
  --> c1 : Cov A (nLoc A) (nLoc A);  c2 : Cov A 14 1;  c3 : Cov A 14 (nLoc A);  c4 : Cov A BN 1
  have a : Qa A j Φ = 2 * Q4 (nLoc A) (nLoc A) 14 1 (sT0 A j) Φ + Q4 14 1 14 1 (sT1 A j) Φ := by
    rw [Qa, sum_comm]; /-> ⊢ ∑ y ∈ range (nLoc A), ∑ x ∈ range (nLoc A), (2 * ((lf (nLoc A) (sU A j x) fun x => Φ x y) * lf 14 (sL A j x y) fun x => Φ x 0) + (lf 14 (sL A j x y) fun x => Φ x 0) * lf 14 (sL A j x y) fun x => Φ x 0) = … -/ simp only [sum_add_distrib, ← mul_sum, lf_mul, qf_sum, Q4, sum_range_one, sT0, sT1]
  have b (j) : Qb A j Φ = Q4 14 (nLoc A) 14 (nLoc A) (sT2 A j) Φ := by
    rw [Qb, sum_comm]; refine scongr fun q _ => ?_; rw [sum_comm]; /-> q : ℕ;  x✝ : q < nLoc A  ⊢ (∑ y ∈ range (nLoc A), ∑ x ∈ range (nLoc A), (lf 14 (sL A j x y) fun x => Φ x q) * lf 14 (sL A j x q) fun x => Φ x y) = ∑ s ∈ range (nLoc A), qf 14 14 (fun p r => sT2 A j p q r s) (fun x => Φ x q) fun x => Φ x s -/ simp only [lf_mul, qf_sum, sT2]
  have c : Qc A j Φ = Q4 (nLoc A) (nLoc A) (nLoc A) (nLoc A) (sT3 A j) Φ := by simp only [Qc, lf_mul, Q4, sT3]
  have d : qf BN BN (sX A j) (Φ · 0) (Φ · 0) = Q4 BN 1 BN 1 (sT4 A j) Φ := by simp only [Q4, sum_range_one, sT4]
  rw [a, b, c, d, Q4_eq (cv c1) (cv c2) sy (sT0 A j) (B := sB0 A j) fun _ _ _ _ => rfl, Q4_eq (cv c2) (cv c2) sy (sT1 A j) (B := sB1 A j) fun _ _ _ _ => rfl,
    Q4_eq (cv c3) (cv c3) sy (sT2 A (j - 1)) (B := sB2 A (j - 1)) fun _ _ _ _ => rfl, Q4_eq (cv c1) (cv c1) sy (sT3 A j) (B := sB3 A j) fun _ _ _ _ => rfl, Q4_eq (cv c4) (cv c4) sy (sT4 A j) (B := sB4 A j) fun _ _ _ _ => rfl, ← sub_nonneg]
  refine (spsd h A hA j hj fun t => Φ (pta A t) (ptb A t)).trans_eq ?_
  simp only [mul_sum, ← sum_add_distrib, ← sum_sub_distrib, sMx]; exact scongr fun t _ => scongr fun u _ => by ring
theorem sY_eq (h : Sos.Facts) {A} (hA : A < 3) (j) (g : ℕ → ℝ) : qf BN BN (sYf A j) g g = j * qf BN BN (sX A (j - 1)) (fun u => g (oA A u)) (fun u => g (oA A u)) -
    ∑ t ∈ range (nLoc A), lf (nLoc A) (sU A j t) (fun u => g (oA A u)) * lf (nLoc A) (sU A j t) (fun u => g (oA A u)) -
    ∑ q ∈ range (nLoc A), (2 * (-sC A j * g (oA A q) * lf (nLoc A) (sW A j q) (fun u => g (oA A u))) + lf (nLoc A) (sW A j q) (fun u => g (oA A u)) * lf (nLoc A) (sW A j q) (fun u => g (oA A u))) := by
  obtain ⟨-, le, o⟩ := sok h A hA
  --> le : nLoc A ≤ BN;  o : ∀ u < BN, oA A u < BN ∧ lpA A (oA A u) = u ∧ lpA A u < BN ∧ oA A (lpA A u) = u
  have p (F : ℕ → ℕ → ℝ) : ∑ p ∈ range BN, F (lpA A p) p = ∑ u ∈ range BN, F u (oA A u) := by
    refine sum_nbij' (lpA A) (oA A) ?_ ?_ ?_ ?_ ?_ <;> intro u hu <;> simp [o u (mem_range.1 hu)]
  have e : qf BN BN (sYf A j) g g = qf BN BN (sY A j) (fun u => g (oA A u)) fun u => g (oA A u) :=
    (p fun u p => ∑ q ∈ range BN, sY A j u (lpA A q) * (g p * g q)).trans (scongr fun u _ => p fun v q => sY A j u v * (g (oA A u) * g q))
  have k (f) : qf BN BN (sY A j) f f = j * qf BN BN (sX A (j - 1)) f f + qf (nLoc A) (nLoc A) (sZ A j) f f := by
    simp only [qf, sY, add_mul, sum_add_distrib, mul_sum, mul_assoc, ite_mul, zero_mul, sum_ite_irrel, sum_const_zero, sum_ltn le]
  rw [e, k, sub_sub, sub_eq_add_neg, add_right_inj, sum_add_distrib]; simp only [lf_mul, qf_sum]
  simp only [qf, lf, mul_sum (range (nLoc A))]; rw [← sum_add_distrib, ← sum_add_distrib, ← sum_neg_distrib]; refine scongr fun u _ => ?_
  --> u : ℕ;  x✝ : u < nLoc A
  --> ⊢ ∑ x ∈ range (nLoc A), sZ A j u x * (g (oA A u) * g (oA A x)) = -(∑ x ∈ range (nLoc A), (∑ t ∈ range (nLoc A), sU A j t u * sU A j t x) * (g (oA A u) * g (oA A x)) + (∑ i ∈ range (nLoc A), 2 * (-sC A j * g (oA A u) * (sW A j u i * g (oA A i))) + ∑ x ∈ range (nLoc A), (∑ t ∈ range (nLoc A), sW A j t u * sW A j t x) * (g (oA A u) * g (oA A x))))
  rw [← sum_add_distrib, ← sum_add_distrib, ← sum_neg_distrib]; /-> ⊢ … = ∑ x ∈ range (nLoc A), -(… + (2 * (-sC A j * g (oA A u) * (sW A j u x * g (oA A x))) + …)) -/ exact scongr fun v _ => by rw [sZ]; /-> v : ℕ;  x✝ : v < nLoc A  ⊢ (2 * sC A j * sW A j u v - ∑ t ∈ range (nLoc A), sU A j t u * sU A j t v - ∑ t ∈ range (nLoc A), sW A j t u * sW A j t v) * (g (oA A u) * g (oA A v)) = -((∑ t ∈ range (nLoc A), sU A j t u * sU A j t v) * (g (oA A u) * g (oA A v)) + (2 * (-sC A j * g (oA A u) * (sW A j u v * g (oA A v))) + (∑ t ∈ range (nLoc A), sW A j t u * sW A j t v) * (g (oA A u) * g (oA A v)))) -/ ring
theorem atom_le (h : Sos.Facts) {A L} (hA : A < 3) (le : BN ≤ L) (c : Occ → ℝ) :
    Sm L 18 (fun ν => qf BN BN (sYf A (ν.count A)) (fun p => c (p ::ₘ ν)) fun p => c (p ::ₘ ν)) - Sm L 19 (fun ν => sC A (ν.count A) ^ 2 * c ν ^ 2) ≤ 1 / 2 * Sm L 17 fun ν => GA A fun p q => c (p ::ₘ q ::ₘ ν) := by
  obtain ⟨o0, l, o⟩ := sok h A hA
  --> o0 : oA A 0 = A;  l : nLoc A ≤ BN
  --> o : ∀ u < BN, oA A u < BN ∧ lpA A (oA A u) = u ∧ lpA A u < BN ∧ oA A (lpA A u) = u
  have AL : A < L := by have := sBN h; /-> this : 3 ≤ BN -/ omega
  have hl (q) (hq : q < nLoc A) : oA A q < L := (o q (by omega)).1.trans_le le
  have hi (q) (hq : q < nLoc A) (r) (hr : r < nLoc A) (e : oA A q = oA A r) : q = r := by rw [← (o q (by omega)).2.1, e, (o r (by omega)).2.1]
  let F (ν u) := c (oA A u ::ₘ ν); let Φ (ν u v) := c (oA A u ::ₘ oA A v ::ₘ ν)
  have s1 : 0 ≤ Sm L 18 (fun ν => ∑ t ∈ range (nLoc A), lf (nLoc A) (sU A (ν.count A) t) (F ν) * lf (nLoc A) (sU A (ν.count A) t) (F ν)) + Sm L 17 (fun ν => Qa A (ν.count A) (Φ ν)) + Sm L 17 fun ν => ν.count A * Qb A (ν.count A - 1) (Φ ν) := by
    rw [Sm_count AL]; simp only [Qa, Qb, Multiset.count_cons_self, Nat.add_sub_cancel]; rw [Sm_sum, Sm_sum, Sm_sum, ← sum_add_distrib, ← sum_add_distrib]; refine sum_nonneg fun t _ => ?_
    --> t : ℕ;  x✝ : t ∈ range (nLoc A)  ⊢ (long)
    refine (sos1 16 hl hi o0 (fun j ν => lf (nLoc A) (sU A j t) (F ν)) (fun j q ν => lf 14 (sL A j t q) (Φ ν · 0)) fun j ν => by simp [lf, sL]).trans_eq (congrArg _ ?_)
    --> ⊢ (Sm L 16 fun ν => ∑ q ∈ range (nLoc A), ∑ r ∈ range (nLoc A), (lf 14 (sL A (Multiset.count A ν) t r) fun x => Φ (oA A q ::ₘ ν) x 0) * lf 14 (sL A (Multiset.count A ν) t q) fun x => Φ (oA A r ::ₘ ν) x 0) = Sm L 16 fun ν => ∑ x ∈ range (nLoc A), ∑ x_1 ∈ range (nLoc A), (lf 14 (sL A (Multiset.count A ν) t x_1) fun x_2 => Φ (A ::ₘ ν) x_2 x) * lf 14 (sL A (Multiset.count A ν) t x) fun x => Φ (A ::ₘ ν) x x_1
    simp only [Φ, o0, Multiset.cons_swap A (oA A _)]
  have s2 := sos1 17 hl hi o0 (fun j ν => -sC A j * c ν) (fun j q ν => lf (nLoc A) (sW A j q) (F ν)) fun j ν => by simp [lf, sW]
  have s3 : Sm L 18 (fun ν => ν.count A * qf BN BN (sX A (ν.count A - 1)) (F ν) (F ν)) = Sm L 17 fun ν => qf BN BN (sX A (ν.count A)) (Φ ν · 0) (Φ ν · 0) := by
    rw [Sm_count AL]; /-> ⊢ (Sm L 17 fun ν => qf BN BN (sX A (Multiset.count A (A ::ₘ ν) - 1)) (F (A ::ₘ ν)) (F (A ::ₘ ν))) = … -/ simp only [Multiset.count_cons_self, Nat.add_sub_cancel, F, Φ, o0]
  have s4 : Sm L 17 (fun ν => Qa A (ν.count A) (Φ ν) + ν.count A * Qb A (ν.count A - 1) (Φ ν) + Qc A (ν.count A) (Φ ν) + qf BN BN (sX A (ν.count A)) (Φ ν · 0) (Φ ν · 0)) ≤ Sm L 17 fun ν => 1 / 2 * GA A fun p q => c (p ::ₘ q ::ₘ ν) :=
    Sm_mono fun ν k => sos_le h hA (by have := Multiset.count_le_card A ν; have := k.1; omega) (Φ := Φ ν) fun p q => congrArg c (Multiset.cons_swap _ _ _)
  rw [Sm_add, Sm_add, Sm_add, Sm_mul] at s4; simp only [sY_eq h hA]; rw [Sm_sub, Sm_sub]
  --> s4 : ((((Sm L 17 fun ν => Qa A (Multiset.count A ν) (Φ ν)) + Sm L 17 fun ν => …) + Sm L 17 fun ν => Qc A (Multiset.count A ν) (Φ ν)) + Sm L 17 fun ν => …) ≤ 1 / 2 * Sm L 17 fun ν => GA A fun p q => c (p ::ₘ q ::ₘ ν)
  --> ⊢ (long)
  have e (a b : ℝ) : -a * b * (-a * b) = a ^ 2 * b ^ 2 := by ring
  simp only [e, F, Φ, Qc, Nat.reduceAdd] at s1 s2 s3 s4; linarith
end BB
end
end

-- Module Dn
section
noncomputable section
namespace BB
open QM Finset Real Filter Topology

def Good (E : ℝ) (f : Config 19 → ℝ) : Prop :=
  E * ∫ x, f x * f x ≤ ∑ i, ∑ k, (∫ x, pd (unitOf i k) f x * pd (unitOf i k) f x) / 2 + ∫ x, particles.potential x * (f x * f x)

theorem good_iff {E f} (h : Trial f) : Good E f ↔ E * ∫ x, f x ^ 2 ≤ particles.energy f := by
  unfold Good Particles.energy
  --> ⊢ E * ∫ (x : Config 19), f x * f x ≤ ∑ i, ∑ k, (∫ (x : Config 19), pd (unitOf i k) f x * pd (unitOf i k) f x) / 2 + ∫ (x : Fin 19 → Space), particles.potential x * (f x * f x) ↔ E * ∫ (x : Config 19), f x ^ 2 ≤ ∫ (x : Fin 19 → Space), kinetic particles.mass f x + particles.potential x * f x ^ 2
  simp only [kinetic_eq, mass_one, gradSqOf, mul_one, ← sq, sum_div]
  --> ⊢ E * ∫ (x : Config 19), f x ^ 2 ≤ ∑ x, ∑ x_1, (∫ (x_2 : Config 19), pd (unitOf x x_1) f x_2 ^ 2) / 2 + ∫ (x : Fin 19 → Space), particles.potential x * f x ^ 2 ↔ E * ∫ (x : Config 19), f x ^ 2 ≤ ∫ (x : Fin 19 → Space), ∑ i, ∑ i_1, pd (unitOf i i_1) f x ^ 2 / 2 + particles.potential x * f x ^ 2
  rw [integral_add (by fun_prop) (wint reg.weight h)]
  --> ⊢ … ↔ E * ∫ (x : Config 19), f x ^ 2 ≤ (∫ (a : Config 19), ∑ i, ∑ i_1, pd (unitOf i i_1) f a ^ 2 / 2) + ∫ (a : Config 19), particles.potential a * f a ^ 2
  simp (disch := intros; fun_prop) only [integral_finsetSum, integral_div]

theorem Good.lim {E f} {F : ℕ → Config 19 → ℝ} (h : ∀ n, Good E (F n)) (a : Converges F f)
    (b : ∀ v, Converges (fun n => pd v (F n)) (pd v f)) : Good E f :=
  le_of_tendsto_of_tendsto' ((a.mul a).integral.const_mul E) ((tendsto_finsetSum _ fun _ _ => tendsto_finsetSum _ fun _ _ =>
    ((b _).mul (b _)).integral.div_const 2).add ((a.mul a).integral_mul reg.weight)) h

def Conv (f B : Config 19 → ℝ) (σ : Config 19 → Config 19) (x : Config 19) : ℝ := ∫ y, f y * B (x - σ y)

section
variable {f B : Config 19 → ℝ} {σ : Config 19 → Config 19}
theorem conv_meas (hf : Test f) (hB : Test B) (hσ : Measurable σ) (x) : AEStronglyMeasurable (fun y => f y * B (x - σ y)) :=
  (hf.continuous.measurable.mul (hB.continuous.measurable.comp (measurable_const.sub hσ))).aestronglyMeasurable
theorem conv_deriv (hf : Test f) (hB : Test B) (hσ : Measurable σ) :
    Differentiable ℝ (Conv f B σ) ∧ ∀ v, pd v (Conv f B σ) = Conv f (pd v B) σ := by
  have c := hB.smooth.continuous_fderiv (by simp)
  --> c : Continuous (fderiv ℝ B)
  obtain ⟨C, hC⟩ := c.bounded_above_of_compact_support (hB.compact.fderiv ℝ)
  --> C : ℝ;  hC : ∀ (x : Config 19), ‖fderiv ℝ B x‖ ≤ C
  obtain ⟨D, hD⟩ := hB.continuous.bounded_above_of_compact_support hB.compact
  --> D : ℝ;  hD : ∀ (x : Config 19), ‖B x‖ ≤ D
  have I := hf.rapid.integrable
  --> I : Integrable f volume
  have m (x : Config 19) : AEStronglyMeasurable (fun y => f y • fderiv ℝ B (x - σ y)) :=
    I.1.smul (c.comp_aestronglyMeasurable (measurable_const.sub hσ).aestronglyMeasurable)
  have b (x y : Config 19) : ‖f y • fderiv ℝ B (x - σ y)‖ ≤ ‖f y‖ * C := by rw [norm_smul]; gcongr; /-> ⊢ ‖fderiv ℝ B (x - σ y)‖ ≤ C -/ exact hC _
  have d (x : Config 19) : HasFDerivAt (Conv f B σ) (∫ y, f y • fderiv ℝ B (x - σ y)) x :=
    hasFDerivAt_integral_of_dominated_of_fderiv_le (F' := fun x y => f y • fderiv ℝ B (x - σ y)) univ_mem
      (.of_forall (conv_meas hf hB hσ))
      ((I.norm.mul_const D).mono' (conv_meas hf hB hσ x) (.of_forall fun y => by rw [norm_mul]; gcongr; /-> x y : Config 19  ⊢ ‖B (x - σ y)‖ ≤ D -/ exact hD _))
      (m x) (.of_forall fun y x _ => b x y) (I.norm.mul_const C)
      (.of_forall fun y x _ => ((hasFDerivAt_comp_sub _).2 (hB.differentiable _).hasFDerivAt).const_mul _)
  refine ⟨fun x => (d x).differentiableAt, fun v => funext fun x => ?_⟩
  --> v x : Config 19  ⊢ pd v (Conv f B σ) x = Conv f (pd v B) σ x
  rw [pd, (d x).fderiv, ContinuousLinearMap.integral_apply ((I.norm.mul_const C).mono' (m x) (.of_forall (b x)))]; /-> ⊢ ∫ (x_1 : Config 19), (f x_1 • fderiv ℝ B (x - σ x_1)) v = Conv f (pd v B) σ x -/ rfl

theorem conv_lim (hf : Test f) (hB : Test B) {s : ℕ → Config 19 → Config 19} (hs : ∀ n, Measurable (s n))
    (hb : ∀ n y, ‖s n y‖ ≤ 2 * ‖y‖) (ht : ∀ y, Tendsto (s · y) atTop (𝓝 (σ y))) :
    Converges (fun n => Conv f B (s n)) (Conv f B σ) := by
  refine ⟨fun n => (conv_deriv hf hB (hs n)).1.continuous.measurable, fun k => ?_, .of_forall fun x => ?_⟩
  --> k : ℕ  ⊢ ∃ C, ∀ (n : ℕ) (x : Config 19), (1 + ‖x‖) ^ k * |Conv f B (s n) x| ≤ C
  · obtain ⟨C, hC⟩ := hB.rapid.decay k
    --> C : ℝ;  hC : ∀ (x : Config 19), (1 + ‖x‖) ^ k * |B x| ≤ C
    refine ⟨∫ y, ‖f y‖ * ((1 + 2 * ‖y‖) ^ k * C), fun n x => ?_⟩
    --> n : ℕ;  x : Config 19
    --> ⊢ (1 + ‖x‖) ^ k * |Conv f B (s n) x| ≤ ∫ (y : Config 19), ‖f y‖ * ((1 + 2 * ‖y‖) ^ k * C)
    have c := hf.continuous
    --> c : Continuous f
    refine (mul_le_mul_of_nonneg_left abs_integral_le_integral_abs (by positivity)).trans ?_
    --> ⊢ (1 + ‖x‖) ^ k * ∫ (a : Config 19), |f a * B (x - s n a)| ≤ ∫ (y : Config 19), ‖f y‖ * ((1 + 2 * ‖y‖) ^ k * C)
    rw [← integral_const_mul]
    --> ⊢ ∫ (a : Config 19), (1 + ‖x‖) ^ k * |f a * B (x - s n a)| ≤ ∫ (y : Config 19), ‖f y‖ * ((1 + 2 * ‖y‖) ^ k * C)
    refine integral_mono_of_nonneg (.of_forall fun y => by positivity)
      (Continuous.integrable_of_hasCompactSupport (by fun_prop) hf.compact.norm.mul_right) (.of_forall fun y => ?_)
    --> y : Config 19
    --> ⊢ (fun a => (1 + ‖x‖) ^ k * |f a * B (x - s n a)|) y ≤ (fun y => ‖f y‖ * ((1 + 2 * ‖y‖) ^ k * C)) y
    have : 1 + ‖x‖ ≤ (1 + 2 * ‖y‖) * (1 + ‖x - s n y‖) := by
      nlinarith [hb n y, norm_nonneg y, norm_nonneg (x - s n y), norm_sub_norm_le x (s n y)]
    calc _ ≤ ((1 + 2 * ‖y‖) * (1 + ‖x - s n y‖)) ^ k * |f y * B (x - s n y)| := by dsimp only; /-> ⊢ (1 + ‖x‖) ^ k * |f y * B (x - s n y)| ≤ ((1 + 2 * ‖y‖) * (1 + ‖x - s n y‖)) ^ k * |f y * B (x - s n y)| -/ gcongr
      _ = ‖f y‖ * ((1 + 2 * ‖y‖) ^ k * ((1 + ‖x - s n y‖) ^ k * |B (x - s n y)|)) := by rw [mul_pow, abs_mul, norm_eq_abs]; /-> ⊢ (1 + 2 * ‖y‖) ^ k * (1 + ‖x - s n y‖) ^ k * (|f y| * |B (x - s n y)|) = |f y| * … -/ ring
      _ ≤ _ := by dsimp only; gcongr; /-> ⊢ (1 + ‖x - s n y‖) ^ k * |B (x - s n y)| ≤ C -/ exact hC _
  --> x : Config 19  ⊢ Tendsto (fun x_1 => Conv f B (s x_1) x) atTop (𝓝 (Conv f B σ x))
  · obtain ⟨D, hD⟩ := hB.continuous.bounded_above_of_compact_support hB.compact
    --> D : ℝ;  hD : ∀ (x : Config 19), ‖B x‖ ≤ D
    exact tendsto_integral_of_dominated_convergence _ (fun n => conv_meas hf hB (hs n) x) (hf.rapid.integrable.norm.mul_const D)
      (fun n => .of_forall fun y => by rw [norm_mul]; gcongr; /-> n : ℕ;  y : Config 19  ⊢ ‖B (x - s n y)‖ ≤ D -/ exact hD _)
      (.of_forall fun y => ((hB.continuous.tendsto _).comp ((ht y).const_sub x)).const_mul _)

theorem good_conv {E} (hf : Test f) (hB : Test B) {s : ℕ → Config 19 → Config 19} (hσ : Measurable σ) (hs : ∀ n, Measurable (s n))
    (hb : ∀ n y, ‖s n y‖ ≤ 2 * ‖y‖) (ht : ∀ y, Tendsto (s · y) atTop (𝓝 (σ y))) (h : ∀ n, Good E (Conv f B (s n))) :
    Good E (Conv f B σ) := by
  refine Good.lim h (conv_lim hf hB hs hb ht) fun v => ?_
  --> v : Config 19  ⊢ Converges (fun n => pd v (Conv f B (s n))) (pd v (Conv f B σ))
  simp only [(conv_deriv hf hB hσ).2, (conv_deriv hf hB (hs _)).2]
  --> ⊢ Converges (fun n => Conv f (pd v B) (s n)) (Conv f (pd v B) σ)
  exact conv_lim hf (hB.pd v) hs hb ht
end

theorem on_extend {K χ} (h : ON K χ) (s : Finset H) :
    ∃ L φ, ON L φ ∧ K ≤ L ∧ (∀ p < K, φ p = χ p) ∧ ∀ f, ∃ a, f ∈ s → f = lc L a φ := by
  classical
  induction s using Finset.induction_on with
  --> ⊢ ∃ L φ, ON L φ ∧ K ≤ L ∧ (∀ p < K, φ p = χ p) ∧ ∀ (f : H), ∃ a, f ∈ ∅ → f = lc L a φ
  | empty => exact ⟨K, χ, h, le_rfl, by simp, by simp⟩
  | insert f s _ ih =>
    --> f : H;  a✝ : f ∉ s
    --> ih : ∃ L φ, ON L φ ∧ K ≤ L ∧ (∀ p < K, φ p = χ p) ∧ ∀ (f : H), ∃ a, f ∈ s → f = lc L a φ
    --> ⊢ ∃ L φ, ON L φ ∧ K ≤ L ∧ (∀ p < K, φ p = χ p) ∧ ∀ (f_1 : H), ∃ a, f_1 ∈ insert f s → f_1 = lc L a φ
    obtain ⟨L, φ, o, l, e, ih⟩ := ih
    --> L : ℕ;  φ : ℕ → H;  o : ON L φ;  l : K ≤ L;  e : ∀ p < K, φ p = χ p
    --> ih : ∀ (f : H), ∃ a, f ∈ s → f = lc L a φ
    set g := f - lc L (fun p => ov (φ p) f) φ with hg
    by_cases z : g = 0
    --> z : g = 0
    · refine ⟨L, φ, o, l, e, fun u => ?_⟩
      --> u : H  ⊢ ∃ a, u ∈ insert f s → u = lc L a φ
      by_cases hu : u = f
      --> hu : u = f
      · exact ⟨_, fun _ => hu.trans (sub_eq_zero.1 z)⟩
      --> hu : ¬u = f
      · simpa only [mem_insert, hu, false_or] using ih u
    --> z : ¬g = 0
    have pos : 0 < ov g g := (ov_nonneg g).lt_of_ne' fun a => z (ov_zero a)
    have r := sqrt_pos.2 pos
    --> r : 0 < √((ov g) g)
    have o1 (p) (hp : p < L) : ov (φ p) g = 0 := by rw [hg, map_sub, o.coef _ hp, sub_self]
    have ex (a : ℕ → ℝ) (t : ℝ) : lc (L+1) (fun p => if p < L then a p else t) (fun p => if p < L then φ p else (√(ov g g))⁻¹ • g) =
        lc L a φ + t • (√(ov g g))⁻¹ • g := by
      rw [lc, sum_range_succ]; congr 1
      --> ⊢ (∑ x ∈ range L, (if x < L then a x else t) • if x < L then φ x else (√((ov g) g))⁻¹ • g) = lc L a φ
      · exact scongr fun p hp => by simp [hp]
      --> ⊢ ((if L < L then a L else t) • if L < L then φ L else (√((ov g) g))⁻¹ • g) = t • (√((ov g) g))⁻¹ • g
      · simp
    refine ⟨L+1, fun p => if p < L then φ p else (√(ov g g))⁻¹ • g, fun p hp q hq => ?_, by omega,
      fun p hp => by simp [e p hp, hp.trans_le l], fun u => ?_⟩
    --> p : ℕ;  hp : p < L + 1;  q : ℕ;  hq : q < L + 1
    --> ⊢ (ov ((fun p => if p < L then φ p else (√((ov g) g))⁻¹ • g) p)) ((fun p => if p < L then φ p else (√((ov g) g))⁻¹ • g) q) = if p = q then 1 else 0
    · by_cases a : p < L <;> by_cases b : q < L <;> simp only [a, b, if_true, if_false, map_smul, LinearMap.smul_apply]
      --> a : p < L;  b : q < L  ⊢ (ov (φ p)) (φ q) = if p = q then 1 else 0
      · exact o p a q b
      --> a : p < L;  b : ¬q < L  ⊢ (√((ov g) g))⁻¹ • (ov (φ p)) g = if p = q then 1 else 0
      · rw [o1 p a, if_neg (by omega), smul_zero]
      --> a : ¬p < L;  b : q < L  ⊢ (√((ov g) g))⁻¹ • (ov g) (φ q) = if p = q then 1 else 0
      · rw [ov_comm g (φ q), o1 q b, if_neg (by omega), smul_zero]
      --> a : ¬p < L;  b : ¬q < L  ⊢ (√((ov g) g))⁻¹ • (√((ov g) g))⁻¹ • (ov g) g = if p = q then 1 else 0
      · rw [if_pos (by omega), smul_smul, ← mul_inv, mul_self_sqrt pos.le]; /-> ⊢ ((ov g) g)⁻¹ • (ov g) g = 1 -/ exact inv_mul_cancel₀ pos.ne'
    --> u : H  ⊢ ∃ a, u ∈ insert f s → u = lc (L + 1) a fun p => if p < L then φ p else (√((ov g) g))⁻¹ • g
    by_cases hu : u = f
    --> hu : u = f
    · exact ⟨_, fun _ => Eq.trans (by rw [smul_inv_smul₀ r.ne', hg, hu]; abel) (ex (fun p => ov (φ p) f) √(ov g g)).symm⟩
    --> hu : ¬u = f
    · obtain ⟨a, ha⟩ := ih u
      --> a : ℕ → ℝ;  ha : u ∈ s → u = lc L a φ
      exact ⟨_, fun m => Eq.trans (by simpa using ha (by simpa [hu] using m)) (ex a 0).symm⟩

theorem occ_perm {k L} {w v : Fin k → Fin L} (h : occOf w = occOf v) : ∃ σ : Equiv.Perm (Fin k), ∀ i, v (σ i) = w i := by
  have e (w : Fin k → Fin L) (p : Fin L) : Fintype.card {i // w i = p} = (occOf w).count p.1 := by
    simp only [occOf, Multiset.count_sum', Multiset.count_singleton, Fintype.card_subtype, card_filter, Fin.val_inj, eq_comm]
  exact ⟨Equiv.ofFiberEquiv (f := w) (g := v) fun p => Fintype.equivOfCardEq (by rw [e, e, h]), Equiv.ofFiberEquiv_map _⟩

theorem test_prod {b : Space → ℝ} (h : Test b) : Test fun x : Config 19 => ∏ i, b (x i) := by
  refine ⟨contDiff_prod fun i _ => h.smooth.comp (contDiff_apply ℝ _ i), .intro (isCompact_univ_pi fun _ => h.compact) fun x hx => ?_⟩
  --> x : Config 19;  hx : x ∉ Set.univ.pi fun x => tsupport b  ⊢ ∏ i, b (x i) = 0
  simp only [Set.mem_univ_pi, not_forall] at hx
  --> hx : ∃ x_1, x x_1 ∉ tsupport b
  obtain ⟨i, hi⟩ := hx
  --> i : Fin 19;  hi : x i ∉ tsupport b
  exact prod_eq_zero (mem_univ i) (image_eq_zero_of_notMem_tsupport hi)

theorem good_smooth {E K χ} (o : ON K χ) (h : ∀ L φ c, ON L φ → K ≤ L → (∀ p < K, φ p = χ p) → Good E (Wv L φ 19 c))
    {f : Config 19 → ℝ} (hf : Test f) (sy : ∀ (σ : Equiv.Perm (Fin 19)) x, f (x ∘ σ) = f x) {b : Space → ℝ} (hb : Test b) :
    Good E (Conv f (fun x => ∏ i, b (x i)) id) := by
  classical
  let s := SimpleFunc.approxOn (id : Space → Space) measurable_id Set.univ 0 trivial
  refine good_conv (s := fun n y i => s n (y i)) hf (test_prod hb) measurable_id (fun n => by fun_prop) (fun n y => ?_)
    (fun y => tendsto_pi_nhds.2 fun i => SimpleFunc.tendsto_approxOn measurable_id _ (by simp)) fun n => ?_
  --> n : ℕ;  y : Config 19  ⊢ ‖fun i => (s n) (y i)‖ ≤ 2 * ‖y‖
  · refine (pi_norm_le_iff_of_nonneg (by positivity)).2 fun i => (SimpleFunc.norm_approxOn_zero_le measurable_id _ _ _).trans ?_
    --> i : Fin 19  ⊢ ‖id (y i)‖ + ‖id (y i)‖ ≤ 2 * ‖y‖
    have := norm_le_pi_norm y i
    --> this : ‖y i‖ ≤ ‖y‖
    simp only [id]; /-> ⊢ ‖y i‖ + ‖y i‖ ≤ 2 * ‖y‖ -/ linarith
  --> n : ℕ  ⊢ Good E (Conv f (fun x => ∏ i, b (x i)) fun y i => (s n) (y i))
  generalize s n = t
  --> t : SimpleFunc Space Space  ⊢ Good E (Conv f (fun x => ∏ i, b (x i)) fun y i => t (y i))
  have T (z : Space) : Test fun x => b (x - z) := ⟨hb.smooth.comp (by fun_prop), hb.compact.comp_homeomorph (Homeomorph.subRight z)⟩
  let B (z : Space) : H := H.mk _ (T z).trial (T z).differentiable
  obtain ⟨L, φ, o, l, e, sp⟩ := on_extend o (t.range.image B)
  --> L : ℕ;  φ : ℕ → H;  o : ON L φ;  l : K ≤ L;  e : ∀ p < K, φ p = χ p
  --> sp : ∀ (f : H), ∃ a, f ∈ image B t.range → f = lc L a φ
  choose α hα using sp
  --> α : H → ℕ → ℝ;  hα : ∀ f ∈ image B t.range, f = lc L (α f) φ
  let a (w : Fin 19 → Fin L) := ∫ y : Config 19, f y * ∏ i, α (B (t (y i))) (w i)
  have ft : Function.FactorsThrough a occOf := fun w v e => by
    --> w v : Fin 19 → Fin L;  e : occOf w = occOf v  ⊢ a w = a v
    obtain ⟨σ, hσ⟩ := occ_perm e
    --> σ : Equiv.Perm (Fin 19);  hσ : ∀ (i : Fin 19), v (σ i) = w i
    refine (((volume_measurePreserving_piCongrLeft (fun _ : Fin 19 => Space) σ).symm).integral_comp' _).symm.trans ?_
    --> ⊢ ∫ (x : Fin 19 → Space), f ((MeasurableEquiv.piCongrLeft (fun x => Space) σ).symm x) * ∏ i, α (B (t ((MeasurableEquiv.piCongrLeft (fun x => Space) σ).symm x i))) ↑(w i) = a v
    refine integral_congr_ae (.of_forall fun y => ?_)
    --> y : Fin 19 → Space  ⊢ (fun x => …) y = (fun y => f y * ∏ i, α (B (t (y i))) ↑(v i)) y
    show f (y ∘ σ) * ∏ i, α (B (t (y (σ i)))) (w i) = f y * ∏ i, α (B (t (y i))) (v i)
    rw [sy, ← Equiv.prod_comp σ fun i => α (B (t (y i))) (v i)]; /-> ⊢ f y * ∏ i, α (B (t (y (σ i)))) ↑(w i) = f y * ∏ i, α (B (t (y (σ i)))) ↑(v (σ i)) -/ simp only [hσ]
  convert h L φ (Function.extend occOf a 0) o l e using 1
  --> ⊢ (Conv f (fun x => ∏ i, b (x i)) fun y i => t (y i)) = Wv L φ 19 (Function.extend occOf a 0)
  funext x
  --> x : Config 19
  --> ⊢ Conv f (fun x => ∏ i, b (x i)) (fun y i => t (y i)) x = Wv L φ 19 (Function.extend occOf a 0) x
  have e1 (x y : Space) : b (x - t y) = ∑ p : Fin L, α (B (t y)) p * φ p x := by
    have := congrArg (fun f : H => f x) (hα (B (t y)) (mem_image_of_mem _ (t.mem_range_self y)))
    --> this : ↑(B (t y)) x = ↑(lc L (α (B (t y))) φ) x
    simp only [lc, H.sum_apply, H.smul_apply, Finset.sum_range] at this; /-> this : ↑(B (t y)) x = ∑ i, α (B (t y)) ↑i * ↑(φ ↑i) x -/ exact this
  simp only [Conv, Wv, ft.extend_apply, Pi.sub_apply, e1, Fintype.prod_sum, mul_sum, prod_mul_distrib, ← mul_assoc, a, ← integral_mul_const]
  --> ⊢ ∫ (y : Config 19), ∑ x_1, (f y * ∏ x, α (B (t (y x))) ↑(x_1 x)) * ∏ x_2, ↑(φ ↑(x_1 x_2)) (x x_2) = ∑ x_1, ∫ (a : Config 19), (f a * ∏ i, α (B (t (a i))) ↑(x_1 i)) * ∏ i, ↑(φ ↑(x_1 i)) (x i)
  refine integral_finsetSum _ fun w _ => ?_
  --> w : Fin 19 → Fin L;  x✝ : w ∈ univ
  --> ⊢ Integrable (fun y => (f y * ∏ x, α (B (t (y x))) ↑(w x)) * ∏ x_1, ↑(φ ↑(w x_1)) (x x_1)) volume
  refine Integrable.mul_const ?_ _
  --> ⊢ Integrable (fun y => f y * ∏ x, α (B (t (y x))) ↑(w x)) volume
  have bd (i : Fin 19) := (t.map fun z => α (B z) (w i)).exists_forall_norm_le
  --> bd : ∀ (i : Fin 19), ∃ C, ∀ (x : Space), ‖(SimpleFunc.map (fun z => α (B z) ↑(w i)) t) x‖ ≤ C
  choose C hC using bd
  --> C : Fin 19 → ℝ
  --> hC : ∀ (i : Fin 19) (x : Space), ‖(SimpleFunc.map (fun z => α (B z) ↑(w i)) t) x‖ ≤ C i
  refine hf.rapid.integrable.mul_bdd (c := ∏ i, C i) (Finset.measurable_prod _ fun i _ =>
    (t.map fun z => α (B z) (w i)).measurable.comp (measurable_pi_apply i)).aestronglyMeasurable (.of_forall fun y => ?_)
  --> y : Config 19  ⊢ ‖∏ x, α (B (t (y x))) ↑(w x)‖ ≤ ∏ i, C i
  rw [norm_prod]; /-> ⊢ ∏ b, ‖α (B (t (y b))) ↑(w b)‖ ≤ ∏ i, C i -/ exact prod_le_prod (fun _ _ => norm_nonneg _) fun i _ => hC i _

theorem lower_of_good {E K χ} (o : ON K χ) (h : ∀ L φ c, ON L φ → K ≤ L → (∀ p < K, φ p = χ p) → Good E (Wv L φ 19 c)) : Claim E := by
  refine reg.le_groundEnergy_iff.2 fun f hf al => (good_iff hf.trial).1 ?_
  --> f : (Fin 19 → Space) → ℝ;  hf : Test f;  al : particles.Allowed f  ⊢ Good E f
  have sy (σ : Equiv.Perm (Fin 19)) : ∀ x, f (x ∘ σ) = f x := by
    induction σ using Equiv.Perm.swap_induction_on with
    --> ⊢ ∀ (x : Fin 19 → Space), f (x ∘ ⇑1) = f x
    | one => simp
    --> i j : Fin 19;  ne : i ≠ j;  ih : ∀ (x : Fin 19 → Space), f (x ∘ ⇑σ) = f x
    --> ⊢ ∀ (x : Fin 19 → Space), f (x ∘ ⇑(Equiv.swap i j * σ)) = f x
    | swap_mul σ i j ne ih => exact fun x => (ih (x ∘ Equiv.swap i j)).trans ((allowed_iff f).1 al i j ne x)
  obtain ⟨b, hb, b1⟩ : ∃ b : Space → ℝ, Test b ∧ ∫ x, b x = 1 :=
    have u : ContDiffBump (0 : Space) := default
    ⟨u.normed volume, ⟨u.contDiff_normed, u.hasCompactSupport_normed⟩, u.integral_normed⟩
  have : f = Conv (fun x => ∏ i, b (x i)) f fun y => (0:ℝ) • y := by
    funext x; simp only [Conv, zero_smul, sub_zero, integral_mul_const]
    --> x : Fin 19 → Space  ⊢ f x = (∫ (a : Config 19), ∏ i, b (a i)) * f x
    rw [integral_fintype_prod_volume_eq_pow, b1]; /-> ⊢ f x = 1 ^ Fintype.card (Fin 19) * f x -/ simp
  rw [this]
  --> ⊢ Good E (Conv (fun x => ∏ i, b (x i)) f fun y => 0 • y)
  refine good_conv (s := fun n y => (1 / (n + 1) : ℝ) • y) (test_prod hb) hf (by fun_prop) (fun n => by fun_prop) (fun n y => ?_)
    (fun y => tendsto_one_div_add_atTop_nhds_zero_nat.smul_const y) fun n => ?_
  --> n : ℕ;  y : Config 19  ⊢ ‖(1 / (↑n + 1)) • y‖ ≤ 2 * ‖y‖
  · rw [norm_smul, norm_of_nonneg (by positivity)]; gcongr
    --> ⊢ 1 / (↑n + 1) ≤ 2
    rw [div_le_iff₀ (by positivity)]; /-> ⊢ 1 ≤ 2 * (↑n + 1) -/ linarith [n.cast_nonneg (α := ℝ)]
  --> n : ℕ  ⊢ Good E (Conv (fun x => ∏ i, b (x i)) f fun y => (1 / (↑n + 1)) • y)
  have p : (0:ℝ) < n + 1 := by positivity
  generalize (n + 1 : ℝ) = t at p
  --> t : ℝ;  p : 0 < t  ⊢ Good E (Conv (fun x => ∏ i, b (x i)) f fun y => (1 / t) • y)
  convert good_smooth o h (f := fun x => t ^ Module.finrank ℝ (Config 19) * f x) (by fun_prop) (by simp [sy]) (b := fun x => b (t • x))
    ⟨hb.smooth.comp (by fun_prop), hb.compact.comp_smul p.ne'⟩ using 1
  --> ⊢ … = Conv (fun x => t ^ Module.finrank ℝ (Config 19) * f x) (fun x => ∏ i, b (t • x i)) id
  funext x
  --> x : Config 19
  --> ⊢ Conv (fun x => ∏ i, b (x i)) f (fun y => (1 / t) • y) x = Conv … (fun x => ∏ i, b (t • x i)) id x
  have := Measure.integral_comp_inv_smul_of_nonneg volume (fun y : Config 19 => (∏ i, b (t • y i)) * f (x - y)) p.le
  --> this : ∫ (x_1 : Config 19), (∏ i, b (t • (t⁻¹ • x_1) i)) * f (x - t⁻¹ • x_1) = t ^ Module.finrank ℝ (Config 19) • ∫ (x_1 : Config 19), (∏ i, b (t • x_1 i)) * f (x - x_1)
  simp only [Pi.smul_apply, smul_inv_smul₀ p.ne'] at this
  --> this : ∫ (x_1 : Config 19), (∏ x, b (x_1 x)) * f (x - t⁻¹ • x_1) = …
  simp only [Conv, one_div]
  --> ⊢ ∫ (y : Config 19), (∏ i, b (y i)) * f (x - t⁻¹ • y) = ∫ (y : Config 19), t ^ Module.finrank ℝ (Config 19) * f y * ∏ i, b (t • (x - id y) i)
  have _ : (volume : Measure (Config 19)).IsNegInvariant := Measure.pi.isNegInvariant _
  rw [this, ← integral_smul, ← integral_sub_left_eq_self _ _ x]
  --> ⊢ ∫ (x_1 : Config 19), t ^ Module.finrank ℝ (Config 19) • ((∏ i, b (t • (x - x_1) i)) * f (x - (x - x_1))) ∂volume = …
  congr 1; funext y; simp only [sub_sub_cancel, id, smul_eq_mul]; /-> y : Config 19  ⊢ t ^ Module.finrank ℝ (Config 19) * ((∏ i, b (t • (x - y) i)) * f y) = … * ∏ x_1, b (t • (x - y) x_1) -/ ring
end BB
end
end

-- Module Glob
def Glob.Facts : Prop :=
  (∀ «q» : ℕ, «q» < ((Numerics.«BN») + (1 : ℕ)) → ((0 : ℝ) < (Numerics.«gW» «q»))) ∧
  (∀ «a» : ℕ, «a» < (19 : ℕ) → (∀ «b» : ℕ, «b» < ((19 : ℕ) - «a») → (∀ «c» : ℕ, «c» < (((19 : ℕ) - «a») - «b») → (((Numerics.«zL» «a» «b» «c» (3 : ℕ)) ≤ (Numerics.«MU0» - ((Numerics.«zT» … (the rest restates the numerics in Lean)
section
noncomputable section
namespace BB
open QM Finset Real
open Numerics hiding psd
-- GEN
theorem gW_pos (h : Glob.Facts) : ∀ q, q < BN + 1 → 0 < gW q := h.1
theorem z18 (h : Glob.Facts) : ∀ a, a < 19 → ∀ b, b < 19 - a → ∀ c, c < 19 - a - b → zL a b c 3 ≤ MU0 - zT a b c * gW BN ∧ Numerics.psd BN fun p q => zAM p q + ∑ A ∈ range 3, sYf A (zNn a b c A) p q + if p = q then MU0 - zT a b c * gW p - zL a b c (min p 3) else 0 := h.2.1
theorem z19 (h : Glob.Facts) : ∀ a : ℕ, a < 20 → ∀ b : ℕ, b < 20 - a → ∀ c : ℕ, c < 20 - a - b → zLB - zCo + ∑ A ∈ range 3, (sC A (zNn a b c A) ^ 2 + zC1 A * zN2 (zNn a b c A)) ≤ a * zL (a - 1) b c 0 + b * zL a (b - 1) c 1 + c * zL a b (c - 1) 2 + (19 - a - b - c) * zL a b c 3 := h.2.2.1
-- END
def gw (q : ℕ) := gW (min q BN)
def vT (x : Space) := vnuc x + vH x
theorem vH_slow : Slow vH := by
  rw [show (vH : Space → ℝ) = _ from funext vH_apply]
  --> ⊢ Slow fun x => ∑ A ∈ range 3, qN A * Kf ‖x - !₂[0, 0, zN A]‖
  refine Slow.of_bounded (by unfold Kf; fun_prop) (∑ A ∈ range 3, |qN A| * Kf 0) fun x => (abs_sum_le_sum_abs _ _).trans (sle fun A _ => ?_)
  --> x : Space;  A : ℕ;  x✝ : A < 3  ⊢ |qN A * Kf ‖x - !₂[0, 0, zN A]‖| ≤ |qN A| * Kf 0
  rw [abs_mul]; /-> ⊢ |qN A| * |Kf ‖x - !₂[0, 0, zN A]‖| ≤ |qN A| * Kf 0 -/ exact mul_le_mul_of_nonneg_left (Kf_abs _) (abs_nonneg _)
theorem vH_slow' (i) : Slow fun x : Config 19 => vH (x i) := by
  simp only [vH_apply]
  --> ⊢ Slow fun x => ∑ A ∈ range 3, qN A * Kf ‖x i - !₂[0, 0, zN A]‖
  refine Slow.of_bounded (by unfold Kf; fun_prop) (∑ A ∈ range 3, |qN A| * Kf 0) fun x => (abs_sum_le_sum_abs _ _).trans (sle fun A _ => ?_)
  --> x : Config 19;  A : ℕ;  x✝ : A < 3  ⊢ |qN A * Kf ‖x i - !₂[0, 0, zN A]‖| ≤ |qN A| * Kf 0
  rw [abs_mul]; /-> ⊢ |qN A| * |Kf ‖x i - !₂[0, 0, zN A]‖| ≤ |qN A| * Kf 0 -/ exact mul_le_mul_of_nonneg_left (Kf_abs _) (abs_nonneg _)
theorem vT_w : Weight vT := Weight.add vnuc_weight vH_slow.weight
theorem vT_w' (i) : Weight fun x : Config 19 => vT (x i) := Weight.add (vnuc_weight' i) (vH_slow' i).weight
theorem ons_le (x : Config 19) : ∑ i, (∑ j ∈ Iio i, wS (x i, x j) + vT (x i)) + zCo ≤ particles.potential x := by
  have k : PosKernel fun x y : Space => Kf ‖x - y‖ := PosKernel.sum fun t _ => (posKernel_gaussian (aT_pos t).le).const_mul (kk_nn t)
  have o := k.onsager x (range 3) qN fun A => !₂[0, 0, zN A]
  --> o : ∑ i, (∑ a ∈ range 3, qN a * Kf ‖x i - !₂[0, 0, zN a]‖ - Kf ‖x i - x i‖ / 2) - (∑ a ∈ range 3, ∑ b ∈ range 3, qN a * Kf ‖!₂[0, 0, zN a] - !₂[0, 0, zN b]‖ * qN b) / 2 ≤ ∑ i, ∑ j < i, Kf ‖x i - x j‖
  simp only [nrm_dd, sub_self, norm_zero, sum_sub_distrib, sum_const, card_univ, Fintype.card_fin, nsmul_eq_mul, Nat.cast_ofNat] at o
  --> o : ∑ x_1, ∑ a ∈ range 3, qN a * Kf ‖x x_1 - !₂[0, 0, zN a]‖ - 19 * (Kf 0 / 2) - (∑ x ∈ range 3, ∑ x_1 ∈ range 3, qN x * Kf √(dd 0 0 (zN x) 0 0 (zN x_1)) * qN x_1) / 2 ≤ ∑ i, ∑ j < i, Kf ‖x i - x j‖
  simp only [pot_eq, eNuc_eq, wS, vT, vH_apply, zCo, pKf_eq, sum_add_distrib, sum_sub_distrib]; /-> ⊢ ∑ x_1, ∑ x_2 < x_1, 1 / ‖x x_1 - x x_2‖ - ∑ x_1, ∑ x_2 < x_1, Kf ‖x x_1 - x x_2‖ + (∑ x_1, vnuc (x x_1) + ∑ x_1, ∑ A ∈ range 3, qN A * Kf ‖x x_1 - !₂[0, 0, zN A]‖) + (eNuc - (∑ A ∈ range 3, ∑ B ∈ range 3, qN A * Kf √(dd 0 0 (zN A) 0 0 (zN B)) * qN B) / 2 - 19 * Kf 0 / 2) ≤ ∑ x_1, ∑ j < x_1, 1 / ‖x x_1 - x j‖ + ∑ x_1, vnuc (x x_1) + eNuc -/ linarith
theorem zNn_eq (ν : Occ) {A} (h : A < 3) : zNn (ν.count 0) (ν.count 1) (ν.count 2) A = ν.count A := by interval_cases A <;> rfl
def Λ (ν : Occ) (p : ℕ) := zL (ν.count 0) (ν.count 1) (ν.count 2) (min p 3)
theorem one_le (g : Glob.Facts) (b3 : 3 ≤ BN) {L φ} (x : Ext L φ) {ν} (o : Ok L 18 ν) (f : ℕ → ℝ) :
    ∑ p ∈ range L, Λ ν p * f p ^ 2 + Bt (lc L f φ) + ∑ A ∈ range 3, zCw A * (n2c A ν * ∑ q ∈ range L, gw q * f q ^ 2) ≤ (kin + pot vT) (lc L f φ) (lc L f φ) + ∑ A ∈ range 3, qf BN BN (sYf A (ν.count A)) f f := by
  have k := cnt3 ν; rw [o.1] at k
  --> k : Multiset.count 0 ν + Multiset.count 1 ν + Multiset.count 2 ν ≤ 18
  obtain ⟨m, P⟩ := z18 g (ν.count 0) (by omega) (ν.count 1) (by omega) (ν.count 2) (by omega)
  --> m : zL (Multiset.count 0 ν) (Multiset.count 1 ν) (Multiset.count 2 ν) 3 ≤ MU0 - zT (Multiset.count 0 ν) (Multiset.count 1 ν) (Multiset.count 2 ν) * gW BN
  --> P : Numerics.psd BN fun p q => zAM p q + ∑ A ∈ range 3, sYf A (zNn (Multiset.count 0 ν) (Multiset.count 1 ν) (Multiset.count 2 ν) A) p q + if p = q then MU0 - zT (Multiset.count 0 ν) (Multiset.count 1 ν) (Multiset.count 2 ν) * gW p - zL (Multiset.count 0 ν) (Multiset.count 1 ν) (Multiset.count 2 ν) (min p 3) else 0
  have t (y) : ∑ A ∈ range 3, zCw A * (n2c A ν * y) = zT (ν.count 0) (ν.count 1) (ν.count 2) * y := by
    rw [zT, sum_mul]; /-> ⊢ … = ∑ i ∈ range 3, zCw i * zN2 (zNn (Multiset.count 0 ν) (Multiset.count 1 ν) (Multiset.count 2 ν) i) * y -/ exact scongr fun A hA => by rw [zNn_eq ν hA, zN2, n2c]; /-> A : ℕ;  hA : A < 3  ⊢ zCw A * (↑(Multiset.count A ν) * (↑(Multiset.count A ν) - 1) * y) = zCw A * (↑(Multiset.count A ν) * (↑(Multiset.count A ν) - 1)) * y -/ ring
  rw [t]; generalize zT _ _ _ = τ at m P
  --> τ : ℝ;  m : zL (Multiset.count 0 ν) (Multiset.count 1 ν) (Multiset.count 2 ν) 3 ≤ MU0 - τ * gW BN
  --> P : Numerics.psd BN fun p q => … + if p = q then MU0 - τ * gW p - … else 0
  --> ⊢ … + τ * ∑ q ∈ range L, gw q * f q ^ 2 ≤ …
  have v (u : H) : pot vT u u = pot vnuc u u + VV u u := by
    have e : VV u u = ∫ a, vH a * (u a * u a) := by
      rw [VV, PW_apply, ov_comm]; /-> ⊢ (ov vH) ((hmul u) u) = ∫ (a : Space), ↑vH a * (↑u a * ↑u a) -/ first | (rw [ov_apply]; done) | (rw [ov_apply]; rfl) | rfl | (simp [ov_apply]; done)
    rw [pot_apply vT_w, pot_apply vnuc_weight, e, ← integral_add (wI vnuc_weight u u) (wI vH_slow.weight u u)]; /-> ⊢ ∫ (x : Space), vT x * (↑u x * ↑u x) = ∫ (a : Space), vnuc a * (↑u a * ↑u a) + ↑vH a * (↑u a * ↑u a) -/ simp only [vT, add_mul]
  have a : bf n2 n2 AM (anL ov BF (lc L f φ)) (anL ov BF (lc L f φ)) = qf BN BN zAM f f := by
    refine Eq.trans ?_ ((Ben x.b).sum2 AM fun p q => f p * f q).symm
    --> ⊢ … = ∑ s ∈ range 4, ∑ i ∈ range (n2 s), ∑ j ∈ range (n2 s), AM s i j * (f (Bix s i) * f (Bix s j))
    have e {s i} (hs : s < 4) (hi : i < n2 s) : anL ov BF (lc L f φ) s i = f (Bix s i) := by
      obtain ⟨a, b, c⟩ := (Ben x.b).2 s hs i hi
      --> a : Bix s i < BN;  b : Bpa (Bix s i) = s;  c : Bpo (Bix s i) = i
      rw [← x.o.coef f (a.trans_le x.le), x.eq _ a, Bφ, b, c, ov_comm]; /-> ⊢ (anL ov BF) (lc L f φ) s i = (ov (lc L f φ)) (BF s i) -/ rfl
    rw [bf_apply]; /-> ⊢ ∑ s ∈ range 4, ∑ i ∈ range (n2 s), ∑ j ∈ range (n2 s), (anL ov BF) (lc L f φ) s i * AM s i j * (anL ov BF) (lc L f φ) s j = … -/ exact scongr fun s hs => scongr fun i hi => scongr fun j hj => by rw [e hs hi, e hs hj]; /-> s : ℕ;  hs : s < 4;  i : ℕ;  hi : i < n2 s;  j : ℕ;  hj : j < n2 s  ⊢ f (Bix s i) * AM s i j * f (Bix s j) = AM s i j * (f (Bix s i) * f (Bix s j)) -/ ring
  have p : 0 ≤ qf BN BN zAM f f + ∑ A ∈ range 3, qf BN BN (sYf A (ν.count A)) f f + ∑ p ∈ range BN, (MU0 - τ * gw p - Λ ν p) * f p ^ 2 := by
    refine (P f).trans_eq ?_; rw [qf_sum, qf, qf, ← sum_add_distrib, ← sum_add_distrib]; refine scongr fun p hp => ?_
    --> p : ℕ;  hp : p < BN  ⊢ (long)
    rw [show (MU0 - τ * gw p - Λ ν p) * f p ^ 2 = ∑ q ∈ range BN, f p * (if p = q then MU0 - τ * gW p - Λ ν p else 0) * f q by simp [hp, gw, hp.le]; ring, ← sum_add_distrib, ← sum_add_distrib]
    refine scongr fun q _ => ?_
    --> q : ℕ;  x✝ : q < BN
    --> ⊢ f p * (fun p q => zAM p q + ∑ A ∈ range 3, sYf A (zNn (Multiset.count 0 ν) (Multiset.count 1 ν) (Multiset.count 2 ν) A) p q + if p = q then MU0 - τ * gW p - zL (Multiset.count 0 ν) (Multiset.count 1 ν) (Multiset.count 2 ν) (min p 3) else 0) p q * f q = zAM p q * (f p * f q) + (∑ t ∈ range 3, sYf t (Multiset.count t ν) p q) * (f p * f q) + (f p * if p = q then MU0 - τ * gW p - Λ ν p else 0) * f q
    have e : ∑ A ∈ range 3, sYf A (zNn (ν.count 0) (ν.count 1) (ν.count 2) A) p q = ∑ A ∈ range 3, sYf A (ν.count A) p q := scongr fun A hA => by rw [zNn_eq ν hA]
    simp only [e, Λ]; /-> ⊢ f p * (zAM p q + ∑ A ∈ range 3, sYf A (Multiset.count A ν) p q + …) * f q = zAM p q * (f p * f q) + (∑ A ∈ range 3, sYf A (Multiset.count A ν) p q) * (f p * f q) + (f p * if p = q then MU0 - τ * gW p - zL (Multiset.count 0 ν) (Multiset.count 1 ν) (Multiset.count 2 ν) (min p 3) else 0) * f q -/ ring
  have q : 0 ≤ ∑ p ∈ Ico BN L, (MU0 - τ * gw p - Λ ν p) * f p ^ 2 := sum_nonneg fun p hp => by
    --> p : ℕ;  hp : p ∈ Ico BN L  ⊢ 0 ≤ (MU0 - τ * gw p - Λ ν p) * f p ^ 2
    have := (mem_Ico.1 hp).1; rw [gw, Λ, min_eq_right this, min_eq_right (b3.trans this)]; /-> this : BN ≤ p  ⊢ 0 ≤ (MU0 - τ * gW BN - zL (Multiset.count 0 ν) (Multiset.count 1 ν) (Multiset.count 2 ν) 3) * f p ^ 2 -/ exact mul_nonneg (by linarith) (sq_nonneg _)
  have s : ∑ p ∈ range L, (MU0 - τ * gw p - Λ ν p) * f p ^ 2 = MU0 * ∑ p ∈ range L, f p * f p - τ * ∑ q ∈ range L, gw q * f q ^ 2 - ∑ p ∈ range L, Λ ν p * f p ^ 2 := by
    simp only [mul_sum, ← sum_sub_distrib]; /-> ⊢ … = ∑ x ∈ range L, (MU0 * (f x * f x) - τ * (gw x * f x ^ 2) - Λ ν x * f x ^ 2) -/ exact scongr fun p _ => by ring
  rw [x.sum] at s; rw [Bt, a, x.o.lc, LinearMap.add_apply, LinearMap.add_apply, v]; linarith
theorem two_le (l : Lat.Facts) (h : Ob.Facts) (t : Tail.Facts) (p : Pair.Facts) (g : Glob.Facts) {L φ} (x : Ext L φ) (c : Occ → ℝ) (ν) :
    ∑ A ∈ range 3, 1 / 2 * GA A (fun p q => c (p ::ₘ q ::ₘ ν)) ≤ 1 / 2 * pot2 wS (gem L φ c ν) (gem L φ c ν) + ∑ q ∈ range L, gw q * (Bt (orb L φ c (q ::ₘ ν)) / Wt L gw (q ::ₘ ν)) +
      ∑ A ∈ range 3, (zC1 A * c (A ::ₘ A ::ₘ ν) ^ 2 + zCw A * (Wt L gw ν * c (A ::ₘ A ::ₘ ν) ^ 2)) := by
  have w (q) : 0 < gw q := gW_pos g _ (by omega)
  have W : 0 ≤ Wt L gw ν := sum_nonneg fun q _ => mul_nonneg (Nat.cast_nonneg _) (w q).le
  have sy (p q) : c (p ::ₘ q ::ₘ ν) = c (q ::ₘ p ::ₘ ν) := by rw [Multiset.cons_swap]
  have a := pair_le p x sy
  --> a : (∑ A ∈ range 3, GA A fun p q => c (p ::ₘ q ::ₘ ν)) + 2 * ∑ A ∈ range 3, c (A ::ₘ A ::ₘ ν) * ((ov2 (κA A)) (Φc L φ fun p q => c (p ::ₘ q ::ₘ ν)) - eAv A fun p q => c (p ::ₘ q ::ₘ ν)) ≤ ((pot2 wS) (Φc L φ fun p q => c (p ::ₘ q ::ₘ ν))) (Φc L φ fun p q => c (p ::ₘ q ::ₘ ν))
  have b := tail l h t x sy (ω := fun q => gw q / (Wt L gw ν + gw q)) (fun q => by have := w q; positivity) fun A => -c (A ::ₘ A ::ₘ ν)
  --> b : ∑ A ∈ range 3, -c (A ::ₘ A ::ₘ ν) * ((ov2 (κA A)) (Φc L φ fun p q => c (p ::ₘ q ::ₘ ν)) - eAv A fun p q => c (p ::ₘ q ::ₘ ν)) ≤ ∑ q ∈ range L, gw (min q BN) / (Wt L gw ν + gw (min q BN)) * Bt (lc L (fun x => c (x ::ₘ q ::ₘ ν)) φ) + ∑ A ∈ range 3, (-c (A ::ₘ A ::ₘ ν)) ^ 2 * ∑ q ∈ range (BN + 1), tco A q / (gw q / (Wt L gw ν + gw q))
  have e : gem L φ c ν = Φc L φ fun p q => c (p ::ₘ q ::ₘ ν) := by rw [gem, sum_product]; /-> ⊢ ∑ x ∈ range L, ∑ y ∈ range L, c ((x, y).1 ::ₘ (x, y).2 ::ₘ ν) • (tens (φ (x, y).1)) (φ (x, y).2) = Φc L φ fun p q => c (p ::ₘ q ::ₘ ν) -/ rfl
  have e1 : ∑ q ∈ range L, gw (min q BN) / (Wt L gw ν + gw (min q BN)) * Bt (lc L (fun p => c (p ::ₘ q ::ₘ ν)) φ) = ∑ q ∈ range L, gw q * (Bt (orb L φ c (q ::ₘ ν)) / Wt L gw (q ::ₘ ν)) :=
    scongr fun q hq => by rw [Wt_cons hq, show gw (min q BN) = gw q by simp [gw], orb]; /-> q : ℕ;  hq : q < L  ⊢ gw q / (Wt L gw ν + gw q) * Bt (lc L (fun p => c (p ::ₘ q ::ₘ ν)) φ) = gw q * (Bt (lc L (fun p => c (p ::ₘ q ::ₘ ν)) φ) / (Wt L gw ν + gw q)) -/ ring
  have e2 (A) : ∑ q ∈ range (BN + 1), tco A q / (gw q / (Wt L gw ν + gw q)) = zC1 A + zCw A * Wt L gw ν := by
    rw [zC1, zCw, sum_mul, ← sum_add_distrib]; refine scongr fun q hq => ?_
    --> q : ℕ;  hq : q < BN + 1
    --> ⊢ tco A q / (gw q / (Wt L gw ν + gw q)) = tco A q + tco A q / gW q * Wt L gw ν
    have := gW_pos g q hq; rw [show gw q = gW q by rw [gw, min_eq_left (by omega)]]; field_simp; /-> this : 0 < gW q  ⊢ tco A q * (Wt L gw ν + gW q) = tco A q * (gW q + Wt L gw ν) -/ ring
  simp only [e1, e2] at b; rw [e]; simp only [sum_range_succ, sum_range_zero] at a b ⊢; linarith
theorem fock_le (l : Lat.Facts) (h : Ob.Facts) (t : Tail.Facts) (p : Pair.Facts) (s : Sos.Facts) (g : Glob.Facts) {L φ} (x : Ext L φ) (c : Occ → ℝ) :
    (zLB - zCo) * Sm L 19 (fun ν => c ν ^ 2) ≤ fockE L φ c vT wS := by
  have b3 := sBN s; have le := x.le
  --> b3 : 3 ≤ BN;  le : BN ≤ L
  have a2 := Sm_mono (L := L) (k := 17) fun ν _ => two_le l h t p g x c ν
  --> a2 : (Sm L 17 fun ν => ∑ A ∈ range 3, 1 / 2 * GA A fun p q => c (p ::ₘ q ::ₘ ν)) ≤ Sm L 17 fun ν => 1 / 2 * ((pot2 wS) (gem L φ c ν)) (gem L φ c ν) + ∑ q ∈ range L, gw q * (Bt (orb L φ c (q ::ₘ ν)) / Wt L gw (q ::ₘ ν)) + ∑ A ∈ range 3, (zC1 A * c (A ::ₘ A ::ₘ ν) ^ 2 + zCw A * (Wt L gw ν * c (A ::ₘ A ::ₘ ν) ^ 2))
  have a1 := Sm_mono (L := L) (k := 18) fun ν o => one_le g b3 x o fun p => c (p ::ₘ ν)
  --> a1 : (Sm L 18 fun ν => ∑ p ∈ range L, Λ ν p * c (p ::ₘ ν) ^ 2 + Bt (lc L (fun p => c (p ::ₘ ν)) φ) + ∑ A ∈ range 3, zCw A * (n2c A ν * ∑ q ∈ range L, gw q * c (q ::ₘ ν) ^ 2)) ≤ Sm L 18 fun ν => ((kin + pot vT) (lc L (fun p => c (p ::ₘ ν)) φ)) (lc L (fun p => c (p ::ₘ ν)) φ) + ∑ A ∈ range 3, qf BN BN (sYf A (Multiset.count A ν)) (fun p => c (p ::ₘ ν)) fun p => c (p ::ₘ ν)
  have a0 : Sm L 19 (fun ν => (zLB - zCo) * c ν ^ 2 + ∑ A ∈ range 3, (sC A (ν.count A) ^ 2 * c ν ^ 2 + zC1 A * (n2c A ν * c ν ^ 2))) ≤ Sm L 18 fun ν => ∑ p ∈ range L, Λ ν p * c (p ::ₘ ν) ^ 2 := by
    trans Sm L 19 fun ν => (∑ p ∈ range L, ν.count p * Λ (ν.erase p) p) * c ν ^ 2
    --> ⊢ … ≤ Sm L 19 fun ν => (∑ p ∈ range L, ↑(Multiset.count p ν) * Λ (Multiset.erase ν p) p) * c ν ^ 2
    · refine Sm_mono fun ν o => ?_
      --> ν : Occ;  o : Ok L 19 ν
      --> ⊢ (zLB - zCo) * c ν ^ 2 + ∑ A ∈ range 3, (sC A (Multiset.count A ν) ^ 2 * c ν ^ 2 + zC1 A * (n2c A ν * c ν ^ 2)) ≤ (∑ p ∈ range L, ↑(Multiset.count p ν) * Λ (Multiset.erase ν p) p) * c ν ^ 2
      have k := cnt3 ν; rw [o.1] at k
      --> k : Multiset.count 0 ν + Multiset.count 1 ν + Multiset.count 2 ν ≤ 19
      simp only [Λ]; rw [sum19 (b3.trans le) o zL]
      refine le_of_eq_of_le ?_ (mul_le_mul_of_nonneg_right (z19 g (ν.count 0) (by omega) (ν.count 1) (by omega) (ν.count 2) (by omega)) (sq_nonneg (c ν)))
      --> ⊢ … = (zLB - zCo + ∑ A ∈ range 3, (sC A (zNn (Multiset.count 0 ν) (Multiset.count 1 ν) (Multiset.count 2 ν) A) ^ 2 + zC1 A * zN2 (zNn (Multiset.count 0 ν) (Multiset.count 1 ν) (Multiset.count 2 ν) A))) * c ν ^ 2
      rw [add_mul, sum_mul, add_right_inj]; /-> ⊢ … = ∑ i ∈ range 3, (sC i (zNn (Multiset.count 0 ν) (Multiset.count 1 ν) (Multiset.count 2 ν) i) ^ 2 + zC1 i * zN2 (zNn (Multiset.count 0 ν) (Multiset.count 1 ν) (Multiset.count 2 ν) i)) * c ν ^ 2 -/ exact scongr fun A hA => by rw [zNn_eq ν hA, zN2, n2c]; /-> A : ℕ;  hA : A < 3  ⊢ … + zC1 A * (↑(Multiset.count A ν) * (↑(Multiset.count A ν) - 1) * c ν ^ 2) = (sC A (Multiset.count A ν) ^ 2 + zC1 A * (↑(Multiset.count A ν) * (↑(Multiset.count A ν) - 1))) * c ν ^ 2 -/ ring
    --> ⊢ (Sm L 19 fun ν => (∑ p ∈ range L, ↑(Multiset.count p ν) * Λ (Multiset.erase ν p) p) * c ν ^ 2) ≤ …
    · simp only [sum_mul, mul_assoc, Sm_sum]; /-> ⊢ (∑ i ∈ range L, Sm L 19 fun ν => ↑(Multiset.count i ν) * (Λ (Multiset.erase ν i) i * c ν ^ 2)) ≤ ∑ i ∈ range L, Sm L 18 fun ν => Λ ν i * c (i ::ₘ ν) ^ 2 -/ exact le_of_eq (scongr fun q hq => by rw [Sm_count hq]; /-> q : ℕ;  hq : q < L  ⊢ (Sm L 18 fun ν => Λ ((q ::ₘ ν).erase q) q * c (q ::ₘ ν) ^ 2) = Sm L 18 fun ν => Λ ν q * c (q ::ₘ ν) ^ 2 -/ simp only [Multiset.erase_cons_head])
  have w : Sm L 17 (fun ν => ∑ q ∈ range L, gw q * (Bt (orb L φ c (q ::ₘ ν)) / Wt L gw (q ::ₘ ν))) ≤ Sm L 18 fun ν => Bt (lc L (fun p => c (p ::ₘ ν)) φ) := by
    rw [← Sm_W gw fun ν => Bt (orb L φ c ν) / Wt L gw ν]; refine Sm_mono fun ν _ => ?_
    --> ν : Occ;  x✝ : Ok L (17 + 1) ν
    --> ⊢ Wt L gw ν * (Bt (orb L φ c ν) / Wt L gw ν) ≤ Bt (lc L (fun p => c (p ::ₘ ν)) φ)
    by_cases z : Wt L gw ν = 0
    --> z : Wt L gw ν = 0
    · simpa [z] using head_le l h (Submodule.zero_mem _) (lc L (fun p => c (p ::ₘ ν)) φ)
    --> z : ¬Wt L gw ν = 0
    · exact (mul_div_cancel₀ _ z).le
  have k (A) (hA : A < 3) : Sm L 18 (fun ν => qf BN BN (sYf A (ν.count A)) (fun p => c (p ::ₘ ν)) fun p => c (p ::ₘ ν)) + Sm L 17 (fun ν => zC1 A * c (A ::ₘ A ::ₘ ν) ^ 2 + zCw A * (Wt L gw ν * c (A ::ₘ A ::ₘ ν) ^ 2)) ≤
      Sm L 17 (fun ν => 1 / 2 * GA A fun p q => c (p ::ₘ q ::ₘ ν)) + Sm L 19 (fun ν => sC A (ν.count A) ^ 2 * c ν ^ 2 + zC1 A * (n2c A ν * c ν ^ 2)) + Sm L 18 fun ν => zCw A * (n2c A ν * ∑ q ∈ range L, gw q * c (q ::ₘ ν) ^ 2) := by
    have AL : A < L := by omega
    have e : Sm L 17 (fun ν => Wt L gw ν * c (A ::ₘ A ::ₘ ν) ^ 2) = Sm L 18 fun ν => n2c A ν * ∑ q ∈ range L, gw q * c (q ::ₘ ν) ^ 2 := by
      rw [Sm_W, Sm_c2 (k := 16) AL]; /-> ⊢ (Sm L 16 fun ν => ∑ q ∈ range L, gw q * c (A ::ₘ A ::ₘ q ::ₘ ν) ^ 2) = Sm L 16 fun ν => ∑ q ∈ range L, gw q * c (q ::ₘ A ::ₘ A ::ₘ ν) ^ 2 -/ exact Sm_congr fun ν _ => scongr fun q _ => by rw [Multiset.cons_swap q A, Multiset.cons_swap q A]
    simp only [Sm_add, Sm_mul]; rw [e, Sm_c2 (k := 17) AL]; /-> ⊢ … + ((zC1 A * Sm L 17 fun ν => c (A ::ₘ A ::ₘ ν) ^ 2) + zCw A * Sm L 18 fun ν => n2c A ν * …) ≤ (1 / 2 * Sm L 17 fun ν => GA A fun p q => c (p ::ₘ q ::ₘ ν)) + ((Sm L 19 fun ν => sC A (Multiset.count A ν) ^ 2 * c ν ^ 2) + zC1 A * Sm L 17 fun ν => c (A ::ₘ A ::ₘ ν) ^ 2) + zCw A * Sm L 18 fun ν => n2c A ν * ∑ q ∈ range L, gw q * c (q ::ₘ ν) ^ 2 -/ linarith [atom_le s hA le c]
  have k' := sle k; simp only [sum_add_distrib] at k'
  rw [Sm_sum, Sm_add, Sm_add, Sm_sum (range 3), Sm_mul] at a2
  --> a2 : (∑ i ∈ range 3, Sm L 17 fun ν => 1 / 2 * GA i fun p q => c (p ::ₘ q ::ₘ ν)) ≤ ((1 / 2 * Sm L 17 fun ν => …) + Sm L 17 fun ν => …) + ∑ i ∈ range 3, Sm L 17 fun ν => zC1 i * c (i ::ₘ i ::ₘ ν) ^ 2 + zCw i * (Wt L gw ν * c (i ::ₘ i ::ₘ ν) ^ 2)
  rw [Sm_add, Sm_add, Sm_add, Sm_sum (range 3), Sm_sum (range 3)] at a1
  --> a1 : (((Sm L 18 fun ν => …) + Sm L 18 fun ν => Bt (lc L (fun p => c (p ::ₘ ν)) φ)) + ∑ i ∈ range 3, Sm L 18 fun ν => zCw i * (n2c i ν * …)) ≤ (Sm L 18 fun ν => …) + ∑ i ∈ range 3, Sm L 18 fun ν => qf BN BN (sYf i (Multiset.count i ν)) (fun p => c (p ::ₘ ν)) fun p => c (p ::ₘ ν)
  rw [Sm_add, Sm_sum (range 3), Sm_mul] at a0
  --> a0 : (((zLB - zCo) * Sm L 19 fun ν => c ν ^ 2) + ∑ i ∈ range 3, Sm L 19 fun ν => sC i (Multiset.count i ν) ^ 2 * c ν ^ 2 + zC1 i * (n2c i ν * c ν ^ 2)) ≤ …
  have f : fockE L φ c vT wS = Sm L 18 (fun ν => (kin + pot vT) (lc L (fun p => c (p ::ₘ ν)) φ) (lc L (fun p => c (p ::ₘ ν)) φ)) + Sm L 17 (fun ν => pot2 wS (gem L φ c ν) (gem L φ c ν)) / 2 := rfl
  linarith
theorem lower (b : Bs.Facts) (l : Lat.Facts) (h : Ob.Facts) (t : Tail.Facts) (p : Pair.Facts) (s : Sos.Facts) (g : Glob.Facts) : Claim zLB := by
  refine lower_of_good (Bon b) fun L φ c o le eq => ?_
  --> L : ℕ;  φ : ℕ → H;  c : Occ → ℝ;  o : ON L φ;  le : BN ≤ L;  eq : ∀ p < BN, φ p = Bφ p
  --> ⊢ Good zLB (Wv L φ 19 c)
  have T : Trial (Wv L φ 19 c) := by apply Wv_trial
  have F := fock_le l h t p s g ⟨b, o, le, eq⟩ c
  --> F : ((zLB - zCo) * Sm L 19 fun ν => c ν ^ 2) ≤ fockE L φ c vT wS
  have E := Wv_energy (c := c) o vT_w wS_w vT_w' wS_w' zCo
  --> E : ∫ (x : Fin 19 → Space), kinetic particles.mass (Wv L φ 19 c) x + (∑ i, (∑ j < i, wS (x i, x j) + vT (x i)) + zCo) * Wv L φ 19 c x ^ 2 = ↑(Nat.factorial 19) * (fockE L φ c vT wS + zCo * Sm L 19 fun ν => c ν * c ν)
  have N := Wv_ov (k := 19) o c c
  --> N : ∫ (x : Config 19), Wv L φ 19 c x * Wv L φ 19 c x = ↑(Nat.factorial 19) * Sm L 19 fun ν => c ν * c ν
  have K {ψ : Config 19 → ℝ} (T : Trial ψ) : Integrable (kinetic particles.mass ψ) := by fun_prop
  have W : Weight fun x : Config 19 => ∑ i, (∑ j ∈ Iio i, wS (x i, x j) + vT (x i)) + zCo :=
    Weight.add (Weight.sum _ fun i _ => Weight.add (Weight.sum _ fun j _ => wS_w' i j) (vT_w' i)) (by fun_prop)
  rw [good_iff T]; refine le_trans ?_ (integral_mono ((K T).add (wint W T)) ((K T).add (wint reg.weight T)) fun x => add_le_add le_rfl (mul_le_mul_of_nonneg_right (ons_le x) (sq_nonneg _)))
  --> ⊢ zLB * ∫ (x : Config 19), Wv L φ 19 c x ^ 2 ≤ ∫ (x : Fin 19 → Space), (kinetic particles.mass (Wv L φ 19 c) + fun x => (∑ i, (∑ j < i, wS (x i, x j) + vT (x i)) + zCo) * Wv L φ 19 c x ^ 2) x
  simp only [Pi.add_apply]; rw [E]; simp only [pow_two] at F ⊢; rw [N, mul_left_comm]
  --> F : ((zLB - zCo) * Sm L 19 fun ν => c ν * c ν) ≤ fockE L φ c vT wS
  --> ⊢ ↑(Nat.factorial 19) * (zLB * Sm L 19 fun ν => c ν * c ν) ≤ ↑(Nat.factorial 19) * (fockE L φ c vT wS + zCo * Sm L 19 fun ν => c ν * c ν)
  exact mul_le_mul_of_nonneg_left (by linarith) (by positivity)
end BB
end
end

-- Module Main
theorem Facts.Ub (h : _root_.Facts) : Ub.Facts := …  -- left out, as it's much like another proof
theorem Facts.Bs (h : _root_.Facts) : Bs.Facts :=
  ⟨h.2.2.2.2.2.2.2.2.2.1, h.2.2.2.2.2.2.2.2.2.2.1, h.2.2.2.2.2.2.2.2.2.2.2.1, trivial⟩
theorem Facts.Lat (h : _root_.Facts) : Lat.Facts :=
  ⟨h.2.2.2.2.2.2.2.2.2.2.2.2.1, h.2.2.2.2.2.2.2.2.2.2.2.2.2.1, h.2.2.2.2.2.2.2.2.2.2.2.2.2.2.1, h.2.2.2.2.2.2.2.2.2.2.2.2.2.2.2.1, h.2.2.2.2.2.2.2.2.2.2.2.2.2.2.2.2.1, trivial⟩
theorem Facts.Ob (h : _root_.Facts) : Ob.Facts :=
  ⟨h.2.2.2.2.2.2.2.2.2.2.2.2.2.2.2.2.2.1, h.2.2.2.2.2.2.2.2.2.2.2.2.2.2.2.2.2.2.1, trivial⟩
theorem Facts.Tail (h : _root_.Facts) : Tail.Facts :=
  ⟨h.2.2.2.2.2.2.2.2.2.2.2.2.2.2.2.2.2.2.2.1, trivial⟩
theorem Facts.Pair (h : _root_.Facts) : Pair.Facts := …  -- left out, as it's much like another proof
theorem Facts.Sos (h : _root_.Facts) : Sos.Facts := …  -- left out, as it's much like another proof
theorem Facts.Glob (h : _root_.Facts) : Glob.Facts := …  -- left out, as it's much like another proof
section
theorem main : Facts → Claim (-157.47656) ∧ ¬Claim (-155.49706) :=
  fun h => ⟨by have a := BB.lower h.Bs h.Lat h.Ob h.Tail h.Pair h.Sos h.Glob; refine le_trans (le_of_eq ?_) a; unfold Numerics.zLB; /-> a : Claim Numerics.zLB  ⊢ -157.47656 = -157.47656 -/ norm_num,
    fun c => BB.upper h.Ub (by refine le_trans (le_of_eq ?_) c; unfold Numerics.uU; /-> ⊢ -155.49706 = -155.49706 -/ norm_num)⟩
end
```
